# Response to a local potential of Be₂H⁴⁺: bounds proved in Lean

## Problem

I want rigorous lower and upper bounds on the static response to a weak Gaussian potential of Be₂H⁴⁺ in a planar arrangement, in inverse hartree. It is 2 Σₙ ⟨n|V|0⟩² / (Eₙ − E₀), where V is the sum over the electrons of exp(−1.2 r²), and r is the distance in bohr from the nucleus at (-1.218, 2.828, 0). The sum runs over all the excited states and the continuum. The Hamiltonian is the nonrelativistic Coulomb one, with fixed point nuclei. The Lean file below gives their positions in bohr.

## Result

The exact value is between 0.06206 and 0.12298001. The bounds differ by 50% of the upper one.

## The claim in Lean 4

```lean
import Mathlib

open MeasureTheory

abbrev Space := EuclideanSpace ℝ (Fin 3)

/-- `N` quantum particles: their masses, their potential energy, and a condition on their wave function. -/
structure Particles (N : ℕ) where
  mass : Fin N → ℝ
  potential : (Fin N → Space) → ℝ
  Allowed : ((Fin N → Space) → ℝ) → Prop

def Particles.IsState {N : ℕ} (S : Particles N) (ψ : (Fin N → Space) → ℝ) : Prop :=
  ContDiff ℝ (⊤ : ℕ∞) ψ ∧ HasCompactSupport ψ ∧ S.Allowed ψ ∧ ∫ x, ψ x ^ 2 = 1

noncomputable def kinetic {N : ℕ} (mass : Fin N → ℝ) (ψ : (Fin N → Space) → ℝ)
    (x : Fin N → Space) : ℝ :=
  ∑ i, ∑ k, fderiv ℝ ψ x (Pi.single i (EuclideanSpace.single k 1)) ^ 2 / (2 * mass i)

noncomputable def Particles.energy {N : ℕ} (S : Particles N) (ψ : (Fin N → Space) → ℝ) : ℝ :=
  ∫ x, (kinetic S.mass ψ x + S.potential x * ψ x ^ 2)

noncomputable def Particles.groundEnergy {N : ℕ} (S : Particles N) : ℝ :=
  sInf (S.energy '' {ψ | S.IsState ψ})

/-- The Pauli principle for electrons, of which the first `up` have spin up and the rest spin down. -/
def Pauli {N : ℕ} (up : ℕ) (ψ : (Fin N → Space) → ℝ) : Prop :=
  ∀ i j : Fin N, i ≠ j → (i.val < up ↔ j.val < up) → ∀ x, ψ (x ∘ Equiv.swap i j) = -ψ x

/-- The Coulomb energy of electrons at `x`, among nuclei given as (charge, position). -/
noncomputable def coulomb {N : ℕ} (nuclei : List (ℝ × Space)) (x : Fin N → Space) : ℝ :=
  ∑ i, ((∑ j ∈ Finset.Iio i, 1 / ‖x i - x j‖) - (nuclei.map fun n => n.1 / ‖x i - n.2‖).sum)

/-- The Coulomb repulsion of the nuclei, with each pair counted once. -/
noncomputable def nuclearRepulsion : List (ℝ × Space) → ℝ
  | [] => 0
  | n :: rest => (rest.map fun m => n.1 * m.1 / ‖n.2 - m.2‖).sum + nuclearRepulsion rest

/-- `N` electrons, `up` of them with spin up, among fixed nuclei. -/
noncomputable def molecule (N up : ℕ) (nuclei : List (ℝ × Space)) : Particles N where
  mass _ := 1
  potential x := coulomb nuclei x + nuclearRepulsion nuclei
  Allowed := Pauli up

/-- The same particles, with a further condition on their wave function. -/
def Particles.restrict {N : ℕ} (S : Particles N) (P : ((Fin N → Space) → ℝ) → Prop) : Particles N :=
  { S with Allowed := fun ψ => S.Allowed ψ ∧ P ψ }

/-- The same particles, with `V` added to their potential energy. -/
def Particles.perturb {N : ℕ} (S : Particles N) (V : (Fin N → Space) → ℝ) : Particles N :=
  { S with potential := fun x => S.potential x + V x }

/-- The energy levels, by the min-max principle. They are counted from 0, with multiplicity. -/
noncomputable def Particles.level {N : ℕ} (S : Particles N) (k : ℕ) : ℝ :=
  sInf {E | ∃ ψ : Fin (k + 1) → (Fin N → Space) → ℝ, ∀ c : Fin (k + 1) → ℝ, ∑ a, c a ^ 2 = 1 →
    S.IsState (∑ a, c a • ψ a) ∧ S.energy (∑ a, c a • ψ a) ≤ E}

noncomputable def mean {N : ℕ} (f ψ : (Fin N → Space) → ℝ) : ℝ :=
  ∫ x, f x * ψ x ^ 2

/-- The value of `A` in the ground state, or its least value if there are several: the lower limit of
`A ψ` as the energy of `ψ` tends to the lowest. -/
noncomputable def Particles.groundValue {N : ℕ} (S : Particles N) (A : ((Fin N → Space) → ℝ) → ℝ) : ℝ :=
  sSup {a | ∃ ε > 0, ∀ ψ, S.IsState ψ → S.energy ψ ≤ S.groundEnergy + ε → a ≤ A ψ}

/-- The squared overlap of `g` with the ground state. -/
noncomputable def Particles.groundWeight {N : ℕ} (S : Particles N) (g : (Fin N → Space) → ℝ) : ℝ :=
  S.groundValue fun ψ => (∫ x, g x * ψ x) ^ 2

/-- The sum of `⟨n|f|0⟩² / (Eₙ - E₀ + s)` over the excited states and the continuum, by its variational
principle, for a unique ground state and positive denominators. -/
noncomputable def Particles.sumOverStates {N : ℕ} (S : Particles N) (f : (Fin N → Space) → ℝ)
    (s : ℝ) : ℝ :=
  sSup ((fun φ => S.groundWeight (f * φ) / (S.energy φ - S.groundEnergy + s)) ''
    {φ | S.IsState φ ∧ S.groundWeight φ = 0})

noncomputable def nuclei : List (ℝ × Space) :=
  [(4, !₂[0.646, 0.628, 0]), (4, !₂[-0.341, -1.336, 0]), (1, !₂[-1.218, 2.828, 0])]

noncomputable def probe (x : Fin 5 → Space) : ℝ :=
  ∑ i, Real.exp (-1.2 * ‖x i - !₂[-1.218, 2.828, 0]‖ ^ 2)

noncomputable def quantity : ℝ :=
  2 * (molecule 5 3 nuclei).sumOverStates probe 0

def Claim (bound : ℝ) : Prop :=
  bound ≤ quantity
```

## Numerical facts

These assertions were checked in ball arithmetic. The proof assumes them, as the proposition `Facts` about exact real numbers, with their definitions in the namespace `Numerics`. A body of `...` stands for an array in the certificate.

```python
bits = 128
def npool() -> Nat: ...
def nb() -> Nat: ...
def nwin() -> Nat: ...
def ncore() -> Nat: ...
def ex(a: Nat) -> Real: ...
def ce(a: Nat, x: Nat) -> Real: ...
nP = npool()
nB = nb()
nW = nwin()
nC = ncore()
sqp = sqrt(pi) / 2
def boy(r: Real) -> Real:
    return sqp * erf(r) / r
def boz(x: Real) -> Real:
    return boy(sqrt(x)) if 0.00000000012345 < x else boys(0, x)
def Phi(s: Real, d: Real) -> Real:
    return 2 / sqrt(pi * s) * boz(d / s)
def Psi(s: Real, d: Real) -> Real:
    return (s * exp(-(d / s)) + (2 * d + s) * boz(d / s)) / sqrt(pi * s)
def mass(a: Real) -> Real:
    return pi / a * sqrt(pi / a)
def ovl(a: Real, b: Real, d: Real) -> Real:
    return exp(-(a * b / (a + b) * d)) * mass(a + b)
def SS(s: Real, d: Real, g: Real) -> Real:
    return exp(-(g * d / (1 + g * s))) / ((1 + g * s) * sqrt(1 + g * s))
def RR(s: Real, d: Real, g: Real) -> Real:
    return SS(s, d, g) * Psi(s / (1 + g * s), d / (1 + g * s) ** 2)
@table(3, 3)
def nuc(v: Nat, x: Nat) -> Real:
    return (0.646 if v == 0 else -0.341 if v == 1 else -1.218) if x == 0 else (0.628 if v == 0 else -1.336 if v == 1 else 2.828) if x == 1 else 0
@table(nP)
def al(a: Nat) -> Real:
    return max(ex(a), 0.001)
def dd(a: Nat, b: Nat) -> Real:
    return sum((ce(a, x) - ce(b, x)) ** 2 for x in range(3))
@table(nP, nP)
def ov(a: Nat, b: Nat) -> Real:
    return ovl(al(a), al(b), dd(a, b))
@table(nP, nP)
def ps(a: Nat, b: Nat) -> Real:
    return 1 / (al(a) + al(b))
@table(nP, nP, 3)
def pc(a: Nat, b: Nat, x: Nat) -> Real:
    return (al(a) * ce(a, x) + al(b) * ce(b, x)) / (al(a) + al(b))
def dn(a: Nat, b: Nat, v: Nat) -> Real:
    return sum((pc(a, b, x) - nuc(v, x)) ** 2 for x in range(3))
def dp(a: Nat, b: Nat, c: Nat, d: Nat) -> Real:
    return sum((pc(a, b, x) - pc(c, d, x)) ** 2 for x in range(3))
# f: 0..2 1/r, 3 kinetic, 4..6 r, 7 inverse kinetic, 8 probe, 9 probe squared
def prim(f: Nat, a: Nat, b: Nat) -> Real:
    return ov(a, b) * Phi(ps(a, b), dn(a, b, f)) if f < 3 else ov(a, b) * (al(a) * al(b) * ps(a, b)) * (3 - 2 * (al(a) * al(b) * ps(a, b)) * dd(a, b)) if f == 3 else ov(a, b) * Psi(ps(a, b), dn(a, b, f - 4)) if f < 7 else mass(al(a)) * mass(al(b)) * Phi(1 / al(a) + 1 / al(b), dd(a, b)) / (2 * pi) if f == 7 else ov(a, b) * SS(ps(a, b), dn(a, b, 2), 1.2 if f == 8 else 2.4)
def kd(a: Nat, b: Nat) -> Real:
    return 1 if a == b else 0
# Exactly orthonormal orbitals o_j = sum_a OB(j,a) g_a; 0,1 are the cores.
def Oraw(j: Nat, a: Nat) -> Real: ...
@table(nB, nB)
def Sh(i: Nat, a: Nat) -> Real:
    return sum(Oraw(i, b) * ov(a, b) for b in range(nB))
@table(nB, nB)
def Sraw(j: Nat, i: Nat) -> Real:
    return sum(Oraw(j, a) * Sh(i, a) for a in range(nB))
@table(nB, nB)
def GS(j: Nat, i: Nat) -> Real:
    return 0 if i < j else Sraw(j, i) - sum(GS(k, j) / GS(k, k) * GS(k, i) for k in range(j))
@table(nB, nB)
def GSL(j: Nat, k: Nat) -> Real:
    return GS(k, j) / GS(k, k)
@table(nB, nB)
def OO(a: Nat, j: Nat) -> Real:
    return Oraw(j, a) - sum(GSL(j, k) * OO(a, k) for k in range(j))
@table(nB, nB)
def OB(j: Nat, a: Nat) -> Real:
    return OO(a, j) / sqrt(GS(j, j))
assert 2 <= nC and nC <= nW and nW <= nB and all(0 < GS(j, j) for j in range(nB)) and all(a < nC or OB(j, a) == 0 for j in range(2) for a in range(nB)) and all(a < nW or OB(j, a) == 0 for j in range(nW) for a in range(nB))
@table(10, nB, nB)
def PR(f: Nat, a: Nat, b: Nat) -> Real:
    return prim(f, a, b)
@table(10, nB, nB)
def Fh(f: Nat, j: Nat, a: Nat) -> Real:
    return sum(OB(j, b) * PR(f, a, b) for b in range(nB))
@table(10, nB, nB)
def Ft(f: Nat, i: Nat, j: Nat) -> Real:
    return 0 if i < j else sum(OB(i, a) * Fh(f, j, a) for a in range(nB))
@table(10, nB, nB)
def FM(f: Nat, i: Nat, j: Nat) -> Real:
    return Ft(f, j, i) if i < j else Ft(f, i, j)
# One-body bounds. m = first nB coordinates of f, D_f = form_f - Low(f)(m) >= 0 (f<4), D_S = |f|^2-|m|^2.
def Yd(f: Nat, i: Nat, j: Nat) -> Real: ...
@table(4, nB, nB)
def YY(f: Nat, i: Nat, j: Nat) -> Real:
    return Yd(f, i, j) + Yd(f, j, i)
@table(4, nB, nB)
def Lh(f: Nat, j: Nat, a: Nat) -> Real:
    return sum(FM(f + 4, a, b) * YY(f, j, b) for b in range(nB))
@table(4, nB, nB)
def Low(f: Nat, i: Nat, j: Nat) -> Real:
    return 2 * YY(f, i, j) - sum(YY(f, i, a) * Lh(f, j, a) for a in range(nB))
def ncert() -> Nat: ...
def cv(r: Nat) -> Nat: ...
def cN(r: Nat) -> Nat: ...
def ck(r: Nat) -> Real: ...
def cs(r: Nat) -> Real: ...
def cXi(r: Nat, j: Nat, a: Nat) -> Real: ...
def cX(r: Nat, j: Nat, a: Nat) -> Real: ...
nR = ncert()
def cd(r: Nat) -> Nat:
    return (cN(r) - 1) * cN(r) * (2 * cN(r) - 1) // 6
@table(nR)
def kT(r: Nat) -> Real:
    return 1 / (cN(r) * ck(r))
@table(nR)
def kS(r: Nat) -> Real:
    return ck(r) / (2 * real(cN(r)))
@table(nR, nB, nB)
def Bl(r: Nat, a: Nat, b: Nat) -> Real:
    return kT(r) * Low(3, a, b) + kS(r) * kd(a, b) - Low(cv(r), a, b)
@table(nR, nB, nB)
def BF(r: Nat, a: Nat, b: Nat) -> Real:
    return Bl(r, a, b) + kT(r) * (1 + 1 / cs(r)) * (FM(3, a, b) - Low(3, a, b)) + (1 / cs(r) - 1) * (FM(cv(r), a, b) - Low(cv(r), a, b))
@table(nR, nB, nB)
def BW(r: Nat, j: Nat, a: Nat) -> Real:
    return sum(BF(r, a, b) * cXi(r, j, b) for b in range(nB)) - Bl(r, a, j)
@table(nR, 91, nB)
def BC(r: Nat, i: Nat, j: Nat) -> Real:
    return sum(cX(r, i, a) * BW(r, j, a) for a in range(nB))
@table(nR, 91, nB)
def BX(r: Nat, j: Nat, a: Nat) -> Real:
    return sum(BF(r, a, b) * cX(r, j, b) for b in range(nB))
@table(nR, nB, nB)
def BV(r: Nat, j: Nat, a: Nat) -> Real:
    return BW(r, j, a) - Bl(r, a, j)
# Hydrogen count: (kT T + kS S - U)(f - x) >= 0 for x = m.cXi + xi.cX, some xi. So (1-cs) D_U <= kT (1+cs) D_T + kS D_S + Err(m).
@table(nR, nB, nB)
def Err(r: Nat, i: Nat, j: Nat) -> Real:
    return Bl(r, i, j) + sum(cXi(r, i, a) * BV(r, j, a) for a in range(nB)) + sum(BC(r, k, i) * BC(r, k, j) for k in range(cd(r)))
assert all(cv(r) < 3 and 5 <= cN(r) and cN(r) <= 7 and 0 < ck(r) and 0 < cs(r) and cs(r) < 1 and psd(cd(r), lambda i, j: -sum(cX(r, i, a) * BX(r, j, a) for a in range(nB)) - kd(i, j)) for r in range(nR))
@table(nB, nB)
def Ve(i: Nat, j: Nat) -> Real:
    return FM(9, i, j) - sum(FM(8, i, a) * FM(8, j, a) for a in range(nB))
# Case c, master u (0: excited sectors, 1: valence): h + lam v >= mT D_T - mS D_S + Hm(m).
# Probe: x = Pi f, g = f - x: |2 v(x,g)| <= 15 Ve + D_S/15, 0 <= v(g) <= .4 D_U2(g) <= .5 D_U2(f) + 2 D_U2(x).
def lp(c: Nat) -> Real: ...
def lm(c: Nat) -> Real: ...
def cr(c: Nat, u: Nat, v: Nat) -> Nat: ...
@table(4, 2, 3)
def mz(c: Nat, u: Nat, v: Nat) -> Real:
    return (4 if v < 2 else 1 + lm(c) / 2) / (1 - cs(cr(c, u, v)))
def mT(c: Nat, u: Nat) -> Real:
    return 1 - sum(mz(c, u, v) * (kT(cr(c, u, v)) * (1 + cs(cr(c, u, v)))) for v in range(3))
def mS(c: Nat, u: Nat) -> Real:
    return (lp(c) + lm(c)) / 15 + sum(mz(c, u, v) * kS(cr(c, u, v)) for v in range(3))
@table(4, 2, nB, nB)
def Hm(c: Nat, u: Nat, i: Nat, j: Nat) -> Real:
    return Low(3, i, j) - 4 * Low(0, i, j) - 4 * Low(1, i, j) - Low(2, i, j) - mz(c, u, 0) * Err(cr(c, u, 0), i, j) - mz(c, u, 1) * Err(cr(c, u, 1), i, j) - mz(c, u, 2) * Err(cr(c, u, 2), i, j) + (lp(c) - lm(c)) * FM(8, i, j) - (lp(c) + lm(c)) * 15 * Ve(i, j) - 2 * lm(c) * (FM(2, i, j) - Low(2, i, j))
assert all(0 <= lp(c) and 0 <= lm(c) and cr(c, u, v) < nR and cv(cr(c, u, v)) == v for c in range(4) for u in range(2) for v in range(3))
# Pair duals. Groups g: 0,1 core-core; 2,3 core-valence opposite spin; 4,5 same spin; 6 A-B opposite, 7 A-B same spin.
# w(g,k)(x,y) = sum_l wd(g,k,l) g_{ia}(x) g_{ib}(y) exp(-gam |x-y|^2); s = 1 is the transpose (list is closed under l -> L-1-l).
def nl(g: Nat) -> Nat: ...
def lmax() -> Nat: ...
def eo(g: Nat) -> Nat: ...
def gd(g: Nat, l: Nat) -> Real: ...
def wd(g: Nat, k: Nat, l: Nat) -> Real: ...
def Jd(i: Nat, r: Nat, a: Nat) -> Real: ...
def et(g: Nat, k: Nat, s: Nat, i: Nat, r: Nat) -> Real: ...
def Nd(g: Nat, k: Nat, l: Nat) -> Real: ...
nL = lmax()
def nk(g: Nat) -> Nat:
    return 4 if 2 <= g and g < 6 else 1
def ia(g: Nat, l: Nat) -> Nat:
    return eo(g) + l
def ib(g: Nat, l: Nat) -> Nat:
    return eo(g) + (nl(g) - 1 - l)
@table(8, nL)
def gam(g: Nat, l: Nat) -> Real:
    return abs(gd(g, l) + gd(g, nl(g) - 1 - l))
@table(8, 4, 2, nL)
def wc(g: Nat, k: Nat, s: Nat, l: Nat) -> Real:
    return wd(g, k, l) if s == 0 else wd(g, k, nl(g) - 1 - l)
# e(s,i,r) = (o_i (x) sum_a Jd(i,r,a) o_a), transposed if s = 1.  R = Gram matrix with weight |x-y|.
@table(2, nW, nW)
def JP(i: Nat, r: Nat, a: Nat) -> Real:
    return sum(Jd(i, r, j) * OB(j, a) for j in range(nW))
def R4(a: Nat, b: Nat, c: Nat, d: Nat) -> Real:
    return ov(a, b) * ov(c, d) * Psi(ps(a, b) + ps(c, d), dp(a, b, c, d))
def R5(a: Nat, b: Nat, c: Nat, d: Nat, g: Real) -> Real:
    return ov(a, b) * ov(c, d) * RR(ps(a, b) + ps(c, d), dp(a, b, c, d), g)
@table(2, nW, nW, nC, nC)
def Rt(s: Nat, a: Nat, b: Nat, p: Nat, q: Nat) -> Real:
    return 0 if a < b else R4(p, q, a, b) if s == 0 else R4(p, b, a, q)
@table(2, 2, 2, nW, nW)
def Rc(s: Nat, i: Nat, j: Nat, a: Nat, b: Nat) -> Real:
    return sum(OB(i, p) * sum(OB(j, q) * (Rt(s, b, a, q, p) if a < b else Rt(s, a, b, p, q)) for q in range(nC)) for p in range(nC))
@table(2, 2, 2, nW, nW)
def Rh(s: Nat, i: Nat, j: Nat, t: Nat, a: Nat) -> Real:
    return sum(JP(j, t, b) * Rc(s, i, j, a, b) for b in range(nW))
@table(2, 2, 2, nW, nW)
def Ree(s: Nat, i: Nat, j: Nat, r: Nat, t: Nat) -> Real:
    return sum(JP(i, r, a) * Rh(s, i, j, t, a) for a in range(nW))
@table(8, 2, nW, nL)
def Rl(g: Nat, i: Nat, a: Nat, l: Nat) -> Real:
    return sum(OB(i, p) * R5(p, ia(g, l), a, ib(g, l), gam(g, l)) for p in range(nC)) if l < nl(g) else 0
@table(8, 4, 2, 2, nW)
def Rm(g: Nat, k: Nat, s: Nat, i: Nat, a: Nat) -> Real:
    return sum(wc(g, k, s, l) * Rl(g, i, a, l) for l in range(nl(g)))
@table(8, 4, 2, 2, nW)
def Rew(g: Nat, k: Nat, s: Nat, i: Nat, r: Nat) -> Real:
    return sum(JP(i, r, a) * Rm(g, k, s, i, a) for a in range(nW))
@table(8, nL, nL)
def Rll(g: Nat, l: Nat, m: Nat) -> Real:
    return R5(ia(g, l), ia(g, m), ib(g, l), ib(g, m), gam(g, l) + gam(g, m)) if l < nl(g) and m < nl(g) else 0
def Rww(g: Nat, k: Nat, j: Nat) -> Real:
    return sum(wd(g, k, l) * sum(wd(g, j, m) * Rll(g, l, m) for m in range(nl(g))) for l in range(nl(g)))
# index (2 s + i) nW + r, then 4 nW + k
def Big(g: Nat, a: Nat, b: Nat) -> Real:
    return (kd(a, b) - Ree((a // nW // 2 + b // nW // 2) % 2, a // nW % 2, b // nW % 2, a % nW, b % nW) if b < 4 * nW else -2 * (et(g, b - 4 * nW, a // nW // 2, a // nW % 2, a % nW) + Rew(g, b - 4 * nW, a // nW // 2, a // nW % 2, a % nW))) if a < 4 * nW else 0 if b < 4 * nW else Nd(g, a - 4 * nW, b - 4 * nW) - Rww(g, a - 4 * nW, b - 4 * nW)
assert all(psd(4 * nW + nk(g), lambda a, b: Big(g, a, b)) for g in range(8))
# Rows: integral of g_p(x) e_l(x,y) dx = rk g(re,rc)(y)
def ru(g: Nat, l: Nat, p: Nat) -> Real:
    return gam(g, l) / (1 + gam(g, l) * ps(p, ia(g, l)))
@table(8, nL, nC)
def re(g: Nat, l: Nat, p: Nat) -> Real:
    return ru(g, l, p) + al(ib(g, l))
@table(8, nL, nC, 3)
def rc(g: Nat, l: Nat, p: Nat, x: Nat) -> Real:
    return (ru(g, l, p) * pc(p, ia(g, l), x) + al(ib(g, l)) * ce(ib(g, l), x)) / re(g, l, p)
@table(8, nL, nC)
def rk(g: Nat, l: Nat, p: Nat) -> Real:
    return ov(p, ia(g, l)) * SS(ps(p, ia(g, l)), 0, gam(g, l)) * exp(-(ru(g, l, p) * al(ib(g, l)) / re(g, l, p) * sum((pc(p, ia(g, l), x) - ce(ib(g, l), x)) ** 2 for x in range(3))))
@table(8, nB, nL, nC)
def ro(g: Nat, a: Nat, l: Nat, p: Nat) -> Real:
    return rk(g, l, p) * ovl(re(g, l, p), al(a), sum((rc(g, l, p, x) - ce(a, x)) ** 2 for x in range(3))) if l < nl(g) else 0
@table(8, 2, nB, nL)
def r1(g: Nat, i: Nat, a: Nat, l: Nat) -> Real:
    return sum(OB(i, p) * ro(g, a, l, p) for p in range(nC))
@table(8, 4, 2, 2, nB)
def r2(g: Nat, k: Nat, s: Nat, i: Nat, a: Nat) -> Real:
    return sum(wc(g, k, s, l) * r1(g, i, a, l) for l in range(nl(g)))
@table(8, 4, 2, 2, nB)
def rho(g: Nat, k: Nat, s: Nat, i: Nat, j: Nat) -> Real:
    return sum(OB(j, a) * r2(g, k, s, i, a) for a in range(nB))
@table(nC, nC)
def den(p: Nat, q: Nat) -> Real:
    return sum(OB(i, p) * OB(i, q) for i in range(2))
@table(8, nL, nL)
def PG(g: Nat, l: Nat, m: Nat) -> Real:
    return sum(den(p, q) * (rk(g, l, p) * rk(g, m, q) * ovl(re(g, l, p), re(g, m, q), sum((rc(g, l, p, x) - rc(g, m, q, x)) ** 2 for x in range(3)))) for p in range(nC) for q in range(nC)) if l < nl(g) and m <= l else 0
# tail Gram of the rows, summed over i
def RE(g: Nat, s: Nat, k: Nat, j: Nat) -> Real:
    return sum(wc(g, k, s, l) * sum(wc(g, j, s, m) * (PG(g, m, l) if l < m else PG(g, l, m)) for m in range(nl(g))) for l in range(nl(g))) - sum(rho(g, k, s, i, a) * rho(g, j, s, i, a) for i in range(2) for a in range(nB))
# Slices: e_l(x,y) = sk g(sb,sQ)(y) g(sa, sP + sh y)(x)
@table(6, nL)
def sa(g: Nat, l: Nat) -> Real:
    return al(ia(g, l)) + gam(g, l)
@table(6, nL)
def sh(g: Nat, l: Nat) -> Real:
    return gam(g, l) / sa(g, l)
@table(6, nL, 3)
def sP(g: Nat, l: Nat, x: Nat) -> Real:
    return al(ia(g, l)) * ce(ia(g, l), x) / sa(g, l)
@table(6, nL)
def sb(g: Nat, l: Nat) -> Real:
    return al(ia(g, l)) * sh(g, l) + al(ib(g, l))
@table(6, nL, 3)
def sQ(g: Nat, l: Nat, x: Nat) -> Real:
    return (al(ia(g, l)) * sh(g, l) * ce(ia(g, l), x) + al(ib(g, l)) * ce(ib(g, l), x)) / sb(g, l)
@table(6, nL)
def sk(g: Nat, l: Nat) -> Real:
    return exp(-(al(ia(g, l)) * sh(g, l) * al(ib(g, l)) / sb(g, l) * dd(ia(g, l), ib(g, l))))
# G1 = inverse kinetic in x, overlap in y
@table(6, nL, nL)
def Gll(g: Nat, l: Nat, m: Nat) -> Real:
    return sk(g, l) * sk(g, m) * ovl(sb(g, l), sb(g, m), sum((sQ(g, l, x) - sQ(g, m, x)) ** 2 for x in range(3))) * mass(sa(g, l)) * mass(sa(g, m)) / (2 * pi) * Phi(1 / sa(g, l) + 1 / sa(g, m) + (sh(g, l) - sh(g, m)) ** 2 / (sb(g, l) + sb(g, m)), sum((sP(g, l, x) - sP(g, m, x) + (sh(g, l) - sh(g, m)) * ((sb(g, l) * sQ(g, l, x) + sb(g, m) * sQ(g, m, x)) / (sb(g, l) + sb(g, m)))) ** 2 for x in range(3)))
@table(6, nW, nL)
def Gk(g: Nat, b: Nat, l: Nat) -> Real:
    return sk(g, l) * ovl(sb(g, l), al(b), sum((sQ(g, l, x) - ce(b, x)) ** 2 for x in range(3))) * mass(sa(g, l)) / (2 * pi)
@table(6, nW, nL)
def Gs(g: Nat, b: Nat, l: Nat) -> Real:
    return 1 / sa(g, l) + sh(g, l) ** 2 / (sb(g, l) + al(b))
@table(6, nW, nL, 3)
def Gc(g: Nat, b: Nat, l: Nat, x: Nat) -> Real:
    return sP(g, l, x) + sh(g, l) * ((sb(g, l) * sQ(g, l, x) + al(b) * ce(b, x)) / (sb(g, l) + al(b)))
@table(6, nW, nW, nL)
def Gx(g: Nat, b: Nat, a: Nat, l: Nat) -> Real:
    return Gk(g, b, l) * Phi(Gs(g, b, l) + 1 / al(a), sum((Gc(g, b, l, x) - ce(a, x)) ** 2 for x in range(3))) if l < nl(g) else 0
@table(6, 4, 2, nW, nW)
def Gp(g: Nat, k: Nat, s: Nat, a: Nat, b: Nat) -> Real:
    return mass(al(a)) * sum(wc(g, k, s, l) * Gx(g, b, a, l) for l in range(nl(g))) if k < nk(g) else 0
@table(6, 4, 2, nW, nW)
def Gh(g: Nat, k: Nat, s: Nat, q: Nat, a: Nat) -> Real:
    return sum(OB(q, b) * Gp(g, k, s, a, b) for b in range(nW)) if k < nk(g) else 0
@table(6, 4, 2, nW, nW)
def GW(g: Nat, k: Nat, s: Nat, q: Nat, p: Nat) -> Real:
    return sum(OB(p, a) * Gh(g, k, s, q, a) for a in range(nW)) if k < nk(g) else 0
# beta_b(f) = th(b) T(Qf) + |Bd(b) f|^2; q is the spectator index, p the active one
def th(b: Nat) -> Real: ...
def Bd(b: Nat, p: Nat, r: Nat) -> Real: ...
def ze(g: Nat, k: Nat, s: Nat, q: Nat, r: Nat) -> Real: ...
def Ad(g: Nat, k: Nat, q: Nat, p: Nat) -> Real: ...
def Oc(g: Nat, k: Nat, s: Nat, i: Nat, p: Nat) -> Real: ...
def gAB() -> Real: ...
assert 0 < gAB() and all(0 < th(b) for b in range(4))
def bi(g: Nat) -> Nat:
    return g if g < 4 else g - 2
@table(6, 4, 2, nW, nW)
def xi(g: Nat, k: Nat, s: Nat, q: Nat, p: Nat) -> Real:
    return sum(Bd(bi(g), p, r) * ze(g, k, s, q, r) for r in range(nW)) if k < nk(g) else 0
@table(6, 4, 2, nW, nW)
def Om(g: Nat, k: Nat, s: Nat, q: Nat, p: Nat) -> Real:
    return Oc(g, k, s, q, p) if q < 2 else Oc(g, k, s, p + 2, q) if p < 2 else xi(g, k, s, q, p) + (Ad(g, k, q, p) if s == 0 else -Ad(g, k, p, q))
@table(6, 4, 2, nW, nW)
def GO(g: Nat, k: Nat, s: Nat, q: Nat, p: Nat) -> Real:
    return sum(FM(7, p, a) * Om(g, k, s, q, a) for a in range(nW)) - GW(g, k, s, q, p) if k < nk(g) else 0
# quadratic form of G1(w^s/2 - Om^s)
def CG(g: Nat, s: Nat, k: Nat, j: Nat) -> Real:
    return sum(wc(g, k, s, l) * sum(wc(g, j, s, m) * Gll(g, l, m) for m in range(nl(g))) for l in range(nl(g))) / 4 + sum(Om(g, k, s, q, p) * GO(g, j, s, q, p) for q in range(nW) for p in range(nW))
def CZ(g: Nat, s: Nat, k: Nat, j: Nat) -> Real:
    return sum(ze(g, k, s, q, r) * ze(g, j, s, q, r) for q in range(nW) for r in range(nW))
def Sww(g: Nat, k: Nat, j: Nat) -> Real:
    return sum(wd(g, k, l) * sum(wd(g, j, m) * (ov(ia(g, l), ia(g, m)) * ov(ib(g, l), ib(g, m)) * SS(ps(ia(g, l), ia(g, m)) + ps(ib(g, l), ib(g, m)), dp(ia(g, l), ia(g, m), ib(g, l), ib(g, m)), gam(g, l) + gam(g, m))) for m in range(nl(g))) for l in range(nl(g)))
# Pair lemma. j_i(f) = |Jd(i) f|^2 - D_S(f)/200, Delta(Y) = V(Y) - sum_{s,i} j_i(Y^s(i,.)) >= 0. For all t, Y, kap > 0:
# Delta(Y) + X(Y)/kap >= 2 sum_{k,s,i} t_k <row(g,k,s,i), Y^s(i,.)> - t (C0 + kap C1) t, X = sum_s sum_{q>=2} beta(Y^s(.,q)) (g<6) or gAB |Y_QQ|^2
@table(8, 4, 4)
def C0(g: Nat, k: Nat, j: Nat) -> Real:
    return Nd(g, k, j) - sum(et(g, k, s, i, r) * et(g, j, s, i, r) for s in range(2) for i in range(2) for r in range(nW)) + 200 * (RE(g, 0, k, j) + RE(g, 1, k, j))
@table(8, 4, 4)
def C1(g: Nat, k: Nat, j: Nat) -> Real:
    return sum(1 / th(bi(g)) * CG(g, s, k, j) + CZ(g, s, k, j) for s in range(2)) if g < 6 else 1 / gAB() * Sww(g, k, j)
@table(8, 4, 2, 2, nB)
def row(g: Nat, k: Nat, s: Nat, i: Nat, j: Nat) -> Real:
    return rho(g, k, s, i, j) * (1 / 2 if j < 2 else 1) + (sum(et(g, k, s, i, r) * Jd(i, r, j) for r in range(nW)) if j < nW else 0) - (xi(g, k, s, j, i) if g < 6 and 2 <= j and j < nW else 0)
# Five-body assembly. alpha(c,na,nb)(f) = h + lam v + na j_0 + nb j_1 - sum_a eps(c,na,nb,min(a,2)) f(a)^2.
def eps(c: Nat, x: Nat, y: Nat, k: Nat) -> Real: ...
def En(c: Nat) -> Real: ...
def kap(c: Nat) -> Real: ...
def mu(c: Nat, i: Nat) -> Real: ...
def kk(c: Nat, i: Nat) -> Real: ...
def na() -> Nat: ...
def Av(k: Nat, a: Nat) -> Real: ...
def MM(c: Nat, k: Nat, l: Nat) -> Real: ...
nA = na()
@table(2, nB, nB)
def jm(i: Nat, a: Nat, b: Nat) -> Real:
    return sum(Jd(i, r, a) * Jd(i, r, b) for r in range(nW)) if a < nW and b < nW else 0
# beta_b(f) <= 1.05 th D_T(f) + bm(m)
@table(4, nB, nB)
def bm(g: Nat, a: Nat, b: Nat) -> Real:
    return th(g) * ((Low(3, a, b) if 2 <= a and 2 <= b else 0) + 21 * (FM(3, a, b) - Low(3, a, b) if a < 2 and b < 2 else 0)) + (sum(Bd(g, a, r) * Bd(g, b, r) for r in range(nW)) if a < nW and b < nW else 0)
def am(c: Nat, u: Nat, x: Nat, y: Nat, a: Nat, b: Nat) -> Real:
    return Hm(c, u, a, b) + x * jm(0, a, b) + y * jm(1, a, b) - eps(c, x, y, min(a, 2)) * kd(a, b)
def aS(c: Nat, u: Nat, x: Nat, y: Nat) -> Real:
    return -mS(c, u) - (real(x) + y) / 200 - eps(c, x, y, 2)
def gg(c: Nat, x: Nat, y: Nat) -> Real:
    return x * eps(c, x - 1, y, 0) + y * eps(c, x, y - 1, 1) + (5 - real(x) - y) * eps(c, x, y, 2) - En(c)
@table(2, nB)
def src(i: Nat, a: Nat) -> Real:
    return (row(i, 0, 0, i, a) + row(i, 0, 1, i, a)) / 2 + row(6, 0, 1 - i, 1 - i, a) + (row(7, 0, 1 - i, 1 - i, a) - row(7, 0, i, 1 - i, a)) / 2
@table(4, nB)
def vrow(k: Nat, a: Nat) -> Real:
    return sum(2 * row(2 + i, k, 0, i, a) + row(4 + i, k, 0, i, a) - row(4 + i, k, 1, i, a) for i in range(2))
def CC(c: Nat, g: Nat, k: Nat, l: Nat) -> Real:
    return C0(g, k, l) + kap(c) * C1(g, k, l)
@table(4)
def g0(c: Nat) -> Real:
    return gg(c, 2, 2) + 2 * kk(c, 0) + 2 * kk(c, 1) - CC(c, 0, 0, 0) - CC(c, 1, 0, 0) - 2 * CC(c, 6, 0, 0) - CC(c, 7, 0, 0)
@table(4, 4, nB)
def v1(c: Nat, k: Nat, b: Nat) -> Real:
    return vrow(k, b) - sum((CC(c, 2, k, l) + CC(c, 3, k, l) + 1 / 2 * (CC(c, 4, k, l) + CC(c, 5, k, l))) * Av(l, b) for l in range(4))
@table(4, nA, nB)
def v2(c: Nat, k: Nat, b: Nat) -> Real:
    return sum(MM(c, k, l) * Av(l, b) for l in range(nA))
assert all(0 < kap(c) and 0 <= mT(c, 0) and 0 <= mT(c, 1) and 0 <= aS(c, 1, 2, 2) + g0(c) and 3 * (gAB() / kap(c)) <= gg(c, 1, 1) and all(0 <= mu(c, i) and mu(c, i) <= aS(c, 0, 2 * i, 2 - 2 * i) for i in range(2)) and all(1.05 * th(b) / kap(c) <= mT(c, 0) for b in range(4)) and all(0 <= aS(c, 0, x, y) and (x + y == 4 or 0 <= gg(c, x, y)) for x in range(3) for y in range(3)) for c in range(4))
def Ma(c: Nat, i: Nat, a: Nat, b: Nat) -> Real:
    return am(c, 0, 2 * i, 2 - 2 * i, a, b) - mu(c, i) * (kd(a, b) if 2 <= a and 2 <= b else 0)
def Mb(c: Nat, i: Nat, a: Nat, b: Nat) -> Real:
    return am(c, 0, 2 * i, 2 - 2 * i, a, b) + mu(c, i) / 2 * (kd(a, b) if 2 <= a and 2 <= b else 0) - 1 / kap(c) * bm(i, a, b)
def Mc(c: Nat, i: Nat, a: Nat, b: Nat) -> Real:
    return am(c, 0, 1 + i, 2 - i, a, b) + kd(i, a) * (2 * src(i, b) - kk(c, i) * kd(i, b)) - 1 / kap(c) * bm(2 + i, a, b)
# Result: (H_el + (lp-lm) V - En)(psi) >= 12 MM(a), a_k = sum_b Av(k,b) psi(0,1,b;0,1)
def Md(c: Nat, a: Nat, b: Nat) -> Real:
    return am(c, 1, 2, 2, a, b) + g0(c) * kd(a, b) + 1000000 * (kd(a, b) if a < 2 and b < 2 else 0) + sum(Av(k, a) * v1(c, k, b) for k in range(4)) - sum(Av(k, a) * v2(c, k, b) for k in range(nA))
def Mall(c: Nat, h: Nat, a: Nat, b: Nat) -> Real:
    return am(c, 0, h // 3, h % 3, a, b) if h < 9 else Ma(c, h - 9, a, b) if h < 11 else Mb(c, h - 11, a, b) if h < 13 else Mc(c, h - 13, a, b) if h < 15 else Md(c, a, b)
assert all(psd(nB, lambda a, b: Mall(h // 16, h % 16, a, b)) for h in range(64))
# Trial terms: sum_{s<12} sg(s) sum_{a<nK} prod_i f(lab(t,pm(s,i)),a)(x_i), f(l,a) = sum_{p<nT} tf(l,a,p) g_{tO+p}.
def tsz(i: Nat) -> Nat: ...
def twi(l: Nat, a: Nat) -> Nat: ...
def tcm(l: Nat, p: Nat) -> Real: ...
def tdn(l: Nat, a: Nat, p: Nat) -> Real: ...
def lab(t: Nat, i: Nat) -> Nat: ...
tO = tsz(0)
nT = tsz(1)
nK = tsz(2)
nH = tsz(3)
nM = tsz(4)
def tri(a: Nat, b: Nat) -> Nat:
    return a * (a + 1) // 2 + b if b <= a else b * (b + 1) // 2 + a
def un1(x: Nat) -> Nat: ...
def un2(x: Nat) -> Nat: ...
nU = tsz(5)
@table(nT, nT)
def tx(a: Nat, b: Nat) -> Nat:
    return tri(a, b)
assert all(tx(a, b) < 2 * nU and (un1(tx(a, b)) == tO + a and un2(tx(a, b)) == tO + b or un1(tx(a, b)) == tO + b and un2(tx(a, b)) == tO + a) for a in range(nT) for b in range(nT))
def V4(a: Nat, b: Nat, c: Nat, d: Nat) -> Real:
    return ov(a, b) * ov(c, d) * Phi(ps(a, b) + ps(c, d), dp(a, b, c, d))
def V2(x: Nat, y: Nat) -> Real:
    return V4(un1(x), un2(x), un1(y), un2(y))
@table(nU, 2 * nU + 1)
def EP(x: Nat, y: Nat) -> Real:
    return V2(x, y) if y <= x else V2(2 * nU - 1 - x, 2 * nU - y)
def EQ(x: Nat, y: Nat) -> Real:
    return EP(x, y) if x < nU else EP(2 * nU - 1 - x, 2 * nU - y)
def ER(x: Nat, y: Nat) -> Real:
    return EQ(x, y) if y <= x else EQ(y, x)
@table(2 * nH, nK, nT)
def tf(l: Nat, a: Nat, p: Nat) -> Real:
    return tcm(l, p) if l < 6 else kd(twi(l // 2, a), p) if l % 2 == 0 else tdn(l // 2, a, p)
assert all(twi(l, a) < nT for l in range(nH) for a in range(nK)) and all(lab(t, i) < 2 * nH for t in range(nM) for i in range(5))
@table(nT, nT, nH)
def Vs(q: Nat, p: Nat, t: Nat) -> Real:
    return 0 if t < 3 else sum(tdn(t, a, r) * ER(tx(twi(t, a), p), tx(q, r)) for a in range(nK) for r in range(nT))
@table(nH, nT, nT)
def Vt(t: Nat, q: Nat, p: Nat) -> Real:
    return Vs(q, p, t)
@table(nH, 2 * nH, nK, nT)
def Vh(t: Nat, r: Nat, b: Nat, q: Nat) -> Real:
    return Vt(t, q, twi(r // 2, b)) if 6 <= r and r % 2 == 0 and twi(r // 2, b) < nT else sum(tf(r, b, p) * Vt(t, q, p) for p in range(nT))
@table(nT, nT, nT, 6)
def Eh(p: Nat, q: Nat, r: Nat, d: Nat) -> Real:
    return sum(tcm(d, s) * ER(tx(p, q), tx(r, s)) for s in range(nT)) if q <= p else 0
def Ei(p: Nat, q: Nat, r: Nat, d: Nat) -> Real:
    return Eh(p, q, r, d) if q <= p else Eh(q, p, r, d)
# x = 0: (pq|cd), x = 1: (pd|cq)
@table(2, 6, 6, nT, nT)
def JK(x: Nat, c: Nat, d: Nat, p: Nat, q: Nat) -> Real:
    return sum(tcm(c, r) * (Ei(p, q, r, d) if x == 0 else Ei(r, q, p, d)) for r in range(nT))
@table(2, 6, 6, nH, nK, nT)
def Jg(x: Nat, c: Nat, d: Nat, t: Nat, b: Nat, p: Nat) -> Real:
    return sum(tdn(t, b, q) * JK(x, c, d, p, q) for q in range(nT))
@table(2, 6, 6, 6, nT)
def Jb(x: Nat, c: Nat, d: Nat, r: Nat, p: Nat) -> Real:
    return sum(tcm(r, q) * JK(x, c, d, p, q) for q in range(nT))
def Jh(x: Nat, c: Nat, d: Nat, r: Nat, b: Nat, p: Nat) -> Real:
    return Jb(x, c, d, r, p) if r < 6 else JK(x, c, d, p, twi(r // 2, b)) if r % 2 == 0 else Jg(x, c, d, r // 2, b, p)
@table(2, 6, 6, 6, 2 * nH, nK)
def Jc(x: Nat, c: Nat, d: Nat, l: Nat, r: Nat, b: Nat) -> Real:
    return sum(tcm(l, p) * Jh(x, c, d, r, b, p) for p in range(nT))
def Je(x: Nat, c: Nat, d: Nat, l: Nat, a: Nat, r: Nat, b: Nat) -> Real:
    return Jc(x, c, d, l, r, b) if l < 6 else Jh(x, c, d, r, b, twi(l // 2, a)) if l % 2 == 0 else sum(tdn(l // 2, a, p) * Jh(x, c, d, r, b, p) for p in range(nT))
def Jf(x: Nat, c: Nat, d: Nat, l: Nat, a: Nat, r: Nat, b: Nat) -> Real:
    return Je(x, c, d, l, a, r, b) if l < 6 or l % 2 == 0 else Je(x, d, c, r, b, l, a)
# o = 0 overlap, 1 probe, 2 one-body energy
@table(3, nT, nT)
def O1(o: Nat, p: Nat, q: Nat) -> Real:
    return ov(tO + p, tO + q) if o == 0 else prim(8, tO + p, tO + q) if o == 1 else prim(3, tO + p, tO + q) - 4 * prim(0, tO + p, tO + q) - 4 * prim(1, tO + p, tO + q) - prim(2, tO + p, tO + q)
@table(3, 2 * nH, nK, nT)
def O2(o: Nat, r: Nat, b: Nat, p: Nat) -> Real:
    return sum(tf(r, b, q) * O1(o, p, q) for q in range(nT))
@table(3, 2 * nH, 2 * nH, nK, nK)
def O3(o: Nat, l: Nat, r: Nat, a: Nat, b: Nat) -> Real:
    return O2(o, r, b, twi(l // 2, a)) if 6 <= l and l % 2 == 0 and twi(l // 2, a) < nT else sum(tf(l, a, p) * O2(o, r, b, p) for p in range(nT))
def w3(l2: Nat, l3: Nat, l4: Nat, m2: Nat, m3: Nat, m4: Nat, a: Nat, b: Nat) -> Real:
    return O3(0, l2, m2, a, b) * O3(0, l3, m3, a, b) * O3(0, l4, m4, a, b)
def PT(t: Nat, l2: Nat, l3: Nat, l4: Nat, m0: Nat, m1: Nat, m2: Nat, m3: Nat, m4: Nat) -> Real:
    return sum(w3(l2, l3, l4, m2, m3, m4, 0, b) * sum(tf(m1, b, q) * Vh(t, m0, b, q) for q in range(nT)) for b in range(nK))
def PJ(x: Nat, l0: Nat, l1: Nat, l2: Nat, l3: Nat, l4: Nat, m0: Nat, m1: Nat, m2: Nat, m3: Nat, m4: Nat) -> Real:
    return sum(w3(l2, l3, l4, m2, m3, m4, a, b) * Jf(x, l1, m1, l0, a, m0, b) for a in range(nK) for b in range(nK))
# repulsion between slots 0 and 1
def PV(l0: Nat, l1: Nat, l2: Nat, l3: Nat, l4: Nat, m0: Nat, m1: Nat, m2: Nat, m3: Nat, m4: Nat) -> Real:
    return (PT(l0 // 2, l2, l3, l4, m0, m1, m2, m3, m4) if l0 % 2 == 0 else PT(l0 // 2, l2, l3, l4, m1, m0, m2, m3, m4)) if 6 <= l0 and 6 <= l1 else (PT(m0 // 2, m2, m3, m4, l0, l1, l2, l3, l4) if m0 % 2 == 0 else PT(m0 // 2, m2, m3, m4, l1, l0, l2, l3, l4)) if 6 <= m0 and 6 <= m1 else (PJ(0, l0, l1, l2, l3, l4, m0, m1, m2, m3, m4) if m1 < 6 else PJ(1, l0, l1, l2, l3, l4, m1, m0, m2, m3, m4)) if l1 < 6 else (PJ(1, l1, l0, l2, l3, l4, m0, m1, m2, m3, m4) if m1 < 6 else PJ(0, l1, l0, l2, l3, l4, m1, m0, m2, m3, m4))
def PO(o: Nat, l0: Nat, l1: Nat, l2: Nat, l3: Nat, l4: Nat, m0: Nat, m1: Nat, m2: Nat, m3: Nat, m4: Nat) -> Real:
    return sum(w3(l2, l3, l4, m2, m3, m4, a, b) * (O3(o, l0, m0, a, b) * O3(0, l1, m1, a, b)) for a in range(nK) for b in range(nK))
assert all(i == j or lab(t, i) < 6 or lab(t, j) < 6 or (lab(t, i) // 2 == lab(t, j) // 2 and not lab(t, i) == lab(t, j)) for t in range(nM) for i in range(5) for j in range(5))
def pm(s: Nat, i: Nat) -> Nat:
    return (s // 4 + (1 + s % 2) * i) % 3 if i < 3 else 3 + (i + 1 + s // 2) % 2
def sg(s: Nat) -> Real:
    return 1 if (s + s // 2) % 2 == 0 else -1
def lq(t: Nat, s: Nat, i: Nat) -> Nat:
    return lab(t, pm(s, i % 5))
def EO(o: Nat, t: Nat, u: Nat, s: Nat, i: Nat) -> Real:
    return PO(o, lq(t, 0, i), lq(t, 0, i + 1), lq(t, 0, i + 2), lq(t, 0, i + 3), lq(t, 0, i + 4), lq(u, s, i), lq(u, s, i + 1), lq(u, s, i + 2), lq(u, s, i + 3), lq(u, s, i + 4))
def EV(t: Nat, u: Nat, s: Nat, i: Nat, d: Nat) -> Real:
    return PV(lq(t, 0, i), lq(t, 0, i + d), lq(t, 0, i + 2 * d), lq(t, 0, i + 3 * d), lq(t, 0, i + 4 * d), lq(u, s, i), lq(u, s, i + d), lq(u, s, i + 2 * d), lq(u, s, i + 3 * d), lq(u, s, i + 4 * d))
@table(nM, nM, 3)
def TM(t: Nat, u: Nat, o: Nat) -> Real:
    return 0 if t < u else 12 * sum(sg(s) * (EO(0, t, u, s, 0) if o == 0 else sum(EO(o, t, u, s, i) + (EV(t, u, s, i, 1) + EV(t, u, s, i, 2) if o == 2 else 0) for i in range(5))) for s in range(12))
# Trial functions Phi_l = sum_t tco(l,t) term_t, l < nF; forms PM(o) (S, V, H) and functionals Pa.
def tco(l: Nat, t: Nat) -> Real: ...
def fsz(i: Nat) -> Nat: ...
nF = fsz(0)
nE = fsz(1)
nV = fsz(2)
@table(nB, nT)
def To(j: Nat, p: Nat) -> Real:
    return sum(OB(j, a) * ov(a, tO + p) for a in range(nB))
@table(nB, 2 * nH, nK)
def Tf(j: Nat, l: Nat, a: Nat) -> Real:
    return sum(tf(l, a, p) * To(j, p) for p in range(nT))
@table(nM, nB)
def Tu(t: Nat, b: Nat) -> Real:
    return sum(sg(s) * sum(Tf(0, lq(t, s, 0), a) * Tf(1, lq(t, s, 1), a) * Tf(b, lq(t, s, 2), a) * Tf(0, lq(t, s, 3), a) * Tf(1, lq(t, s, 4), a) for a in range(nK)) for s in range(12))
@table(nF, nA)
def Pa(l: Nat, k: Nat) -> Real:
    return sum(tco(l, t) * sum(Av(k, b) * Tu(t, b) for b in range(nB)) for t in range(nM))
@table(3, nF, nF)
def PM(o: Nat, l: Nat, m: Nat) -> Real:
    return sum(tco(l, t) * sum(tco(m, u) * (TM(u, t, o) if t < u else TM(t, u, o)) for u in range(nM)) for t in range(nM))
assert 4 <= nA and 0 < nF and psd(nB, lambda a, b: kd(a, b) - 0.9999 * sum(Av(k, a) * Av(k, b) for k in range(nA)))
# Final step. H' = H - E S. Families i < 7: fh H' + fb V + (fc + fd E) S - fM(a) >= 0.
def fh(i: Nat) -> Real:
    return 1 if i < 4 or i == 6 else 0
def fb(i: Nat) -> Real:
    return lp(i) - lm(i) if i < 4 else 1 if i == 5 else 0
def fs(i: Nat, E: Real) -> Real:
    return E - En(i) if i < 4 else 1 if i == 4 else 0
def fM(i: Nat, k: Nat, l: Nat) -> Real:
    return 12 * MM(i, k, l) if i < 4 else 12 * 0.9999 * kd(k, l) if i == 4 else 0
# y(f) = (S(Phi,f), V(Phi,f), H'(Phi,f), a(f)); family i at f + Phi.Xi y(f) is  fh H' + fb V + fs S + y GG y.
nY = 3 * nF + nA
def Eg(e: Nat) -> Real: ...
def Vg(e: Nat, v: Nat) -> Real: ...
def Xi(e: Nat, i: Nat, l: Nat, j: Nat) -> Real: ...
def La(e: Nat, v: Nat, s: Nat, i: Nat, x: Nat) -> Real: ...
def Zl(e: Nat, v: Nat, l: Nat, j: Nat) -> Real: ...
def fq(i: Nat, E: Real, l: Nat, j: Nat) -> Real:
    return 2 * (fs(i, E) * kd(l, j) + fb(i) * kd(nF + l, j) + fh(i) * kd(2 * nF + l, j)) - sum(sum((fM(i, k, m) + fM(i, m, k)) * Pa(l, m) for m in range(nA)) * kd(3 * nF + k, j) for k in range(nA))
@table(7, nF, nF)
def fA(i: Nat, l: Nat, m: Nat) -> Real:
    return sum(Pa(l, k) * fM(i, k, j) * Pa(m, j) for k in range(nA) for j in range(nA))
def fQ(i: Nat, E: Real, l: Nat, m: Nat) -> Real:
    return fh(i) * (PM(2, l, m) - E * PM(0, l, m)) + fb(i) * PM(1, l, m) + fs(i, E) * PM(0, l, m) - fA(i, l, m)
@table(nE, 2, 7, nY, nY)
def GG(e: Nat, t: Nat, i: Nat, j: Nat, k: Nat) -> Real:
    return sum(Xi(e, i, l, j) * (fq(i, Eg(e + t), l, k) + sum(fQ(i, Eg(e + t), l, m) * Xi(e, i, m, k) for m in range(nF))) for l in range(nF)) - (fM(i, j - 3 * nF, k - 3 * nF) if 3 * nF <= j and 3 * nF <= k else 0)
def LG(e: Nat, v: Nat, s: Nat, t: Nat, x: Nat, j: Nat, k: Nat) -> Real:
    return sum(La(e, v, s, i, x) * GG(e, t, i, j, k) for i in range(7))
def Ls(e: Nat, v: Nat, s: Nat, x: Nat, E: Real) -> Real:
    return sum(La(e, v, s, i, x) * fs(i, E) for i in range(7))
def Lb(e: Nat, v: Nat, s: Nat, x: Nat) -> Real:
    return sum(La(e, v, s, i, x) * fb(i) for i in range(7))
# penalties on the coordinates that vanish: H'(Phi,psi) and a_0(phi)
def pen(j: Nat, k: Nat) -> Real:
    return 1000000000000000 if j == k and (2 * nF <= j and j < 3 * nF or j == nY + 3 * nF) else 0
def LL(e: Nat, v: Nat, E: Real, w: Real, j: Nat, k: Nat) -> Real:
    return sum(Zl(e, v, l, j) * (2 * kd(nF + l, k) - 2 * w * kd(l, k) - sum((PM(2, l, m) - E * PM(0, l, m)) * Zl(e, v, m, k) for m in range(nF))) for l in range(nF))
bLo = 0.06206
bHi = 0.12298
assert all(0 <= La(e, v, s, i, 0) and 0 <= La(e, v, s, i, 2) and La(e, v, s, i, 1) ** 2 <= La(e, v, s, i, 0) * La(e, v, s, i, 2) for e in range(nE) for v in range(nV) for s in range(3) for i in range(7))
assert all(Lb(e, v, s, 1) == -1 and Lb(e, v, s, 2) <= 0 and sum(La(e, v, s, i, 2) * fh(i) for i in range(7)) <= 1 and Ls(e, v, s, 2, Eg(e + t)) <= 0 and Ls(e, v, 0, 1, Eg(e + t)) <= Vg(e, v) and Vg(e, v + 1) <= Ls(e, v, 1, 1, Eg(e + t)) and all(Ls(e, v, s, 0, Eg(e + t)) + Lb(e, v, s, 0) * Vg(e, v + w) <= bHi / 2 for w in range(2)) and psd(nY + nY, lambda j, k: pen(j, k) - LG(e, v, s, t, j // nY + k // nY, j % nY, k % nY)) for e in range(nE) for v in range(nV) for s in range(2) for t in range(2))
assert all(Ls(e, v, 2, 0, Eg(e + t)) + Lb(e, v, 2, 0) * Vg(e, v + w) <= -(bLo / 2) and psd(nY, lambda j, k: pen(j, k) + LL(e, v, Eg(e + t), Vg(e, v + w), j, k) - LG(e, v, 2, t, 0, j, k)) for e in range(nE) for v in range(nV) for t in range(2) for w in range(2))
# range of E and V00, and the gap: H - (Eg(nE) + 0.001) S + 12000 a_0^2 >= 0
assert 0 < nE and 0 < nV and all(Vg(e, 0) <= 0 and 5 <= Vg(e, nV) for e in range(nE)) and 0 < PM(0, 0, 0) and PM(2, 0, 0) <= Eg(nE) * PM(0, 0, 0) and Eg(0) <= En(1) and Eg(nE) + 0.001 <= En(0)
assert psd(nA, lambda k, l: MM(1, k, l) + (En(1) - Eg(0)) * 0.9999 * kd(k, l)) and psd(nA, lambda k, l: MM(0, k, l) + (En(0) - Eg(nE) - 0.001) * 0.9999 * kd(k, l) + 1000 * (kd(0, k) * kd(0, l)))
assert fb(0) == 0 and fb(1) == 0
```

The certificate's arrays, by value or by size: npool = 1264; nb = 620; nwin = 300; ncore = 24; ex: 1264; ce: 1264 × 3; Oraw: 620 × 620; Yd: 4 × 620 × 620; ncert = 6; cv = [0, 1, 2, 0, 1, 2]; cN = [7, 7, 6, 7, 7, 5]; ck = [4.5625, 4.5625, 3.0, 1.875, 1.875, 2.0]; cs = [0.125, 0.125, 0.125, 0.0625, 0.0625, 0.125]; cXi: 6 × 620 × 620; cX: 6 × 91 × 620; lp = [0.0, 0.0, 0.0, 3.0]; lm = [0.0, 0.0, 2.0, 0.0]; cr = [[[0, 1, 2], [3, 4, 5]], [[0, 1, 2], [3, 4, 5]], [[0, 1, 2], [3, 4, 5]], [[0, 1, 2], [3, 4, 5]]]; nl = [80, 80, 150, 150, 150, 150, 40, 40]; lmax = 150; eo = [620, 700, 780, 930, 780, 930, 1080, 1080]; gd: 8 × 150; wd: 8 × 4 × 150; Jd: 2 × 300 × 300; et: 8 × 4 × 2 × 2 × 300; Nd: 8 × 4 × 4; th = [0.3639377783225279, 0.3644801399013652, 0.23147767140185926, 0.2266785441966954]; Bd: 4 × 300 × 300; ze: 6 × 4 × 2 × 300 × 300; Ad: 6 × 4 × 300 × 300; Oc: 6 × 4 × 2 × 4 × 300; gAB = 0.25; eps: 4 × 3 × 3 × 3; En = [-35.78, -35.78, -35.78, -35.78]; kap = [1.0, 1.0, 1.0, 1.0]; mu: 4 × 2; kk: 4 × 2; na = 9; Av: 9 × 620; MM: 4 × 9 × 9; twi: 21 × 48; tcm: 6 × 144; tdn: 21 × 48 × 144; lab: 28 × 5; un1: 10440; un2: 10440; tsz = [1120, 144, 48, 21, 28, 5220]; tco: 4 × 28; fsz = [4, 56, 40]; Eg: 57; Vg: 56 × 41; Xi: 56 × 7 × 4 × 21; La: 56 × 40 × 3 × 7 × 3; Zl: 56 × 40 × 4 × 21.

## Proof

Comments that start with `-->` or `/->` are Lean's own output: what is new in the first goal and its hypotheses before the next tactic, apart from very long entries. In them, … is a subterm that hasn't changed since that goal or hypothesis was last shown.

```lean
set_option maxHeartbeats 600000
noncomputable section
open MeasureTheory Numerics Finset Filter Topology
namespace Z

section FileA
def bq (n : ℕ) (M : ℕ → ℕ → ℝ) (x y : ℕ → ℝ) : ℝ := ∑ i ∈ range n, ∑ j ∈ range n, x i * M i j * y j
lemma psd_bq {n M} (h : psd n M) (x) : 0 ≤ bq n M x x := h x
lemma bq_add (n A B x y) : bq n (fun i j => A i j + B i j) x y = bq n A x y + bq n B x y := by
  simp only [bq, mul_add, add_mul, sum_add_distrib]
lemma bq_sub (n A B x y) : bq n (fun i j => A i j - B i j) x y = bq n A x y - bq n B x y := by
  simp only [bq, mul_sub, sub_mul, sum_sub_distrib]
lemma bq_mul (n c A x y) : bq n (fun i j => c * A i j) x y = c * bq n A x y := by
  simp only [bq, mul_sum]; congr! 2; ring
lemma bq_zero (n x y) : bq n (fun _ _ => 0) x y = 0 := by simp [bq]
lemma bq_sum (n) (s : Finset ℕ) (A : ℕ → ℕ → ℕ → ℝ) (x y) : bq n (fun i j => ∑ k ∈ s, A k i j) x y = ∑ k ∈ s, bq n (A k) x y := by
  induction s using Finset.induction with
  | empty => simp [bq]
  | insert a s h ih => simp only [sum_insert h, bq_add, ih]
lemma bq_one (n) (u v x y : ℕ → ℝ) : bq n (fun i j => u i * v j) x y = (∑ i ∈ range n, u i * x i) * ∑ i ∈ range n, v i * y i := by
  rw [bq, sum_mul_sum]; congr! 2; ring
lemma sum_kd {n a} (h : a < n) (x : ℕ → ℝ) : ∑ j ∈ range n, kd a j * x j = x a := by simp [kd, h]
lemma bq_kd (n x y) : bq n kd x y = ∑ i ∈ range n, x i * y i :=
  sum_congr rfl fun i h => by simp [kd, mem_range.1 h]
lemma cs0 {a b c : ℝ} (h : ∀ t, 0 ≤ a * t ^ 2 + 2 * b * t + c) : b ^ 2 ≤ a * c := by
  have := discrim_le_zero (a := a) (b := 2 * b) (c := c) fun t => by linarith [h t]
  unfold discrim at this; linarith
lemma bcs {X} [AddCommGroup X] [Module ℝ X] (B : X →ₗ[ℝ] X →ₗ[ℝ] ℝ) (s : ∀ f g, B f g = B g f) (p : ∀ f, 0 ≤ B f f) (f g) : B f g ^ 2 ≤ B f f * B g g :=
  cs0 fun t => by have := p (t • f + g); simp [s g f] at this; linarith
open Lean in
macro "fact% " h:term:max n:num : term => do
  let mut t := h
  for _ in [0:n.getNat] do t ← `(And.right $t)
  `(And.left $t)
macro "sc" : tactic => `(tactic| repeat (refine Finset.sum_congr rfl fun _ _ => ?_))

end FileA

section FileF1
def Aff (F : ℝ → ℝ) : Prop := ∀ x, F x = F 0 + x * (F 1 - F 0)
lemma Aff.c (c) : Aff fun _ => c := by simp [Aff]
lemma Aff.i : Aff fun x => x := by simp [Aff]
lemma Aff.a {F G} (f : Aff F) (g : Aff G) : Aff fun x => F x + G x := fun x => by linear_combination f x + g x
lemma Aff.s {F G} (f : Aff F) (g : Aff G) : Aff fun x => F x - G x := fun x => by linear_combination f x - g x
lemma Aff.l {F} (c) (f : Aff F) : Aff fun x => c * F x := fun x => by linear_combination c * f x
lemma Aff.r {F} (c) (f : Aff F) : Aff fun x => F x * c := fun x => by linear_combination c * f x
lemma Aff.u {F : ℕ → ℝ → ℝ} (n) (f : ∀ i, Aff (F i)) : Aff fun x => ∑ i ∈ range n, F i x := by
  induction n with
  --> ⊢ Aff fun x => ∑ i ∈ range 0, F i x
  | zero => simp [Aff]
  --> h : Aff fun x => ∑ i ∈ range n, F i x  ⊢ Aff fun x => ∑ i ∈ range (n + 1), F i x
  | succ n h => simpa only [sum_range_succ] using h.a (f n)
lemma Aff.f (i) : Aff fun x => fs i x := by intro x; unfold fs; /-> x : ℝ  ⊢ (fun x => if i < 4 then x - En i else ↑(if i = 4 then 1 else 0)) x = (fun x => if i < 4 then x - En i else ↑(if i = 4 then 1 else 0)) 0 + x * ((fun x => if i < 4 then x - En i else ↑(if i = 4 then 1 else 0)) 1 - (fun x => if i < 4 then x - En i else ↑(if i = 4 then 1 else 0)) 0) -/ split_ifs <;> ring
macro "aff" : tactic => `(tactic| repeat' with_reducible first | exact Aff.c _ | exact Aff.i | exact Aff.f _ | apply Aff.a | apply Aff.s | apply Aff.l | apply Aff.r | (apply Aff.u; intro _))
lemma affle {g : ℕ → ℝ} {e E} (b : g e ≤ E ∧ E ≤ g (e + 1)) (F G : ℝ → ℝ) (h : ∀ t < 2, F (g (e + t)) ≤ G (g (e + t))) (f : Aff fun x => F x - G x) : F E ≤ G E := by
  have h0 := h 0 (by omega); have h1 := h 1 (by omega)
  --> h0 : F (g (e + 0)) ≤ G (g (e + 0));  h1 : F (g (e + 1)) ≤ G (g (e + 1))
  have f0 := f (g e); have f1 := f (g (e+1)); have f2 := f E
  --> f0 : (fun x => F x - G x) (g e) = (fun x => F x - G x) 0 + g e * ((fun x => F x - G x) 1 - (fun x => F x - G x) 0)
  --> f1 : (fun x => F x - G x) (g (e + 1)) = (fun x => F x - G x) 0 + g (e + 1) * ((fun x => F x - G x) 1 - (fun x => F x - G x) 0)
  --> f2 : (fun x => F x - G x) E = (fun x => F x - G x) 0 + E * ((fun x => F x - G x) 1 - (fun x => F x - G x) 0)
  simp only [add_zero] at *
  --> f0 : F (g e) - G (g e) = F 0 - G 0 + g e * (F 1 - G 1 - (F 0 - G 0))
  --> f1 : F (g (e + 1)) - G (g (e + 1)) = F 0 - G 0 + g (e + 1) * (F 1 - G 1 - (F 0 - G 0))
  --> f2 : F E - G E = F 0 - G 0 + E * (F 1 - G 1 - (F 0 - G 0));  h0 : F (g e) ≤ G (g e)
  generalize F 1 - G 1 - (F 0 - G 0) = q at *
  --> q : ℝ;  f0 : F (g e) - G (g e) = F 0 - G 0 + g e * q
  --> f1 : F (g (e + 1)) - G (g (e + 1)) = F 0 - G 0 + g (e + 1) * q;  f2 : F E - G E = F 0 - G 0 + E * q
  rcases le_total 0 q with k | k <;> nlinarith [b.1, b.2]
lemma box (g : ℕ → ℝ) {n x} (h : 0 < n) (a : g 0 ≤ x) (b : x ≤ g n) : ∃ e < n, g e ≤ x ∧ x ≤ g (e + 1) := by
  induction n, h using Nat.le_induction with
  | base => exact ⟨0, by omega, a, b⟩
  | succ n _ ih =>
    rcases le_total x (g n) with k | k
    · obtain ⟨e, p, q⟩ := ih k; exact ⟨e, by omega, q⟩
    · exact ⟨n, by omega, k, b⟩
lemma psd2 {a b c p q r : ℝ} (h : 0 ≤ a ∧ 0 ≤ c ∧ b ^ 2 ≤ a * c) (k : ∀ x y : ℝ, 0 ≤ x * x * p + x * y * q + y * y * r) : 0 ≤ a * p + b * q + c * r := by
  have r0 : 0 ≤ r := by simpa using k 0 1
  obtain ⟨h1, h2, h3⟩ := h
  --> h1 : 0 ≤ a;  h2 : 0 ≤ c;  h3 : b ^ 2 ≤ a * c
  rcases h1.eq_or_lt with rfl | h1
  --> h1 : 0 ≤ 0;  h3 : b ^ 2 ≤ 0 * c  ⊢ 0 ≤ 0 * p + b * q + c * r
  · obtain rfl : b = 0 := by simpa using h3
    --> ⊢ 0 ≤ 0 * p + 0 * q + c * r
    simp; /-> ⊢ 0 ≤ c * r -/ positivity
  --> h1 : 0 < a
  · apply nonneg_of_mul_nonneg_right _ h1; /-> ⊢ 0 ≤ a * (a * p + b * q + c * r) -/ nlinarith [k a b]
structure Sys (X : Type) [AddCommGroup X] [Module ℝ X] (E : ℝ) where
  (S V K : X →ₗ[ℝ] X →ₗ[ℝ] ℝ)
  a : ℕ → X →ₗ[ℝ] ℝ
  P : ℕ → X
  sS : ∀ f g, S f g = S g f
  sV : ∀ f g, V f g = V g f
  sK : ∀ f g, K f g = K g f
  fam : ∀ i < 7, ∀ f, bq nA (fM i) (a · f) (a · f) ≤ fh i * K f f + fb i * V f f + fs i E * S f f
  V5 : ∀ f, V f f ≤ 5 * S f f
  hS : ∀ l m, S (P l) (P m) = PM 0 l m
  hV : ∀ l m, V (P l) (P m) = PM 1 l m
  hK : ∀ l m, K (P l) (P m) = PM 2 l m - E * PM 0 l m
  ha : ∀ k l, a k (P l) = Pa l k
lemma bqX (n N) (X q Q : ℕ → ℕ → ℝ) (y) : bq n (fun j k => ∑ l ∈ range N, X l j * (q l k + ∑ m ∈ range N, Q l m * X m k)) y y = ∑ l ∈ range N, (∑ j ∈ range n, X l j * y j) * (∑ j ∈ range n, q l j * y j + ∑ m ∈ range N, Q l m * ∑ j ∈ range n, X m j * y j) := by
  rw [bq_sum]; sc; rw [bq_one]; congr 1
  --> x✝ : x✝¹ ∈ range N
  --> ⊢ ∑ i ∈ range n, (q x✝¹ i + ∑ m ∈ range N, Q x✝¹ m * X m i) * y i = ∑ j ∈ range n, q x✝¹ j * y j + ∑ m ∈ range N, Q x✝¹ m * ∑ j ∈ range n, X m j * y j
  simp only [add_mul, sum_add_distrib, sum_mul, mul_sum, mul_assoc]; /-> ⊢ ∑ x ∈ range n, q x✝¹ x * y x + ∑ x ∈ range n, ∑ x_1 ∈ range N, Q x✝¹ x_1 * (X x_1 x * y x) = ∑ x ∈ range n, q x✝¹ x * y x + ∑ x ∈ range N, ∑ i ∈ range n, Q x✝¹ x * (X x i * y i) -/ rw [sum_comm]
section
variable {X : Type} [AddCommGroup X] [Module ℝ X] {E : ℝ}
lemma bsum (B : X →ₗ[ℝ] X →ₗ[ℝ] ℝ) (n) (c : ℕ → ℝ) (P : ℕ → X) : B (∑ l ∈ range n, c l • P l) (∑ l ∈ range n, c l • P l) = ∑ l ∈ range n, c l * ∑ m ∈ range n, B (P l) (P m) * c m := by
  rw [LinearMap.map_sum₂]; sc; rw [LinearMap.map_smul₂]; /-> x✝ : x✝¹ ∈ range n  ⊢ c x✝¹ • (B (P x✝¹)) (∑ l ∈ range n, c l • P l) = c x✝¹ * ∑ m ∈ range n, (B (P x✝¹)) (P m) * c m -/ simp [mul_comm]
def bqL (n : ℕ) (M : ℕ → ℕ → ℝ) (a : ℕ → X →ₗ[ℝ] ℝ) : X →ₗ[ℝ] X →ₗ[ℝ] ℝ := ∑ i ∈ range n, ∑ j ∈ range n, (a i).smulRight (M i j • a j)
lemma bqL_ap (n M a) (f g : X) : bqL n M a f g = bq n M (a · f) (a · g) := by simp [bqL, bq, mul_assoc]
def GE (e i : ℕ) (E : ℝ) (j k : ℕ) : ℝ := ∑ l ∈ range nF, Xi e i l j * (fq i E l k + ∑ m ∈ range nF, fQ i E l m * Xi e i m k) - if 3 * nF ≤ j ∧ 3 * nF ≤ k then fM i (j - 3 * nF) (k - 3 * nF) else 0
lemma bqLG (e v s t x y z) : bq nY (LG e v s t x) y z = ∑ i ∈ range 7, La e v s i x * bq nY (GE e i (Eg (e + t))) y z := by
  unfold LG; rw [bq_sum]; simp only [bq_mul]; /-> ⊢ ∑ x_1 ∈ range 7, La e v s x_1 x * bq nY (GG e t x_1) y z = … -/ rfl
lemma bqpen (n) (y : ℕ → ℝ) (h : ∀ j < n, (2 * nF ≤ j ∧ j < 3 * nF ∨ j = nY + 3 * nF) → y j = 0) : bq n pen y y = 0 := by
  refine sum_eq_zero fun j hj => sum_eq_zero fun k _ => ?_
  --> j : ℕ;  hj : j ∈ range n;  k : ℕ;  x✝ : k ∈ range n  ⊢ y j * pen j k * y k = 0
  unfold pen; split_ifs with p
  --> p : j = k ∧ (2 * nF ≤ j ∧ j < 3 * nF ∨ j = nY + 3 * nF)  ⊢ y j * ↑1000000000000000 * y k = 0
  · simp [h j (mem_range.1 hj) p.2]
  --> p : ¬(j = k ∧ (2 * nF ≤ j ∧ j < 3 * nF ∨ j = nY + 3 * nF))  ⊢ y j * ↑0 * y k = 0
  · simp
namespace Sys
variable (s : Sys X E)
lemma pV (f) : 0 ≤ s.V f f := by simpa [bq, fM, fh, fb, fs] using s.fam 5 (by omega) f
lemma pK (f) : 0 ≤ s.K f f := by simpa [bq, fM, fh, fb, fs] using s.fam 6 (by omega) f
lemma pS (f) : 0 ≤ s.S f f := by linarith [s.pV f, s.V5 f]
def y (j : ℕ) : X →ₗ[ℝ] ℝ := if j < nF then s.S (s.P j) else if j < 2 * nF then s.V (s.P (j - nF)) else if j < 3 * nF then s.K (s.P (j - 2 * nF)) else s.a (j - 3 * nF)
lemma y0 {l} (h : l < nF) (f) : ∑ j ∈ range nY, kd l j * s.y j f = s.S (s.P l) f := by
  rw [sum_kd (by unfold nY; omega), y, if_pos h]
lemma y1 {l} (h : l < nF) (f) : ∑ j ∈ range nY, kd (nF + l) j * s.y j f = s.V (s.P l) f := by
  rw [sum_kd (by unfold nY; omega), y, if_neg (by omega), if_pos (by omega)]; /-> ⊢ (s.V (s.P (nF + l - nF))) f = (s.V (s.P l)) f -/ simp
lemma y2 {l} (h : l < nF) (f) : ∑ j ∈ range nY, kd (2 * nF + l) j * s.y j f = s.K (s.P l) f := by
  rw [sum_kd (by unfold nY; omega), y, if_neg (by omega), if_neg (by omega), if_pos (by omega)]; /-> ⊢ (s.K (s.P (2 * nF + l - 2 * nF))) f = (s.K (s.P l)) f -/ simp
lemma y3 (k) : s.y (3 * nF + k) = s.a k := by
  rw [y, if_neg (by omega), if_neg (by omega), if_neg (by omega)]; /-> ⊢ s.a (3 * nF + k - 3 * nF) = s.a k -/ simp
def B (i : ℕ) := fh i • s.K + fb i • s.V + fs i E • s.S
lemma B_ap (i f g) : s.B i f g = fh i * s.K f g + fb i * s.V f g + fs i E * s.S f g := rfl
lemma one (e) {i} (hi : i < 7) (f) : 0 ≤ (s.B i + bqL nY (GE e i E) s.y) f f := by
  obtain ⟨C, hC⟩ : ∃ C : X →ₗ[ℝ] X →ₗ[ℝ] ℝ, ∀ f g, C f g = s.B i f g - bq nA (fM i) (s.a · f) (s.a · g) := ⟨s.B i - bqL nA (fM i) s.a, by simp [bqL_ap]⟩
  have h0 (f) : 0 ≤ C f f := by rw [hC]; /-> ⊢ 0 ≤ ((s.B i) f) f - bq nA (fM i) (fun x => (s.a x) f) fun x => (s.a x) f -/ exact sub_nonneg.2 (s.fam i hi f)
  have h1 (l m) : fQ i E l m = C (s.P l) (s.P m) := by
    simp only [hC, B_ap, s.hS, s.hV, s.hK, s.ha]; /-> ⊢ fQ i E l m = fh i * (PM 2 l m - E * PM 0 l m) + fb i * PM 1 l m + fs i E * PM 0 l m - bq nA (fM i) (fun x => Pa l x) fun x => Pa m x -/ rfl
  have h2 (l) (h : l < nF) : ∑ j ∈ range nY, fq i E l j * s.y j f = C (s.P l) f + C f (s.P l) := by
    have : ∑ j ∈ range nY, (∑ k ∈ range nA, (∑ m ∈ range nA, (fM i k m + fM i m k) * Pa l m) * kd (3 * nF + k) j) * s.y j f = bq nA (fM i) (s.a · f) (Pa l) + bq nA (fM i) (Pa l) (s.a · f) := by
      simp only [sum_mul _ _ (s.y _ f)]; rw [sum_comm, bq, bq, sum_comm (f := fun a b => Pa l a * _ * _), ← sum_add_distrib]
      --> ⊢ ∑ y ∈ range nA, ∑ x ∈ range nY, (∑ m ∈ range nA, (fM i y m + fM i m y) * Pa l m) * kd (3 * nF + y) x * (s.y x) f = ∑ x ∈ range nA, (∑ j ∈ range nA, (s.a x) f * fM i x j * Pa l j + ∑ x_1 ∈ range nA, Pa l x_1 * fM i x_1 x * (s.a x) f)
      refine sum_congr rfl fun k hk => ?_
      --> k : ℕ;  hk : k ∈ range nA
      --> ⊢ ∑ x ∈ range nY, (∑ m ∈ range nA, (fM i k m + fM i m k) * Pa l m) * kd (3 * nF + k) x * (s.y x) f = ∑ j ∈ range nA, (s.a k) f * fM i k j * Pa l j + ∑ x ∈ range nA, Pa l x * fM i x k * (s.a k) f
      simp only [mul_assoc _ (kd _ _)]
      --> ⊢ ∑ x ∈ range nY, … * (kd (3 * nF + k) x * (s.y x) f) = …
      rw [← mul_sum, sum_kd (by unfold nY; simpa using hk), y3, sum_mul, ← sum_add_distrib]; sc; /-> x✝ : x✝¹ ∈ range nA  ⊢ (fM i k x✝¹ + fM i x✝¹ k) * Pa l x✝¹ * (s.a k) f = (s.a k) f * fM i k x✝¹ * Pa l x✝¹ + Pa l x✝¹ * fM i x✝¹ k * (s.a k) f -/ ring
    simp only [fq, sub_mul, sum_sub_distrib, this]
    --> ⊢ ∑ x ∈ range nY, 2 * (fs i E * kd l x + fb i * kd (nF + l) x + fh i * kd (2 * nF + l) x) * (s.y x) f - (bq nA (fM i) (fun x => (s.a x) f) (Pa l) + bq nA (fM i) (Pa l) fun x => (s.a x) f) = (C (s.P l)) f + (C f) (s.P l)
    simp only [mul_assoc, add_mul, sum_add_distrib, ← mul_sum, s.y0 h, s.y1 h, s.y2 h, hC, B_ap, s.ha, s.sS f, s.sV f, s.sK f]; /-> ⊢ 2 * (fs i E * (s.S (s.P l)) f + fb i * (s.V (s.P l)) f + fh i * (s.K (s.P l)) f) - … = (fh i * (s.K (s.P l)) f + fb i * (s.V (s.P l)) f + fs i E * (s.S (s.P l)) f - bq nA (fM i) (fun x => Pa l x) fun x => (s.a x) f) + (fh i * (s.K (s.P l)) f + fb i * (s.V (s.P l)) f + fs i E * (s.S (s.P l)) f - bq nA (fM i) (fun x => (s.a x) f) fun x => Pa l x) -/ ring
  have h3 : bq nY (fun j k => if 3 * nF ≤ j ∧ 3 * nF ≤ k then fM i (j - 3 * nF) (k - 3 * nF) else 0) (s.y · f) (s.y · f) = bq nA (fM i) (s.a · f) (s.a · f) := by
    unfold bq nY
    --> ⊢ ∑ i_1 ∈ range (3 * nF + nA), ∑ j ∈ range (3 * nF + nA), (fun x => (s.y x) f) i_1 * … i_1 j * (fun x => (s.y x) f) j = ∑ i_1 ∈ range nA, ∑ j ∈ range nA, (fun x => (s.a x) f) i_1 * fM i i_1 j * (fun x => (s.a x) f) j
    rw [sum_range_add, sum_eq_zero (fun j h => by simp [not_le.2 (mem_range.1 h)]), zero_add]; sc
    --> x✝ : x✝¹ ∈ range nA
    --> ⊢ ∑ j ∈ range (3 * nF + nA), (fun x => (s.y x) f) (3 * nF + x✝¹) * … (3 * nF + x✝¹) j * (fun x => (s.y x) f) j = ∑ j ∈ range nA, (fun x => (s.a x) f) x✝¹ * fM i x✝¹ j * (fun x => (s.a x) f) j
    rw [sum_range_add, sum_eq_zero (fun j h => by simp [not_le.2 (mem_range.1 h)]), zero_add]; /-> ⊢ ∑ x ∈ range nA, (fun x => (s.y x) f) (3 * nF + x✝¹) * … (3 * nF + x✝¹) (3 * nF + x) * (fun x => (s.y x) f) (3 * nF + x) = … -/ simp [y3]
  simp only [LinearMap.add_apply, bqL_ap]; unfold GE
  --> ⊢ 0 ≤ ((s.B i) f) f + bq nY (fun j k => ∑ l ∈ range nF, Xi e i l j * (fq i E l k + ∑ m ∈ range nF, fQ i E l m * Xi e i m k) - if 3 * nF ≤ j ∧ 3 * nF ≤ k then fM i (j - 3 * nF) (k - 3 * nF) else 0) (fun x => (s.y x) f) fun x => (s.y x) f
  rw [bq_sub, h3, bqX, sum_congr rfl fun l h => by rw [h2 l (mem_range.1 h)]]
  --> ⊢ 0 ≤ ((s.B i) f) f + (∑ l ∈ range nF, (∑ j ∈ range nY, Xi e i l j * (s.y j) f) * ((C (s.P l)) f + (C f) (s.P l) + ∑ m ∈ range nF, fQ i E l m * ∑ j ∈ range nY, Xi e i m j * (s.y j) f) - bq nA (fM i) (fun x => (s.a x) f) fun x => (s.a x) f)
  obtain ⟨c, hc⟩ : ∃ c : ℕ → ℝ, ∀ l, ∑ j ∈ range nY, Xi e i l j * s.y j f = c l := ⟨_, fun _ => rfl⟩
  have := h0 (f + ∑ l ∈ range nF, c l • s.P l)
  --> this : 0 ≤ (C (f + ∑ l ∈ range nF, c l • s.P l)) (f + ∑ l ∈ range nF, c l • s.P l)
  simp only [map_add, LinearMap.add_apply, bsum] at this
  --> this : 0 ≤ (C f) f + (C (∑ l ∈ range nF, c l • s.P l)) f + ((C f) (∑ l ∈ range nF, c l • s.P l) + ∑ l ∈ range nF, c l * ∑ m ∈ range nF, (C (s.P l)) (s.P m) * c m)
  simp only [hc, h1, mul_add, sum_add_distrib]
  --> ⊢ 0 ≤ ((s.B i) f) f + (∑ x ∈ range nF, c x * (C (s.P x)) f + ∑ x ∈ range nF, c x * (C f) (s.P x) + ∑ x ∈ range nF, c x * ∑ x_1 ∈ range nF, (C (s.P x)) (s.P x_1) * c x_1 - …)
  simp at this; /-> this : 0 ≤ (C f) f + ∑ x ∈ range nF, c x * (C (s.P x)) f + (∑ x ∈ range nF, c x * (C f) (s.P x) + …) -/ linarith [hC f f]
variable {ψ : X} (hF : Facts) (h1 : s.S ψ ψ = 1) (h0 : ∀ f, s.K f ψ = 0) {e v : ℕ} (he : e < nE) (hv : v < nV) (be : Eg e ≤ E ∧ E ≤ Eg (e + 1)) (bv : Vg e v ≤ s.V ψ ψ ∧ s.V ψ ψ ≤ Vg e (v + 1))
lemma sumB (e v k x f g) : ∑ i ∈ range 7, La e v k i x * s.B i f g = (∑ i ∈ range 7, La e v k i x * fh i) * s.K f g + Lb e v k x * s.V f g + Ls e v k x E * s.S f g := by
  simp only [B_ap, Lb, Ls, mul_add, sum_add_distrib, sum_mul, mul_assoc]
include h0
lemma yz {j} (h : 2 * nF ≤ j ∧ j < 3 * nF) : s.y j ψ = 0 := by
  rw [y, if_neg (by omega), if_neg (by omega), if_pos h.2, h0]
include hF h1 he hv be bv
lemma lo : ∃ c : ℕ → ℝ, ∀ f, f = ∑ l ∈ range nF, c l • s.P l → bLo / 2 ≤ 2 * (s.V ψ f - s.V ψ ψ * s.S ψ f) - s.K f f := by
  have H := (fact% hF 13) e he v hv
  --> H : ∀ t < 2, ∀ w < 2, Ls e v 2 0 (Eg (e + t)) + Lb e v 2 0 * Vg e (v + w) ≤ -(bLo / 2) ∧ psd nY fun j k => pen j k + LL e v (Eg (e + t)) (Vg e (v + w)) j k - LG e v 2 t 0 j k
  have a : Ls e v 2 0 E + Lb e v 2 0 * s.V ψ ψ ≤ -(bLo / 2) :=
    affle be (fun E => Ls e v 2 0 E + _) (fun _ => _) (fun t ht => affle bv (fun w => Ls e v 2 0 (Eg (e + t)) + Lb e v 2 0 * w) (fun _ => -(bLo / 2)) (fun w hw => (H t ht w hw).1) (by aff)) (by unfold Ls; /-> ⊢ Aff fun x => ∑ i ∈ range 7, La e v 2 i 0 * fs i x + Lb e v 2 0 * (s.V ψ) ψ - -(bLo / 2) -/ aff)
  have b := affle be (fun E => ∑ i ∈ range 7, La e v 2 i 0 * bq nY (GE e i E) (s.y · ψ) (s.y · ψ)) (fun E => bq nY (LL e v E (s.V ψ ψ)) (s.y · ψ) (s.y · ψ)) (fun t ht => affle bv (fun _ => ∑ i ∈ range 7, La e v 2 i 0 * bq nY (GE e i (Eg (e + t))) (s.y · ψ) (s.y · ψ)) (fun w => bq nY (LL e v (Eg (e + t)) w) (s.y · ψ) (s.y · ψ)) (fun w hw => by
    --> t : ℕ;  ht : t < 2;  w : ℕ;  hw : w < 2
    --> ⊢ (∑ i ∈ range 7, La e v 2 i 0 * bq nY (GE e i (Eg (e + t))) (fun x => (s.y x) ψ) fun x => (s.y x) ψ) ≤ bq nY (LL e v (Eg (e + t)) (Vg e (v + w))) (fun x => (s.y x) ψ) fun x => (s.y x) ψ
    have := psd_bq (H t ht w hw).2 (s.y · ψ)
    --> this : 0 ≤ bq nY (fun j k => pen j k + LL e v (Eg (e + t)) (Vg e (v + w)) j k - LG e v 2 t 0 j k) (fun x => (s.y x) ψ) fun x => (s.y x) ψ
    rw [bq_sub, bq_add, bqLG, bqpen _ _ fun j _ _ => s.yz h0 (by omega)] at this; linarith) (by unfold bq LL; aff)) (by unfold bq LL GE fq fQ; aff)
  --> b : (∑ i ∈ range 7, La e v 2 i 0 * bq nY (GE e i E) (fun x => (s.y x) ψ) fun x => (s.y x) ψ) ≤ bq nY (LL e v E ((s.V ψ) ψ)) (fun x => (s.y x) ψ) fun x => (s.y x) ψ
  have c := sum_nonneg (s := range 7) fun i hi => mul_nonneg ((fact% hF 11) e he v hv 2 (by omega) i (mem_range.1 hi)).1 (s.one e (mem_range.1 hi) ψ)
  --> c : 0 ≤ ∑ i ∈ range 7, La e v 2 i 0 * ((s.B i + bqL nY (GE e i E) s.y) ψ) ψ
  simp only [LinearMap.add_apply, bqL_ap, mul_add, sum_add_distrib, sumB, h0, h1] at c
  --> c : 0 ≤ (∑ i ∈ range 7, La e v 2 i 0 * fh i) * 0 + Lb e v 2 0 * (s.V ψ) ψ + Ls e v 2 0 E * 1 + ∑ x ∈ range 7, La e v 2 x 0 * bq nY (GE e x E) (fun x => (s.y x) ψ) fun x => (s.y x) ψ
  refine ⟨fun l => ∑ j ∈ range nY, Zl e v l j * s.y j ψ, fun f hf => ?_⟩
  --> f : X;  hf : f = ∑ l ∈ range nF, (fun l => ∑ j ∈ range nY, Zl e v l j * (s.y j) ψ) l • s.P l
  have d : bq nY (LL e v E (s.V ψ ψ)) (s.y · ψ) (s.y · ψ) = 2 * (s.V ψ f - s.V ψ ψ * s.S ψ f) - s.K f f := by
    have : LL e v E (s.V ψ ψ) = fun j k => ∑ l ∈ range nF, Zl e v l j * ((2 * kd (nF + l) k - 2 * s.V ψ ψ * kd l k) + ∑ m ∈ range nF, (-s.K (s.P l) (s.P m)) * Zl e v m k) := by
      ext j k; /-> j k : ℕ  ⊢ LL e v E ((s.V ψ) ψ) j k = … -/ simp only [LL, s.hK, neg_mul, sum_neg_distrib, ← sub_eq_add_neg]
    rw [this, bqX, hf, bsum, map_sum, map_sum, mul_sum, ← sum_sub_distrib, mul_sum, ← sum_sub_distrib]
    refine sum_congr rfl fun l h => ?_
    --> l : ℕ;  h : l ∈ range nF  ⊢ (long)
    rw [mem_range] at h
    --> h : l < nF  ⊢ (long)
    simp only [sub_mul, sum_sub_distrib, mul_assoc, ← mul_sum, s.y0 h, s.y1 h, map_smul, smul_eq_mul, neg_mul, sum_neg_distrib, s.sV ψ (s.P l), s.sS ψ (s.P l)]; ring
  linarith
lemma up (f) (hf : s.a 0 f = 0) : 2 * (s.V ψ f - s.V ψ ψ * s.S ψ f) - s.K f f ≤ bHi / 2 := by
  have H := (fact% hF 12) e he v hv
  --> H : ∀ s < 2, ∀ t < 2, Lb e v s 1 = -1 ∧ Lb e v s 2 ≤ 0 ∧ ∑ i ∈ range 7, La e v s i 2 * fh i ≤ 1 ∧ Ls e v s 2 (Eg (e + t)) ≤ 0 ∧ Ls e v 0 1 (Eg (e + t)) ≤ Vg e v ∧ Vg e (v + 1) ≤ Ls e v 1 1 (Eg (e + t)) ∧ (∀ w < 2, Ls e v s 0 (Eg (e + t)) + Lb e v s 0 * Vg e (v + w) ≤ bHi / 2) ∧ psd (nY + nY) fun j k => pen j k - LG e v s t (j / nY + k / nY) (j % nY) (k % nY)
  obtain ⟨k, hk, q⟩ : ∃ k < 2, Ls e v k 1 E * s.S ψ f ≤ s.V ψ ψ * s.S ψ f := by
    rcases le_total 0 (s.S ψ f) with h | h
    --> h : 0 ≤ (s.S ψ) f
    · exact ⟨0, by omega, mul_le_mul_of_nonneg_right ((affle be (Ls e v 0 1) (fun _ => Vg e v) (fun t ht => (H 0 (by omega) t ht).2.2.2.2.1) (by unfold Ls; aff)).trans bv.1) h⟩
    --> h : (s.S ψ) f ≤ 0
    · exact ⟨1, by omega, mul_le_mul_of_nonpos_right (bv.2.trans (affle be (fun _ => Vg e (v + 1)) (Ls e v 1 1) (fun t ht => (H 0 (by omega) t ht).2.2.2.2.2.1) (by unfold Ls; aff))) h⟩
  replace H := H k hk
  --> H : ∀ t < 2, Lb e v k 1 = -1 ∧ Lb e v k 2 ≤ 0 ∧ ∑ i ∈ range 7, La e v k i 2 * fh i ≤ 1 ∧ Ls e v k 2 (Eg (e + t)) ≤ 0 ∧ Ls e v 0 1 (Eg (e + t)) ≤ Vg e v ∧ … ∧ (∀ w < 2, Ls e v k 0 (Eg (e + t)) + Lb e v k 0 * Vg e (v + w) ≤ bHi / 2) ∧ psd (nY + nY) fun j k_1 => pen j k_1 - LG e v k t (j / nY + k_1 / nY) (j % nY) (k_1 % nY)
  have a := affle be (fun E => Ls e v k 0 E + Lb e v k 0 * s.V ψ ψ) (fun _ => bHi / 2) (fun t ht => affle bv (fun w => Ls e v k 0 (Eg (e + t)) + Lb e v k 0 * w) (fun _ => bHi / 2) (H t ht).2.2.2.2.2.2.1 (by aff)) (by unfold Ls; /-> ⊢ Aff fun x => ∑ i ∈ range 7, La e v k i 0 * fs i x + Lb e v k 0 * (s.V ψ) ψ - bHi / 2 -/ aff)
  --> a : Ls e v k 0 E + Lb e v k 0 * (s.V ψ) ψ ≤ bHi / 2
  have a2 := affle be (Ls e v k 2) (fun _ => 0) (fun t ht => (H t ht).2.2.2.1) (by unfold Ls; /-> ⊢ Aff fun x => ∑ i ∈ range 7, La e v k i 2 * fs i x - 0 -/ aff)
  --> a2 : Ls e v k 2 E ≤ 0
  let G (E x f g) := ∑ i ∈ range 7, La e v k i x * bq nY (GE e i E) (s.y · f) (s.y · g)
  have b := affle be (fun E => G E 0 ψ ψ + G E 1 ψ f + G E 1 f ψ + G E 2 f f) (fun _ => 0) (fun t ht => by
    --> t : ℕ;  ht : t < 2
    --> ⊢ G (Eg (e + t)) 0 ψ ψ + G (Eg (e + t)) 1 ψ f + G (Eg (e + t)) 1 f ψ + G (Eg (e + t)) 2 f f ≤ 0
    have := psd_bq (H t ht).2.2.2.2.2.2.2 (fun j => if j < nY then s.y j ψ else s.y (j - nY) f)
    --> this : 0 ≤ bq (nY + nY) (fun j k_1 => pen j k_1 - LG e v k t (j / nY + k_1 / nY) (j % nY) (k_1 % nY)) (fun j => if j < nY then (s.y j) ψ else (s.y (j - nY)) f) fun j => if j < nY then (s.y j) ψ else (s.y (j - nY)) f
    rw [bq_sub, bqpen, sub_nonneg] at this
    --> this : (bq (nY + nY) (fun j k_1 => …) … …) ≤ 0
    · refine le_trans (le_of_eq ?_) this
      --> ⊢ … = bq (nY + nY) (fun j k_1 => LG e v k t (j / nY + k_1 / nY) (j % nY) (k_1 % nY)) (fun j => if j < nY then (s.y j) ψ else (s.y (j - nY)) f) fun j => if j < nY then (s.y j) ψ else (s.y (j - nY)) f
      simp only [G, ← bqLG]; simp only [bq, sum_range_add, ← sum_add_distrib]
      refine sum_congr rfl fun i hi => sum_congr rfl fun j hj => ?_
      --> i : ℕ;  hi : i ∈ range nY;  j : ℕ;  hj : j ∈ range nY  ⊢ (long)
      rw [mem_range] at hi hj
      --> hi : i < nY;  hj : j < nY  ⊢ (long)
      simp [hi, hj, Nat.div_eq_of_lt, Nat.mod_eq_of_lt, Nat.add_div_left _ (show 0 < nY by omega)]; /-> ⊢ (s.y i) ψ * LG e v k t 0 i j * (s.y j) ψ + (s.y i) ψ * LG e v k t 1 i j * (s.y j) f + (s.y i) f * LG e v k t 1 i j * (s.y j) ψ + (s.y i) f * LG e v k t 2 i j * (s.y j) f = (s.y i) ψ * LG e v k t 0 i j * (s.y j) ψ + (s.y i) ψ * LG e v k t 1 i j * (s.y j) f + ((s.y i) f * LG e v k t 1 i j * (s.y j) ψ + (s.y i) f * LG e v k t 2 i j * (s.y j) f) -/ ring
    --> this : 0 ≤ (bq (nY + nY) pen … …) - bq (nY + nY) (fun j k_1 => LG e v k t (j / nY + k_1 / nY) (j % nY) (k_1 % nY)) (fun j => if j < nY then (s.y j) ψ else (s.y (j - nY)) f) fun j => if j < nY then (s.y j) ψ else (s.y (j - nY)) f
    --> ⊢ ∀ j < nY + nY, 2 * nF ≤ j ∧ j < 3 * nF ∨ j = nY + 3 * nF → (if j < nY then (s.y j) ψ else (s.y (j - nY)) f) = 0
    · rintro j _ (h | rfl)
      --> j : ℕ;  a✝ : j < nY + nY;  h : 2 * nF ≤ j ∧ j < 3 * nF
      · rw [if_pos (by unfold nY; omega), s.yz h0 h]
      --> a✝ : nY + 3 * nF < nY + nY
      --> ⊢ (if nY + 3 * nF < nY then (s.y (nY + 3 * nF)) ψ else (s.y (nY + 3 * nF - nY)) f) = 0
      · have := s.y3 0; simp at this; simp [this, hf]) (by simp only [G]; unfold bq GE fq fQ; aff)
  --> b : G E 0 ψ ψ + G E 1 ψ f + G E 1 f ψ + G E 2 f f ≤ 0
  have c := sum_nonneg (s := range 7) fun i hi => psd2 (p := (s.B i + bqL nY (GE e i E) s.y) ψ ψ) (q := (s.B i + bqL nY (GE e i E) s.y) ψ f + (s.B i + bqL nY (GE e i E) s.y) f ψ) (r := (s.B i + bqL nY (GE e i E) s.y) f f) ((fact% hF 11) e he v hv k (by omega) i (mem_range.1 hi)) fun x y => by
    --> i : ℕ;  hi : i ∈ range 7;  x y : ℝ
    --> ⊢ 0 ≤ x * x * ((s.B i + bqL nY (GE e i E) s.y) ψ) ψ + x * y * (((s.B i + bqL nY (GE e i E) s.y) ψ) f + ((s.B i + bqL nY (GE e i E) s.y) f) ψ) + y * y * ((s.B i + bqL nY (GE e i E) s.y) f) f
    have := s.one e (mem_range.1 hi) (x • ψ + y • f)
    --> this : 0 ≤ ((s.B i + bqL nY (GE e i E) s.y) (x • ψ + y • f)) (x • ψ + y • f)
    generalize s.B i + _ = R at *
    --> R : X →ₗ[ℝ] X →ₗ[ℝ] ℝ;  this : 0 ≤ (R (x • ψ + y • f)) (x • ψ + y • f)
    --> ⊢ 0 ≤ x * x * (R ψ) ψ + x * y * ((R ψ) f + (R f) ψ) + y * y * (R f) f
    simp at this; /-> this : 0 ≤ x * (x * (R ψ) ψ + y * (R ψ) f) + y * (x * (R f) ψ + y * (R f) f) -/ linarith
  --> c : 0 ≤ ∑ i ∈ range 7, (La e v k i 0 * ((s.B i + bqL nY (GE e i E) s.y) ψ) ψ + La e v k i 1 * (((s.B i + bqL nY (GE e i E) s.y) ψ) f + ((s.B i + bqL nY (GE e i E) s.y) f) ψ) + La e v k i 2 * ((s.B i + bqL nY (GE e i E) s.y) f) f)
  simp only [LinearMap.add_apply, bqL_ap, mul_add, sum_add_distrib, sumB, s.sK ψ f, s.sV f ψ, s.sS f ψ, h0, h1] at c
  obtain ⟨u1, u2, u3, -⟩ := H 0 (by omega)
  --> u1 : Lb e v k 1 = -1;  u2 : Lb e v k 2 ≤ 0;  u3 : ∑ i ∈ range 7, La e v k i 2 * fh i ≤ 1
  simp only [G] at b; rw [u1] at c
  --> b : ((((∑ i ∈ range 7, La e v k i 0 * bq nY (GE e i E) (fun x => (s.y x) ψ) fun x => (s.y x) ψ) + ∑ i ∈ range 7, La e v k i 1 * bq nY (GE e i E) (fun x => (s.y x) ψ) fun x => (s.y x) f) + ∑ i ∈ range 7, La e v k i 1 * bq nY (GE e i E) (fun x => (s.y x) f) fun x => (s.y x) ψ) + ∑ i ∈ range 7, La e v k i 2 * bq nY (GE e i E) (fun x => (s.y x) f) fun x => (s.y x) f) ≤ 0
  linarith [mul_le_mul_of_nonneg_right u2 (s.pV f), mul_le_mul_of_nonneg_right u3 (s.pK f), mul_le_mul_of_nonneg_right a2 (s.pS f)]
end Sys
end

end FileF1

section FileF2
abbrev UFx : Filter ℕ := hyperfilter ℕ
lemma ulim (u : ℕ → ℝ) (h : ∃ C, ∀ n, u n ^ 2 ≤ C) : ∃ x, Tendsto u UFx (𝓝 x) := by
  obtain ⟨C, h⟩ := h
  --> C : ℝ;  h : ∀ (n : ℕ), u n ^ 2 ≤ C
  obtain ⟨x, _, k⟩ := (isCompact_Icc (a := -(C + 1)) (b := C + 1)).ultrafilter_le_nhds ((hyperfilter ℕ).map u) (le_principal_iff.2 (Filter.mem_map.2 (univ_mem' fun n => ⟨by nlinarith [h n], by nlinarith [h n]⟩)))
  --> x : ℝ;  left✝ : x ∈ Set.Icc (-(C + 1)) (C + 1);  k : ↑(Ultrafilter.map u (hyperfilter ℕ)) ≤ 𝓝 x
  exact ⟨x, k⟩
lemma sq0 {u v : ℕ → ℝ} {l} (h : ∀ n, u n ^ 2 ≤ v n) (k : Tendsto v l (𝓝 0)) : Tendsto u l (𝓝 0) :=
  squeeze_zero_norm (fun n => Real.abs_le_sqrt (h n)) (by simpa using k.sqrt)
lemma gval (P : Particles 5) (A L) (ex : ∃ u : ℕ → _, (∀ n, P.IsState (u n)) ∧ ∀ n, P.energy (u n) ≤ P.groundEnergy + 1 / (n + 1))
    (h : ∀ u : ℕ → _, (∀ n, P.IsState (u n)) → (∀ n, P.energy (u n) ≤ P.groundEnergy + 1 / (n + 1)) → Tendsto (fun n => A (u n)) atTop (𝓝 L)) : P.groundValue A = L := by
  have k (a) (ha : a < L) : ∃ ε > 0, ∀ ψ, P.IsState ψ → P.energy ψ ≤ P.groundEnergy + ε → a ≤ A ψ := by
    by_contra! c
    --> c : ∀ ε > 0, ∃ ψ, P.IsState ψ ∧ P.energy ψ ≤ P.groundEnergy + ε ∧ A ψ < a  ⊢ False
    choose u p q r using fun n : ℕ => c (1 / (n + 1)) (by positivity)
    --> u : ℕ → (Fin 5 → Space) → ℝ;  p : ∀ (n : ℕ), P.IsState (u n)
    --> q : ∀ (n : ℕ), P.energy (u n) ≤ P.groundEnergy + 1 / (↑n + 1);  r : ∀ (n : ℕ), A (u n) < a
    exact ha.not_ge (le_of_tendsto' (h u p q) fun n => (r n).le)
  refine csSup_eq_of_forall_le_of_forall_lt_exists_gt ⟨L - 1, k _ (by linarith)⟩ ?_ fun w hw => ⟨(w + L) / 2, k _ (by linarith), by linarith⟩
  --> ⊢ ∀ a ∈ {a | ∃ ε > 0, ∀ (ψ : (Fin 5 → Space) → ℝ), P.IsState ψ → P.energy ψ ≤ P.groundEnergy + ε → a ≤ A ψ}, a ≤ L
  rintro a ⟨ε, e, r⟩
  --> a ε : ℝ;  e : ε > 0
  --> r : ∀ (ψ : (Fin 5 → Space) → ℝ), P.IsState ψ → P.energy ψ ≤ P.groundEnergy + ε → a ≤ A ψ
  obtain ⟨u, p, q⟩ := ex
  --> u : ℕ → (Fin 5 → Space) → ℝ;  p : ∀ (n : ℕ), P.IsState (u n)
  --> q : ∀ (n : ℕ), P.energy (u n) ≤ P.groundEnergy + 1 / (↑n + 1)
  refine ge_of_tendsto (h u p q) ?_
  --> ⊢ ∀ᶠ (c : ℕ) in atTop, a ≤ A (u c)
  filter_upwards [(tendsto_one_div_add_atTop_nhds_zero_nat (𝕜 := ℝ)).eventually (gt_mem_nhds e)] with n hn
  --> n : ℕ;  hn : 1 / (↑n + 1) < ε  ⊢ a ≤ A (u n)
  exact r _ (p n) (by linarith [q n])
section
variable {X : Type} [AddCommGroup X] [Module ℝ X] {E : ℝ}
lemma blim (B : X →ₗ[ℝ] X →ₗ[ℝ] ℝ) (s : ∀ f g, B f g = B g f) (p : ∀ f, 0 ≤ B f f) (u : ℕ → X) (C) (h : ∀ n, B (u n) (u n) ≤ C) :
    ∃ D : ℝ × X →ₗ[ℝ] ℝ × X →ₗ[ℝ] ℝ, ∀ f g, Tendsto (fun n => B (f.1 • u n + f.2) (g.1 • u n + g.2)) UFx (𝓝 (D f g)) := by
  obtain ⟨c, hc⟩ := ulim (fun n => B (u n) (u n)) ⟨C ^ 2, fun n => pow_le_pow_left₀ (p _) (h n) 2⟩
  --> c : ℝ;  hc : Tendsto (fun n => (B (u n)) (u n)) UFx (𝓝 c)
  choose l hl using fun f => ulim (fun n => B (u n) f) ⟨C * B f f, fun n => (bcs B s p _ _).trans (mul_le_mul_of_nonneg_right (h n) (p f))⟩
  --> l : X → ℝ;  hl : ∀ (f : X), Tendsto (fun n => (B (u n)) f) UFx (𝓝 (l f))
  obtain ⟨L, rfl⟩ : ∃ L : X →ₗ[ℝ] ℝ, ⇑L = l := ⟨linearMapOfTendsto l (fun n => B (u n)) (tendsto_pi_nhds.2 hl), rfl⟩
  refine ⟨LinearMap.mk₂ ℝ (fun f g => f.1 * g.1 * c + f.1 * L g.2 + g.1 * L f.2 + B f.2 g.2) (by intros; simp; ring) (by intros; simp; ring) (by intros; simp; ring) (by intros; simp; ring), fun f g => ?_⟩
  --> f g : ℝ × X
  --> ⊢ Tendsto … UFx (𝓝 (((LinearMap.mk₂ ℝ (fun f g => f.1 * g.1 * c + f.1 * L g.2 + g.1 * L f.2 + (B f.2) g.2) ⋯ ⋯ ⋯ ⋯) f) g))
  exact ((((hc.const_mul (f.1 * g.1)).add ((hl g.2).const_mul f.1)).add ((hl f.2).const_mul g.1)).add_const (B f.2 g.2)).congr fun n => by simp [s f.2 (u n)]; /-> n : ℕ  ⊢ f.1 * g.1 * (B (u n)) (u n) + f.1 * (B (u n)) g.2 + g.1 * (B (u n)) f.2 + (B f.2) g.2 = f.1 * (g.1 * (B (u n)) (u n) + (B (u n)) g.2) + (g.1 * (B (u n)) f.2 + (B f.2) g.2) -/ ring
lemma Sys.lim (s : Sys X E) (u : ℕ → X) (h1 : ∀ n, s.S (u n) (u n) = 1) (h2 : ∀ n, s.K (u n) (u n) ≤ 1 / (n + 1)) (ab : ∀ k, ∃ C, ∀ f, s.a k f ^ 2 ≤ C * s.S f f) :
    ∃ t : Sys (ℝ × X) E, t.S (1, 0) (1, 0) = 1 ∧ t.K (1, 0) (1, 0) = 0 ∧ (∀ l, t.P l = (0, s.P l)) ∧ ∀ f g, t.S (0, f) (0, g) = s.S f g ∧ t.V (0, f) (0, g) = s.V f g ∧ t.K (0, f) (0, g) = s.K f g := by
  obtain ⟨S, hS⟩ := blim s.S s.sS s.pS u 1 fun n => (h1 n).le
  --> S : ℝ × X →ₗ[ℝ] ℝ × X →ₗ[ℝ] ℝ
  --> hS : ∀ (f g : ℝ × X), Tendsto (fun n => (s.S (f.1 • u n + f.2)) (g.1 • u n + g.2)) UFx (𝓝 ((S f) g))
  obtain ⟨V, hV⟩ := blim s.V s.sV s.pV u 5 fun n => by simpa [h1] using s.V5 (u n)
  --> V : ℝ × X →ₗ[ℝ] ℝ × X →ₗ[ℝ] ℝ
  --> hV : ∀ (f g : ℝ × X), Tendsto (fun n => (s.V (f.1 • u n + f.2)) (g.1 • u n + g.2)) UFx (𝓝 ((V f) g))
  obtain ⟨K, hK⟩ := blim s.K s.sK s.pK u 1 fun n => (h2 n).trans (div_le_one_of_le₀ (by simp) (by positivity))
  --> K : ℝ × X →ₗ[ℝ] ℝ × X →ₗ[ℝ] ℝ
  --> hK : ∀ (f g : ℝ × X), Tendsto (fun n => (s.K (f.1 • u n + f.2)) (g.1 • u n + g.2)) UFx (𝓝 ((K f) g))
  choose c hc using fun k => ulim (fun n => s.a k (u n)) (let ⟨C, h⟩ := ab k; ⟨C, fun n => by simpa [h1] using h (u n)⟩)
  --> c : ℕ → ℝ;  hc : ∀ (k : ℕ), Tendsto (fun n => (s.a k) (u n)) UFx (𝓝 (c k))
  let a (k) : ℝ × X →ₗ[ℝ] ℝ := (c k • LinearMap.id).coprod (s.a k)
  have ha (k) (f : ℝ × X) : Tendsto (fun n => s.a k (f.1 • u n + f.2)) UFx (𝓝 (a k f)) := (((hc k).mul_const f.1).add_const (s.a k f.2)).congr fun n => by simp [mul_comm]
  have eS (f g) : s.S f g = S (0, f) (0, g) := by simpa using hS (0, f) (0, g)
  have eV (f g) : s.V f g = V (0, f) (0, g) := by simpa using hV (0, f) (0, g)
  have eK (f g) : s.K f g = K (0, f) (0, g) := by simpa using hK (0, f) (0, g)
  refine ⟨⟨S, V, K, a, fun l => (0, s.P l), fun f g => tendsto_nhds_unique (hS f g) ((hS g f).congr fun _ => s.sS _ _), fun f g => tendsto_nhds_unique (hV f g) ((hV g f).congr fun _ => s.sV _ _), fun f g => tendsto_nhds_unique (hK f g) ((hK g f).congr fun _ => s.sK _ _), fun i hi f => ?_, fun f => le_of_tendsto_of_tendsto' (hV f f) ((hS f f).const_mul 5) fun n => s.V5 _, by simp [← eS, s.hS], by simp [← eV, s.hV], by simp [← eK, s.hK], by simp [a, s.ha]⟩, ?_, ?_, fun _ => rfl, fun f g => ⟨(eS f g).symm, (eV f g).symm, (eK f g).symm⟩⟩
  --> i : ℕ;  hi : i < 7;  f : ℝ × X
  --> ⊢ (bq nA (fM i) (fun x => (a x) f) fun x => (a x) f) ≤ fh i * (K f) f + fb i * (V f) f + fs i E * (S f) f
  · exact le_of_tendsto_of_tendsto' (tendsto_finset_sum _ fun k _ => tendsto_finset_sum _ fun l _ => ((ha k f).mul_const _).mul (ha l f)) ((((hK f f).const_mul _).add ((hV f f).const_mul _)).add ((hS f f).const_mul _)) fun n => s.fam i hi _
  --> ⊢ ({ S := S, V := V, K := K, a := a, P := fun l => (0, s.P l), sS := ⋯, sV := ⋯, sK := ⋯, fam := ⋯, V5 := ⋯, hS := ⋯, hV := ⋯, hK := ⋯, ha := ⋯ }.S (1, 0)) (1, 0) = 1
  · symm; /-> ⊢ 1 = ({ S := S, V := V, K := K, a := a, P := fun l => (0, s.P l), sS := ⋯, sV := ⋯, sK := ⋯, fam := ⋯, V5 := ⋯, hS := ⋯, hV := ⋯, hK := ⋯, ha := ⋯ }.S (1, 0)) (1, 0) -/ simpa [h1] using hS (1, 0) (1, 0)
  --> ⊢ ({ S := S, V := V, K := K, a := a, P := fun l => (0, s.P l), sS := ⋯, sV := ⋯, sK := ⋯, fam := ⋯, V5 := ⋯, hS := ⋯, hV := ⋯, hK := ⋯, ha := ⋯ }.K (1, 0)) (1, 0) = 0
  · refine tendsto_nhds_unique (hK (1, 0) (1, 0)) ?_
    --> ⊢ Tendsto (fun n => (s.K ((1, 0).1 • u n + (1, 0).2)) ((1, 0).1 • u n + (1, 0).2)) UFx (𝓝 0)
    simpa using (squeeze_zero (fun n => s.pK _) h2 tendsto_one_div_add_atTop_nhds_zero_nat).mono_left Nat.hyperfilter_le_atTop
lemma fM_lt {i} (h : i < 4) (x) : bq nA (fM i) x x = 12 * bq nA (MM i) x x := by
  unfold fM; /-> ⊢ bq nA (fun k l => if i < 4 then 12 * MM i k l else if i = 4 then 12 * 0.9999 * kd k l else 0) x x = 12 * bq nA (MM i) x x -/ simp only [h, if_true, bq_mul]
lemma fM_4 (x) : bq nA (fM 4) x x = 12 * 0.9999 * bq nA kd x x := by
  unfold fM; /-> ⊢ bq nA (fun k l => if 4 < 4 then 12 * MM 4 k l else if 4 = 4 then 12 * 0.9999 * kd k l else 0) x x = 12 * 0.9999 * bq nA kd x x -/ simp only [lt_irrefl, if_false, if_true, bq_mul]
lemma Sys.gap (s : Sys X E) (hF : Facts) (hE : E ≤ Eg nE) (f) (h : s.a 0 f = 0) : s.S f f ≤ 1000 * s.K f f := by
  have a := s.fam 0 (by omega) f; have b := s.fam 4 (by omega) f
  --> a : (bq nA (fM 0) (fun x => (s.a x) f) fun x => (s.a x) f) ≤ fh 0 * (s.K f) f + fb 0 * (s.V f) f + fs 0 E * (s.S f) f
  --> b : (bq nA (fM 4) (fun x => (s.a x) f) fun x => (s.a x) f) ≤ fh 4 * (s.K f) f + fb 4 * (s.V f) f + fs 4 E * (s.S f) f
  have c := psd_bq (fact% hF 15).2 (s.a · f)
  --> c : 0 ≤ bq nA (fun k l => MM 0 k l + (En 0 - Eg nE - 1e-3) * 0.9999 * kd k l + 1000 * (kd 0 k * kd 0 l)) (fun x => (s.a x) f) fun x => (s.a x) f
  rw [bq_add, bq_add, bq_mul, bq_mul, bq_one, sum_kd (by have := (fact% hF 10).1; omega), h] at c
  --> c : 0 ≤ ((bq nA (MM 0) (fun x => (s.a x) f) fun x => (s.a x) f) + (En 0 - Eg nE - 1e-3) * 0.9999 * bq nA kd (fun x => (s.a x) f) fun x => (s.a x) f) + 1000 * (0 * 0)
  rw [fM_lt (by omega), (fact% hF 16).1] at a; rw [fM_4] at b
  --> a : (12 * bq nA (MM 0) (fun x => (s.a x) f) fun x => (s.a x) f) ≤ fh 0 * (s.K f) f + 0 * (s.V f) f + fs 0 E * (s.S f) f
  --> b : (12 * 0.9999 * bq nA kd (fun x => (s.a x) f) fun x => (s.a x) f) ≤ …
  simp [fh, fb, fs] at a b
  --> a : (12 * bq nA (MM 0) (fun x => (s.a x) f) fun x => (s.a x) f) ≤ (s.K f) f + (E - En 0) * (s.S f) f
  --> b : (12 * 0.9999 * bq nA kd (fun x => (s.a x) f) fun x => (s.a x) f) ≤ (s.S f) f
  linarith [mul_le_mul_of_nonneg_left b (sub_nonneg.2 (fact% hF 14).2.2.2.2.2.2), mul_le_mul_of_nonneg_right hE (s.pS f)]
lemma Sys.res (s : Sys X E) (hF : Facts) (e0 : Eg 0 ≤ E) (e1 : E ≤ Eg nE) {ψ} (h1 : s.S ψ ψ = 1) (h : s.K ψ ψ = 0) :
    (∀ f, s.S f f - s.S ψ f ^ 2 ≤ 1000 * s.K f f) ∧ (∀ f, 2 * (s.V ψ f - s.V ψ ψ * s.S ψ f) - s.K f f ≤ bHi / 2) ∧ ∃ c : ℕ → ℝ, ∀ f, f = ∑ l ∈ range nF, c l • s.P l → bLo / 2 ≤ 2 * (s.V ψ f - s.V ψ ψ * s.S ψ f) - s.K f f := by
  have h0 (f) : s.K f ψ = 0 := by simpa [h] using bcs s.K s.sK s.pK f ψ
  have H := fact% hF 14
  --> H : 0 < nE ∧ 0 < nV ∧ (∀ e < nE, Vg e 0 ≤ 0 ∧ 5 ≤ Vg e nV) ∧ 0 < PM 0 0 0 ∧ PM 2 0 0 ≤ Eg nE * PM 0 0 0 ∧ Eg 0 ≤ En 1 ∧ Eg nE + 1e-3 ≤ En 0
  obtain ⟨e, he, be⟩ := box Eg H.1 e0 e1
  --> e : ℕ;  he : e < nE;  be : Eg e ≤ E ∧ E ≤ Eg (e + 1)
  obtain ⟨v, hv, bv⟩ := box (Vg e) H.2.1 ((H.2.2.1 e he).1.trans (s.pV ψ)) (by linarith [(H.2.2.1 e he).2, s.V5 ψ])
  --> v : ℕ;  hv : v < nV;  bv : Vg e v ≤ (s.V ψ) ψ ∧ (s.V ψ) ψ ≤ Vg e (v + 1)
  have a : s.a 0 ψ ≠ 0 := fun k => by linarith [s.gap hF e1 ψ k]
  have g (f) : ∃ c : ℝ, s.a 0 (f - c • ψ) = 0 := ⟨s.a 0 f / s.a 0 ψ, by simp [a]⟩
  refine ⟨fun f => ?_, fun f => ?_, s.lo hF h1 h0 he hv be bv⟩ <;> obtain ⟨c, hc⟩ := g f
  --> f : X;  c : ℝ;  hc : (s.a 0) (f - c • ψ) = 0  ⊢ (s.S f) f - (s.S ψ) f ^ 2 ≤ 1000 * (s.K f) f
  · have := s.gap hF e1 _ hc
    --> this : (s.S (f - c • ψ)) (f - c • ψ) ≤ 1000 * (s.K (f - c • ψ)) (f - c • ψ)
    simp [h0, s.sK ψ f, h1, s.sS f ψ] at this; /-> this : (s.S f) f ≤ 1000 * (s.K f) f + c * ((s.S ψ) f - c) + c * (s.S ψ) f -/ linarith [sq_nonneg (c - s.S ψ f)]
  --> f : X;  c : ℝ;  hc : (s.a 0) (f - c • ψ) = 0
  --> ⊢ 2 * ((s.V ψ) f - (s.V ψ) ψ * (s.S ψ) f) - (s.K f) f ≤ bHi / 2
  · have := s.up hF h1 h0 he hv be bv _ hc
    --> this : 2 * ((s.V ψ) (f - c • ψ) - (s.V ψ) ψ * (s.S ψ) (f - c • ψ)) - (s.K (f - c • ψ)) (f - c • ψ) ≤ bHi / 2
    simp [h0, s.sK ψ f, h1] at this; /-> this : 2 * ((s.V ψ) f - c * (s.V ψ) ψ - (s.V ψ) ψ * ((s.S ψ) f - c)) ≤ bHi / 2 + (s.K f) f -/ linarith
lemma Sys.uni (s : Sys X E) {ψ} (h1 : s.S ψ ψ = 1) (g : ∀ f, s.S f f - s.S ψ f ^ 2 ≤ 1000 * s.K f f) (u : ℕ → X) (u1 : ∀ n, s.S (u n) (u n) = 1) (u2 : ∀ n, s.K (u n) (u n) ≤ 1 / (n + 1)) (l : X →ₗ[ℝ] ℝ) (hl : ∃ C, ∀ f, l f ^ 2 ≤ C * s.S f f) : Tendsto (fun n => l (u n) ^ 2) atTop (𝓝 (l ψ ^ 2)) := by
  obtain ⟨C, hl⟩ := hl
  --> C : ℝ;  hl : ∀ (f : X), l f ^ 2 ≤ C * (s.S f) f
  have a : Tendsto (fun n => 1 - s.S ψ (u n) ^ 2) atTop (𝓝 0) := squeeze_zero (g := fun n : ℕ => 1000 * (1 / ((n : ℝ) + 1))) (fun n => by have := bcs s.S s.sS s.pS ψ (u n); rw [h1, u1] at this; linarith) (fun n => by linarith [g (u n), u1 n, u2 n]) (by simpa using (tendsto_one_div_add_atTop_nhds_zero_nat (𝕜 := ℝ)).const_mul 1000)
  have b : Tendsto (fun n => l (u n - s.S ψ (u n) • ψ)) atTop (𝓝 0) := sq0 (fun n => hl _) (by
    --> ⊢ Tendsto (fun n => C * (s.S (u n - (s.S ψ) (u n) • ψ)) (u n - (s.S ψ) (u n) • ψ)) atTop (𝓝 0)
    convert a.const_mul C using 3 with n
    --> n : ℕ  ⊢ (s.S (u n - (s.S ψ) (u n) • ψ)) (u n - (s.S ψ) (u n) • ψ) = 1 - (s.S ψ) (u n) ^ 2
    · simp [u1, h1, s.sS (u n) ψ]; /-> ⊢ (s.S ψ) (u n) * (s.S ψ) (u n) = (s.S ψ) (u n) ^ 2 -/ ring
    --> ⊢ 0 = C * 0
    · simp)
  have a1 : Tendsto (fun n => s.S ψ (u n) ^ 2) atTop (𝓝 1) := by simpa using a.const_sub 1
  have c : Tendsto (fun n => s.S ψ (u n) * l (u n - s.S ψ (u n) • ψ)) atTop (𝓝 0) := sq0 (fun n => (mul_pow _ _ 2).le) (by simpa using a1.mul (b.pow 2))
  convert ((b.pow 2).add (c.const_mul (2 * l ψ))).add (a1.const_mul (l ψ ^ 2)) using 2 <;> simp; /-> x✝ : ℕ  ⊢ l (u x✝) ^ 2 = (l (u x✝) - (s.S ψ) (u x✝) * l ψ) ^ 2 + 2 * l ψ * ((s.S ψ) (u x✝) * (l (u x✝) - (s.S ψ) (u x✝) * l ψ)) + l ψ ^ 2 * (s.S ψ) (u x✝) ^ 2 -/ ring
lemma Sys.bS (s : Sys X E) (g) : ∃ C, ∀ f, s.S g f ^ 2 ≤ C * s.S f f := ⟨_, bcs s.S s.sS s.pS g⟩
lemma Sys.bV (s : Sys X E) (g) : ∃ C, ∀ f, s.V g f ^ 2 ≤ C * s.S f f := ⟨5 * s.V g g, fun f => by nlinarith [bcs s.V s.sV s.pV g f, s.V5 f, s.pV g]⟩
lemma nrmz (S : X →ₗ[ℝ] X →ₗ[ℝ] ℝ) (C : Submodule ℝ X) {f} (h : f ∈ C) (p : 0 < S f f) : ∃ c : ℝ, ∃ g ∈ C, S g g = 1 ∧ f = c • g := by
  have q := (Real.sqrt_pos.2 p).ne'
  --> q : √((S f) f) ≠ 0
  refine ⟨√(S f f), (√(S f f))⁻¹ • f, C.smul_mem _ h, ?_, by rw [smul_inv_smul₀ q]⟩
  --> ⊢ (S ((√((S f) f))⁻¹ • f)) ((√((S f) f))⁻¹ • f) = 1
  simp; field_simp; /-> ⊢ (S f) f = √((S f) f) ^ 2 -/ rw [Real.sq_sqrt p.le]
lemma Sys.fin (s : Sys X E) (hF : Facts) (e0 : Eg 0 ≤ E) (e1 : E ≤ Eg nE) (ab : ∀ k, ∃ C, ∀ f, s.a k f ^ 2 ≤ C * s.S f f) (C : Submodule ℝ X) (P : Particles 5) (ev : X → (Fin 5 → Space) → ℝ)
    (st : ∀ ψ, P.IsState ψ ↔ ∃ f ∈ C, s.S f f = 1 ∧ ev f = ψ) (en : ∀ f, s.S f f = 1 → P.energy (ev f) = P.groundEnergy + s.K f f)
    (iS : ∀ f g, ∫ x, ev f x * ev g x = s.S f g) (iV : ∀ f g, ∫ x, (probe * ev f) x * ev g x = s.V f g)
    (de : ∀ f, ∃ v : ℕ → X, (∀ n, v n ∈ C) ∧ Tendsto (fun n => s.S (v n - f) (v n - f)) atTop (𝓝 0) ∧ Tendsto (fun n => s.K (v n) (v n)) atTop (𝓝 (s.K f f)))
    (mi : ∀ n : ℕ, ∃ f ∈ C, s.S f f = 1 ∧ s.K f f ≤ 1 / (n + 1)) : bLo / 2 ≤ P.sumOverStates probe 0 ∧ P.sumOverStates probe 0 ≤ bHi / 2 := by
  choose u u0 u1 u2 using mi
  --> u : ℕ → X;  u0 : ∀ (n : ℕ), u n ∈ C;  u1 : ∀ (n : ℕ), (s.S (u n)) (u n) = 1
  --> u2 : ∀ (n : ℕ), (s.K (u n)) (u n) ≤ 1 / (↑n + 1)
  obtain ⟨t, h1, h0, hP, q⟩ := s.lim u u1 u2 ab
  --> t : Sys (ℝ × X) E;  h1 : (t.S (1, 0)) (1, 0) = 1;  h0 : (t.K (1, 0)) (1, 0) = 0
  --> hP : ∀ (l : ℕ), t.P l = (0, s.P l)
  --> q : ∀ (f g : X), (t.S (0, f)) (0, g) = (s.S f) g ∧ (t.V (0, f)) (0, g) = (s.V f) g ∧ (t.K (0, f)) (0, g) = (s.K f) g
  generalize ((1, 0) : ℝ × X) = ψ at h1 h0
  --> ψ : ℝ × X;  h1 : (t.S ψ) ψ = 1;  h0 : (t.K ψ) ψ = 0
  obtain ⟨j, hj⟩ : ∃ j : X →ₗ[ℝ] ℝ × X, ∀ f, (0, f) = j f := ⟨LinearMap.inr _ _ _, fun _ => rfl⟩
  simp only [hj, forall_and] at hP q
  --> hP : ∀ (l : ℕ), t.P l = j (s.P l)
  --> q : (∀ (x x_1 : X), (t.S (j x)) (j x_1) = (s.S x) x_1) ∧ (∀ (x x_1 : X), (t.V (j x)) (j x_1) = (s.V x) x_1) ∧ ∀ (x x_1 : X), (t.K (j x)) (j x_1) = (s.K x) x_1
  obtain ⟨qS, qV, qK⟩ := q
  --> qS : ∀ (x x_1 : X), (t.S (j x)) (j x_1) = (s.S x) x_1
  --> qV : ∀ (x x_1 : X), (t.V (j x)) (j x_1) = (s.V x) x_1
  --> qK : ∀ (x x_1 : X), (t.K (j x)) (j x_1) = (s.K x) x_1
  obtain ⟨g, up, c, lo⟩ := t.res hF e0 e1 h1 h0
  --> g : ∀ (f : ℝ × X), (t.S f) f - (t.S ψ) f ^ 2 ≤ 1000 * (t.K f) f
  --> up : ∀ (f : ℝ × X), 2 * ((t.V ψ) f - (t.V ψ) ψ * (t.S ψ) f) - (t.K f) f ≤ bHi / 2;  c : ℕ → ℝ
  --> lo : ∀ (f : ℝ × X), f = ∑ l ∈ range nF, c l • t.P l → bLo / 2 ≤ 2 * ((t.V ψ) f - (t.V ψ) ψ * (t.S ψ) f) - (t.K f) f
  have gw (G) (l : ℝ × X →ₗ[ℝ] ℝ) (hl : ∃ C, ∀ f, l f ^ 2 ≤ C * t.S f f) (h : ∀ f, ∫ x, G x * ev f x = l (j f)) : P.groundWeight G = l ψ ^ 2 := by
    refine gval P _ _ ⟨fun n => ev (u n), fun n => (st _).2 ⟨_, u0 n, u1 n, rfl⟩, fun n => by rw [en _ (u1 n)]; linarith [u2 n]⟩ fun w a b => ?_
    --> w : ℕ → (Fin 5 → Space) → ℝ;  a : ∀ (n : ℕ), P.IsState (w n)
    --> b : ∀ (n : ℕ), P.energy (w n) ≤ P.groundEnergy + 1 / (↑n + 1)
    --> ⊢ Tendsto (fun n => (∫ (x : Fin 5 → Space), G x * w n x) ^ 2) atTop (𝓝 (l ψ ^ 2))
    choose v _ v1 v2 using fun n => (st _).1 (a n)
    --> v : ℕ → X;  h✝ : ∀ (n : ℕ), v n ∈ C;  v1 : ∀ (n : ℕ), (s.S (v n)) (v n) = 1
    --> v2 : ∀ (n : ℕ), ev (v n) = w n
    simp only [← v2, h] at b ⊢
    --> b : ∀ (n : ℕ), P.energy (ev (v n)) ≤ P.groundEnergy + 1 / (↑n + 1)
    --> ⊢ Tendsto (fun n => l (j (v n)) ^ 2) atTop (𝓝 (l ψ ^ 2))
    exact t.uni h1 g _ (fun n => by rw [qS, v1]) (fun n => by rw [qK]; linarith [b n, en _ (v1 n)]) l hl
  have gS (f) : P.groundWeight (ev f) = t.S ψ (j f) ^ 2 := by rw [t.sS]; /-> ⊢ P.groundWeight (ev f) = (t.S (j f)) ψ ^ 2 -/ exact gw _ _ (t.bS _) fun g => by rw [iS, qS]
  have gV (f) : P.groundWeight (probe * ev f) = t.V ψ (j f) ^ 2 := by rw [t.sV]; /-> ⊢ P.groundWeight (probe * ev f) = (t.V (j f)) ψ ^ 2 -/ exact gw _ _ (t.bV _) fun g => by rw [iV, qV]
  unfold Particles.sumOverStates
  --> ⊢ bLo / 2 ≤ sSup ((fun φ => P.groundWeight (probe * φ) / (P.energy φ - P.groundEnergy + 0)) '' {φ | P.IsState φ ∧ P.groundWeight φ = 0}) ∧ sSup ((fun φ => P.groundWeight (probe * φ) / (P.energy φ - P.groundEnergy + 0)) '' {φ | P.IsState φ ∧ P.groundWeight φ = 0}) ≤ bHi / 2
  generalize hA : Set.image _ _ = A
  --> A : Set ℝ
  --> hA : (fun φ => P.groundWeight (probe * φ) / (P.energy φ - P.groundEnergy + 0)) '' {φ | P.IsState φ ∧ P.groundWeight φ = 0} = A
  --> ⊢ bLo / 2 ≤ sSup A ∧ sSup A ≤ bHi / 2
  have ub : ∀ a ∈ A, 0 ≤ a ∧ a ≤ bHi / 2 := by
    subst hA; rintro _ ⟨φ, ⟨a, b⟩, rfl⟩
    --> φ : (Fin 5 → Space) → ℝ;  a : P.IsState φ;  b : P.groundWeight φ = 0
    --> ⊢ 0 ≤ (fun φ => P.groundWeight (probe * φ) / (P.energy φ - P.groundEnergy + 0)) φ ∧ (fun φ => P.groundWeight (probe * φ) / (P.energy φ - P.groundEnergy + 0)) φ ≤ bHi / 2
    obtain ⟨f, _, f1, rfl⟩ := (st _).1 a
    --> f : X;  left✝ : f ∈ C;  f1 : (s.S f) f = 1;  a : P.IsState (ev f);  b : P.groundWeight (ev f) = 0
    --> ⊢ 0 ≤ … (ev f) ∧ … (ev f) ≤ bHi / 2
    rw [gS, pow_eq_zero_iff two_ne_zero] at b
    --> b : (t.S ψ) (j f) = 0
    simp only [gV, en f f1, add_sub_cancel_left, add_zero]
    --> ⊢ 0 ≤ (t.V ψ) (j f) ^ 2 / (s.K f) f ∧ (t.V ψ) (j f) ^ 2 / (s.K f) f ≤ bHi / 2
    have k : 0 < s.K f f := by have := g (j f); rw [qS, qK, b] at this; /-> this : (s.S f) f - 0 ^ 2 ≤ 1000 * (s.K f) f -/ linarith
    refine ⟨by positivity, le_trans (le_of_eq ?_) (up ((t.V ψ (j f) / s.K f f) • j f))⟩
    --> ⊢ (t.V ψ) (j f) ^ 2 / (s.K f) f = 2 * ((t.V ψ) (((t.V ψ) (j f) / (s.K f) f) • j f) - (t.V ψ) ψ * (t.S ψ) (((t.V ψ) (j f) / (s.K f) f) • j f)) - (t.K (((t.V ψ) (j f) / (s.K f) f) • j f)) (((t.V ψ) (j f) / (s.K f) f) • j f)
    simp [b, qK]; field_simp; /-> ⊢ (t.V ψ) (j f) ^ 2 = (t.V ψ) (j f) ^ 2 * (2 - 1) -/ ring
  refine ⟨?_, Real.sSup_le (fun a h => (ub a h).2) (by simpa using up 0)⟩
  --> ⊢ bLo / 2 ≤ sSup A
  have key (f) (hf : f ∈ C) (b : t.S ψ (j f) = 0) : 2 * t.V ψ (j f) - s.K f f ≤ sSup A := by
    rcases (s.pS f).eq_or_lt with z | z
    --> z : 0 = (s.S f) f
    · obtain ⟨D, d⟩ := t.bV ψ
      --> D : ℝ;  d : ∀ (f : ℝ × X), (t.V ψ) f ^ 2 ≤ D * (t.S f) f
      have : t.V ψ (j f) = 0 := by simpa [qS, ← z] using d (j f)
      linarith [s.pK f, Real.sSup_nonneg fun a h => (ub a h).1]
    --> z : 0 < (s.S f) f
    obtain ⟨c, f, f0, f1, rfl⟩ := nrmz s.S C hf z
    --> lo : ∀ (f : ℝ × X), f = ∑ l ∈ range nF, c✝ l • t.P l → …;  c : ℝ;  f0 : f ∈ C;  f1 : (s.S f) f = 1
    --> hf : c • f ∈ C;  b : (t.S ψ) (j (c • f)) = 0;  z : 0 < (s.S (c • f)) (c • f)
    --> ⊢ 2 * (t.V ψ) (j (c • f)) - (s.K (c • f)) (c • f) ≤ sSup A
    have c0 : c ≠ 0 := by rintro rfl; /-> c : ℕ → ℝ;  lo : ∀ (f : ℝ × X), f = ∑ l ∈ range nF, c l • t.P l → bLo / 2 ≤ 2 * ((t.V ψ) f - (t.V ψ) ψ * (t.S ψ) f) - (t.K f) f;  hf : 0 • f ∈ C;  b : (t.S ψ) (j (0 • f)) = 0;  z : 0 < (s.S (0 • f)) (0 • f)  ⊢ False -/ simp at z
    simp [c0] at b
    --> b : (t.S ψ) (j f) = 0
    have k : 0 < s.K f f := by have := g (j f); rw [qS, qK, b] at this; linarith
    refine le_csSup_of_le ⟨_, fun a h => (ub a h).2⟩ (b := P.groundWeight (probe * ev f) / (P.energy (ev f) - P.groundEnergy + 0)) (by rw [← hA]; exact ⟨ev f, ⟨(st _).2 ⟨f, f0, f1, rfl⟩, by simp [gS, b]⟩, rfl⟩) ?_
    --> ⊢ … ≤ P.groundWeight (probe * ev f) / (P.energy (ev f) - P.groundEnergy + 0)
    simp only [gV, en f f1, add_sub_cancel_left, add_zero]
    --> ⊢ 2 * (t.V ψ) (j (c • f)) - (s.K (c • f)) (c • f) ≤ (t.V ψ) (j f) ^ 2 / (s.K f) f
    rw [le_div_iff₀ k]; simp; /-> ⊢ (2 * (c * (t.V ψ) (j f)) - c * (c * (s.K f) f)) * (s.K f) f ≤ (t.V ψ) (j f) ^ 2 -/ linarith [sq_nonneg (t.V ψ (j f) - c * s.K f f)]
  replace lo := lo (j (∑ l ∈ range nF, c l • s.P l)) (by simp [hP])
  --> lo : bLo / 2 ≤ 2 * ((t.V ψ) (j (∑ l ∈ range nF, c l • s.P l)) - (t.V ψ) ψ * (t.S ψ) (j (∑ l ∈ range nF, c l • s.P l))) - (t.K (j (∑ l ∈ range nF, c l • s.P l))) (j (∑ l ∈ range nF, c l • s.P l))
  generalize ∑ l ∈ range nF, c l • s.P l = f at lo
  --> f : X;  lo : bLo / 2 ≤ 2 * ((t.V ψ) (j f) - (t.V ψ) ψ * (t.S ψ) (j f)) - (t.K (j f)) (j f)
  obtain ⟨v, v0, v1, v2⟩ := de f
  --> v : ℕ → X;  v0 : ∀ (n : ℕ), v n ∈ C;  v1 : Tendsto (fun n => (s.S (v n - f)) (v n - f)) atTop (𝓝 0)
  --> v2 : Tendsto (fun n => (s.K (v n)) (v n)) atTop (𝓝 ((s.K f) f))
  have co (l : ℝ × X →ₗ[ℝ] ℝ) (hl : ∃ C, ∀ f, l f ^ 2 ≤ C * t.S f f) : Tendsto (fun n => l (j (v n))) atTop (𝓝 (l (j f))) := by
    obtain ⟨D, d⟩ := hl
    --> D : ℝ;  d : ∀ (f : ℝ × X), l f ^ 2 ≤ D * (t.S f) f
    simpa using (sq0 (fun n => d (j (v n - f))) (by simpa only [qS, mul_zero] using v1.const_mul D)).add_const (l (j f))
  have un := t.uni h1 g (fun n => j (u n)) (by simp [qS, u1]) (by simpa only [qK] using u2)
  --> un : ∀ (l : ℝ × X →ₗ[ℝ] ℝ), (∃ C, ∀ (f : ℝ × X), l f ^ 2 ≤ C * (t.S f) f) → Tendsto (fun n => l (j (u n)) ^ 2) atTop (𝓝 (l ψ ^ 2))
  obtain ⟨l, hl⟩ : ∃ l : ℝ × X →ₗ[ℝ] ℝ, ∀ f, l f = t.V ψ f - t.V ψ ψ * t.S ψ f := ⟨t.V ψ - t.V ψ ψ • t.S ψ, fun _ => rfl⟩
  have bl : ∃ C, ∀ f, l f ^ 2 ≤ C * t.S f f := by
    obtain ⟨D, d⟩ := t.bV ψ; obtain ⟨F, e⟩ := t.bS (t.V ψ ψ • ψ)
    --> D : ℝ;  d : ∀ (f : ℝ × X), (t.V ψ) f ^ 2 ≤ D * (t.S f) f;  F : ℝ
    --> e : ∀ (f : ℝ × X), (t.S ((t.V ψ) ψ • ψ)) f ^ 2 ≤ F * (t.S f) f
    exact ⟨2 * D + 2 * F, fun f => by have := e f; simp at this; rw [hl]; linarith [d f, sq_nonneg (t.V ψ f + t.V ψ ψ * t.S ψ f)]⟩
  have s1 := un _ (t.bS ψ); rw [h1, one_pow] at s1
  --> s1 : Tendsto (fun n => (t.S ψ) (j (u n)) ^ 2) atTop (𝓝 1)
  have s2 := un l bl; rw [hl ψ, h1, mul_one, sub_self] at s2
  --> s2 : Tendsto (fun n => l (j (u n)) ^ 2) atTop (𝓝 (0 ^ 2))
  obtain ⟨r, hr⟩ : ∃ r : ℕ → ℝ, ∀ n, r n = t.S ψ (j (v n)) / t.S ψ (j (u n)) := ⟨_, fun _ => rfl⟩
  have r2 : Tendsto (fun n => r n ^ 2) atTop (𝓝 _) := (((co _ (t.bS ψ)).pow 2).div s1 one_ne_zero).congr fun n => by simp [hr, div_pow]
  --> r2 : Tendsto (fun n => r n ^ 2) atTop (𝓝 ((t.S ψ) (j f) ^ 2 / 1))
  have r3 := r2.mul (squeeze_zero (fun n => s.pK _) u2 tendsto_one_div_add_atTop_nhds_zero_nat)
  --> r3 : Tendsto (fun x => r x ^ 2 * (s.K (u x)) (u x)) atTop (𝓝 ((t.S ψ) (j f) ^ 2 / 1 * 0))
  have r4 : Tendsto (fun n => r n * l (j (u n))) atTop (𝓝 0) := sq0 (fun n => (mul_pow _ _ 2).le) (by simpa using r2.mul s2)
  have r5 : Tendsto (fun n => s.K (v n) (r n • u n)) atTop (𝓝 0) := sq0 (fun n => bcs _ s.sK s.pK _ _) (by simpa [sq, mul_assoc] using v2.mul r3)
  refine lo.trans (le_trans (by simp [hl, qK]) (le_of_tendsto ((((((co l bl).sub r4).const_mul 2).sub v2).add (r5.const_mul 2)).sub r3) ?_))
  --> ⊢ ∀ᶠ (c : ℕ) in atTop, 2 * (l (j (v c)) - r c * l (j (u c))) - (s.K (v c)) (v c) + 2 * (s.K (v c)) (r c • u c) - r c ^ 2 * (s.K (u c)) (u c) ≤ sSup A
  filter_upwards [s1.eventually_ne one_ne_zero] with n hn
  --> n : ℕ;  hn : (t.S ψ) (j (u n)) ^ 2 ≠ 0
  --> ⊢ 2 * (l (j (v n)) - r n * l (j (u n))) - (s.K (v n)) (v n) + 2 * (s.K (v n)) (r n • u n) - r n ^ 2 * (s.K (u n)) (u n) ≤ sSup A
  have b : t.S ψ (j (v n - r n • u n)) = 0 := by simp at hn; /-> hn : ¬(t.S ψ) (j (u n)) = 0 -/ simp [hr, hn]
  have k := key _ (C.sub_mem (v0 n) (C.smul_mem (r n) (u0 n))) b
  --> k : 2 * (t.V ψ) (j (v n - r n • u n)) - (s.K (v n - r n • u n)) (v n - r n • u n) ≤ sSup A
  have m := hl (j (v n - r n • u n)); rw [b] at m
  --> m : l (j (v n - r n • u n)) = (t.V ψ) (j (v n - r n • u n)) - (t.V ψ) ψ * 0
  simp [s.sK (u n) (v n)] at k m ⊢; /-> k : 2 * ((t.V ψ) (j (v n)) - r n * (t.V ψ) (j (u n))) ≤ sSup A + ((s.K (v n)) (v n) - r n * (s.K (v n)) (u n) - r n * ((s.K (v n)) (u n) - r n * (s.K (u n)) (u n)));  m : l (j (v n)) - r n * l (j (u n)) = (t.V ψ) (j (v n)) - r n * (t.V ψ) (j (u n))  ⊢ … + 2 * (r n * (s.K (v n)) (u n)) ≤ sSup A + r n ^ 2 * (s.K (u n)) (u n) -/ linarith
lemma final (hF : Facts) (S V H : X →ₗ[ℝ] X →ₗ[ℝ] ℝ) (a : ℕ → X →ₗ[ℝ] ℝ) (Φ : ℕ → X)
    (sS : ∀ f g, S f g = S g f) (sV : ∀ f g, V f g = V g f) (sH : ∀ f g, H f g = H g f)
    (low : ∀ i < 4, ∀ f, 12 * bq nA (MM i) (a · f) (a · f) ≤ H f f + (lp i - lm i) * V f f - En i * S f f)
    (bes : ∀ f, 12 * 0.9999 * bq nA kd (a · f) (a · f) ≤ S f f) (V0 : ∀ f, 0 ≤ V f f) (V5 : ∀ f, V f f ≤ 5 * S f f)
    (hS : ∀ l m, S (Φ l) (Φ m) = PM 0 l m) (hV : ∀ l m, V (Φ l) (Φ m) = PM 1 l m) (hH : ∀ l m, H (Φ l) (Φ m) = PM 2 l m) (ha : ∀ k l, a k (Φ l) = Pa l k)
    (ab : ∀ k, ∃ C, ∀ f, a k f ^ 2 ≤ C * S f f) (C : Submodule ℝ X) (P : Particles 5) (ev : X → (Fin 5 → Space) → ℝ) (c : ℝ)
    (st : ∀ ψ, P.IsState ψ ↔ ∃ f ∈ C, S f f = 1 ∧ ev f = ψ) (en : ∀ f, P.energy (ev f) = H f f + c * S f f)
    (iS : ∀ f g, ∫ x, ev f x * ev g x = S f g) (iV : ∀ f g, ∫ x, (probe * ev f) x * ev g x = V f g)
    (de : ∀ f, ∃ v : ℕ → X, (∀ n, v n ∈ C) ∧ Tendsto (fun n => S (v n - f) (v n - f)) atTop (𝓝 0) ∧ Tendsto (fun n => H (v n) (v n)) atTop (𝓝 (H f f)) ∧ Tendsto (fun n => S (v n) (v n)) atTop (𝓝 (S f f))) :
    bLo / 2 ≤ P.sumOverStates probe 0 ∧ P.sumOverStates probe 0 ≤ bHi / 2 := by
  obtain ⟨-, -, -, p0, p1, p2, -⟩ := fact% hF 14
  --> p0 : 0 < PM 0 0 0;  p1 : PM 2 0 0 ≤ Eg nE * PM 0 0 0;  p2 : Eg 0 ≤ En 1
  have l0 (f) : Eg 0 * S f f ≤ H f f := by
    have x := low 1 (by omega) f
    --> x : (12 * bq nA (MM 1) (fun x => (a x) f) fun x => (a x) f) ≤ (H f) f + (Numerics.lp 1 - lm 1) * (V f) f - En 1 * (S f) f
    have y := psd_bq (fact% hF 15).1 (a · f)
    --> y : 0 ≤ bq nA (fun k l => MM 1 k l + (En 1 - Eg 0) * 0.9999 * kd k l) (fun x => (a x) f) fun x => (a x) f
    rw [bq_add, bq_mul] at y
    --> y : 0 ≤ (bq nA (MM 1) (fun x => (a x) f) fun x => (a x) f) + (En 1 - Eg 0) * 0.9999 * bq nA kd (fun x => (a x) f) fun x => (a x) f
    have z : lp 1 - lm 1 = 0 := (fact% hF 16).2
    rw [z] at x; /-> x : (12 * bq nA (MM 1) (fun x => (a x) f) fun x => (a x) f) ≤ (H f) f + 0 * (V f) f - En 1 * (S f) f -/ linarith [mul_le_mul_of_nonneg_left (bes f) (sub_nonneg.2 p2)]
  have lb : ∀ e ∈ P.energy '' {ψ | P.IsState ψ}, Eg 0 + c ≤ e := by
    rintro _ ⟨ψ, h, rfl⟩; obtain ⟨f, _, f1, rfl⟩ := (st _).1 h
    --> f : X;  left✝ : f ∈ C;  f1 : (S f) f = 1;  h : ev f ∈ {ψ | P.IsState ψ}  ⊢ Eg 0 + c ≤ P.energy (ev f)
    simpa [en, f1] using l0 f
  have ne : (P.energy '' {ψ | P.IsState ψ}).Nonempty := by
    obtain ⟨v, v0, -, -, v1⟩ := de (Φ 0)
    --> v : ℕ → X;  v0 : ∀ (n : ℕ), v n ∈ C
    --> v1 : Tendsto (fun n => (S (v n)) (v n)) atTop (𝓝 ((S (Φ 0)) (Φ 0)))
    obtain ⟨n, hn⟩ := (v1.eventually (lt_mem_nhds (hS 0 0 ▸ p0))).exists
    --> n : ℕ;  hn : 0 < (S (v n)) (v n)
    obtain ⟨_, g, g0, g1, -⟩ := nrmz S C (v0 n) hn
    --> g : X;  g0 : g ∈ C;  g1 : (S g) g = 1
    exact ⟨_, _, (st _).2 ⟨g, g0, g1, rfl⟩, rfl⟩
  have l1 (f) : (P.groundEnergy - c) * S f f ≤ H f f := by
    obtain ⟨v, v0, -, v2, v1⟩ := de f
    --> v : ℕ → X;  v0 : ∀ (n : ℕ), v n ∈ C;  v2 : Tendsto (fun n => (H (v n)) (v n)) atTop (𝓝 ((H f) f))
    --> v1 : Tendsto (fun n => (S (v n)) (v n)) atTop (𝓝 ((S f) f))
    refine le_of_tendsto_of_tendsto' (v1.const_mul _) v2 fun n => ?_
    --> n : ℕ  ⊢ (P.groundEnergy - c) * (S (v n)) (v n) ≤ (H (v n)) (v n)
    rcases (show 0 ≤ S (v n) (v n) by linarith [V0 (v n), V5 (v n)]).eq_or_lt with z | z
    --> z : 0 = (S (v n)) (v n)
    · simpa [← z] using l0 (v n)
    --> z : 0 < (S (v n)) (v n)
    obtain ⟨r, g, g0, g1, e⟩ := nrmz S C (v0 n) z
    --> r : ℝ;  g : X;  g0 : g ∈ C;  g1 : (S g) g = 1;  e : v n = r • g
    have : P.groundEnergy ≤ _ := csInf_le ⟨_, lb⟩ ⟨_, (st _).2 ⟨g, g0, g1, rfl⟩, rfl⟩
    --> this : P.groundEnergy ≤ P.energy (ev g)
    rw [en, g1] at this; simp [e, g1]; /-> this : P.groundEnergy ≤ (H g) g + c * 1  ⊢ (P.groundEnergy - c) * (r * r) ≤ r * (r * (H g) g) -/ nlinarith [sq_nonneg r]
  let s : Sys X (P.groundEnergy - c) := ⟨S, V, H - (P.groundEnergy - c) • S, a, Φ, sS, sV, fun f g => by simp [sS f g, sH f g], fun i hi f => by
    --> i : ℕ;  hi : i < 7;  f : X
    --> ⊢ (bq nA (fM i) (fun x => (a x) f) fun x => (a x) f) ≤ fh i * ((H - (P.groundEnergy - c) • S) f) f + fb i * (V f) f + fs i (P.groundEnergy - c) * (S f) f
    by_cases h : i < 4
    --> h : i < 4
    · rw [fM_lt h]; simp [fh, fb, fs, h]; /-> ⊢ (12 * bq nA (MM i) (fun x => (a x) f) fun x => (a x) f) ≤ (H f) f - (P.groundEnergy - c) * (S f) f + (Numerics.lp i - lm i) * (V f) f + (P.groundEnergy - c - En i) * (S f) f -/ linarith [low i h f]
    --> h : ¬i < 4
    obtain rfl | rfl | rfl : i = 4 ∨ i = 5 ∨ i = 6 := by omega
    --> ⊢ (bq nA (fM 4) (fun x => (a x) f) fun x => (a x) f) ≤ fh 4 * … + fb 4 * (V f) f + fs 4 (P.groundEnergy - c) * (S f) f
    · rw [fM_4]; /-> ⊢ (12 * 0.9999 * bq nA kd (fun x => (a x) f) fun x => (a x) f) ≤ … -/ simpa [fh, fb, fs] using bes f
    --> ⊢ (bq nA (fM 5) (fun x => (a x) f) fun x => (a x) f) ≤ fh 5 * … + fb 5 * (V f) f + fs 5 (P.groundEnergy - c) * (S f) f
    · simpa [bq, fM, fh, fb, fs] using V0 f
    --> ⊢ (bq nA (fM 6) (fun x => (a x) f) fun x => (a x) f) ≤ fh 6 * … + fb 6 * (V f) f + fs 6 (P.groundEnergy - c) * (S f) f
    · simpa [bq, fM, fh, fb, fs] using l1 f, V5, hS, hV, by simp [hS, hH], ha⟩
  refine s.fin hF (le_sub_iff_add_le.2 (le_csInf ne lb)) (le_of_mul_le_mul_right (by have := l1 (Φ 0); rw [hS, hH] at this; linarith) p0) ab C P ev st (fun f (h : S f f = 1) => by simp [s, en, h]; ring) iS iV (fun f => ?_) fun n => ?_
  --> f : X
  --> ⊢ ∃ v, (∀ (n : ℕ), v n ∈ C) ∧ Tendsto (fun n => (s.S (v n - f)) (v n - f)) atTop (𝓝 0) ∧ Tendsto (fun n => (s.K (v n)) (v n)) atTop (𝓝 ((s.K f) f))
  · obtain ⟨v, v0, v1, v2, v3⟩ := de f
    --> v : ℕ → X;  v0 : ∀ (n : ℕ), v n ∈ C;  v1 : Tendsto (fun n => (S (v n - f)) (v n - f)) atTop (𝓝 0)
    --> v2 : Tendsto (fun n => (H (v n)) (v n)) atTop (𝓝 ((H f) f))
    --> v3 : Tendsto (fun n => (S (v n)) (v n)) atTop (𝓝 ((S f) f))
    exact ⟨v, v0, v1, v2.sub (v3.const_mul _)⟩
  --> n : ℕ  ⊢ ∃ f ∈ C, (s.S f) f = 1 ∧ (s.K f) f ≤ 1 / (↑n + 1)
  · obtain ⟨_, ⟨ψ, h, rfl⟩, k⟩ := exists_lt_of_csInf_lt ne (show P.groundEnergy < P.groundEnergy + 1 / (n + 1) from lt_add_of_pos_right _ (by positivity))
    --> ψ : (Fin 5 → Space) → ℝ;  h : ψ ∈ {ψ | P.IsState ψ};  k : P.energy ψ < P.groundEnergy + 1 / (↑n + 1)
    obtain ⟨f, f0, f1, rfl⟩ := (st _).1 h
    --> f : X;  f0 : f ∈ C;  f1 : (S f) f = 1;  h : ev f ∈ {ψ | P.IsState ψ}
    --> k : P.energy (ev f) < P.groundEnergy + 1 / (↑n + 1)
    refine ⟨f, f0, f1, ?_⟩
    --> ⊢ (s.K f) f ≤ 1 / (↑n + 1)
    simp [s, en, f1] at k ⊢; /-> k : (H f) f + c < P.groundEnergy + (↑n + 1)⁻¹  ⊢ (H f) f ≤ (↑n + 1)⁻¹ + (P.groundEnergy - c) -/ linarith
end

end FileF2

section FileB
section
variable {E : Type} [NormedAddCommGroup E] [NormedSpace ℝ E] {f g w u : E → ℝ}
def Dec (f : E → ℝ) : Prop := Continuous f ∧ ∀ n : ℕ, ∃ C, ∀ x, (1 + ‖x‖) ^ n * |f x| ≤ C
def Tmp (w : E → ℝ) : Prop := ∀ f, Dec f → Dec fun x => w x * f x
lemma Dec.of_eq (h : Dec f) (e : ∀ x, g x = f x) : Dec g := by rwa [funext e]
lemma Dec.mono (h : Dec f) (c : Continuous g) (K : ℝ) (l : ∀ x, |g x| ≤ K * |f x|) : Dec g := ⟨c, fun n => by
  --> ⊢ ∃ C, ∀ (x : E), (1 + ‖x‖) ^ n * |g x| ≤ C
  obtain ⟨C, h⟩ := h.2 n
  --> C : ℝ;  h : ∀ (x : E), (1 + ‖x‖) ^ n * |f x| ≤ C
  refine ⟨|K| * C, fun x => ?_⟩
  --> x : E  ⊢ (1 + ‖x‖) ^ n * |g x| ≤ |K| * C
  grw [← h x, l x, mul_left_comm, ← le_abs_self K]⟩
lemma Dec.zero : Dec fun _ : E => 0 := ⟨continuous_const, fun n => ⟨0, by simp⟩⟩
lemma Dec.add (h : Dec f) (k : Dec g) : Dec fun x => f x + g x := …  -- left out, as it's much like another proof
lemma Dec.abs (h : Dec f) : Dec fun x => |f x| := h.mono h.1.abs 1 (by simp)
lemma Dec.bdd (h : Dec f) : ∃ C, ∀ x, |f x| ≤ C := by simpa using h.2 0
lemma Tmp.bdd (c : Continuous w) (K : ℝ) (l : ∀ x, |w x| ≤ K) : Tmp w := fun f h => h.mono (c.mul h.1) K fun x => by grw [abs_mul, l x]
lemma Tmp.const (c : ℝ) : Tmp fun _ : E => c := .bdd continuous_const _ fun _ => le_rfl
lemma Dec.tmp (h : Dec f) : Tmp f := h.bdd.elim (Tmp.bdd h.1)
lemma Dec.mul (h : Dec f) (k : Dec g) : Dec fun x => f x * g x := h.tmp _ k
lemma Dec.cmul (h : Dec f) (c : ℝ) : Dec fun x => c * f x := Tmp.const c _ h
lemma Dec.sum {ι} (s : Finset ι) {f : ι → E → ℝ} (h : ∀ i, Dec (f i)) : Dec fun x => ∑ i ∈ s, f i x := …  -- left out, as it's much like another proof
lemma Tmp.add (h : Tmp w) (k : Tmp u) : Tmp fun x => w x + u x := fun f d => ((h f d).add (k f d)).of_eq fun x => by ring
lemma Tmp.mul (h : Tmp w) (k : Tmp u) : Tmp fun x => w x * u x := fun f d => (h _ (k f d)).of_eq fun x => by ring
lemma Tmp.pow (h : Tmp w) (n : ℕ) : Tmp fun x => w x ^ n := by
  induction n with
  --> ⊢ Tmp fun x => w x ^ 0
  | zero => simpa using Tmp.const 1
  --> ih : Tmp fun x => w x ^ n  ⊢ Tmp fun x => w x ^ (n + 1)
  | succ n ih => exact ih.mul h
lemma Tmp.lip {K} (h : LipschitzWith K w) : Tmp w := fun f d => ⟨h.continuous.mul d.1, fun n => by
  --> ⊢ ∃ C, ∀ (x : E), (1 + ‖x‖) ^ n * |(fun x => w x * f x) x| ≤ C
  obtain ⟨C, k⟩ := d.2 (n + 1)
  --> C : ℝ;  k : ∀ (x : E), (1 + ‖x‖) ^ (n + 1) * |f x| ≤ C
  refine ⟨(|w 0| + K) * C, fun x => ?_⟩
  --> x : E  ⊢ (1 + ‖x‖) ^ n * |(fun x => w x * f x) x| ≤ (|w 0| + ↑K) * C
  have : |w x| ≤ (|w 0| + K) * (1 + ‖x‖) := by
    have := h.dist_le_mul x 0; simp [Real.dist_eq] at this
    --> this : |w x - w 0| ≤ ↑K * ‖x‖
    nlinarith [abs_sub_abs_le_abs_sub (w x) (w 0), K.coe_nonneg, mul_nonneg (abs_nonneg (w 0)) (norm_nonneg x)]
  grw [← k x, abs_mul, this]; apply le_of_eq; /-> ⊢ (1 + ‖x‖) ^ n * ((|w 0| + ↑K) * (1 + ‖x‖) * |f x|) = (|w 0| + ↑K) * ((1 + ‖x‖) ^ (n + 1) * |f x|) -/ ring⟩
lemma Tmp.norm (c : E) : Tmp fun x => ‖x - c‖ := by simpa only [dist_eq_norm] using Tmp.lip (LipschitzWith.dist_left c)
lemma Dec.cs (c : Continuous f) (h : HasCompactSupport f) : Dec f := …  -- left out, as it's much like another proof
lemma Dec.exp : Dec fun x : E => Real.exp (-‖x‖) := ⟨by fun_prop, fun n => ⟨n.factorial * Real.exp 1, fun x => by
  --> ⊢ (1 + ‖x‖) ^ n * |(fun x => Real.exp (-‖x‖)) x| ≤ ↑n.factorial * Real.exp 1
  have := Real.pow_div_factorial_le_exp (1 + ‖x‖) (by positivity) n
  --> this : (1 + ‖x‖) ^ n / ↑n.factorial ≤ Real.exp (1 + ‖x‖)
  rw [div_le_iff₀' (by positivity)] at this
  --> this : (1 + ‖x‖) ^ n ≤ ↑n.factorial * Real.exp (1 + ‖x‖)
  grw [this, Real.abs_exp, mul_assoc, ← Real.exp_add]; /-> ⊢ ↑n.factorial * Real.exp (1 + ‖x‖ + -‖x‖) ≤ ↑n.factorial * Real.exp 1 -/ simp⟩⟩
def D (v : E) (f : E → ℝ) (x : E) : ℝ := fderiv ℝ f x v
abbrev Sm (f : E → ℝ) : Prop := ContDiff ℝ (⊤ : ℕ∞) f
lemma Sm.d (h : Sm f) (x) : DifferentiableAt ℝ f x := ContDiff.differentiable h (by simp) x
lemma Sm.cD (h : Sm f) (v) : Continuous (D v f) := (ContDiff.continuous_fderiv h (by simp)).clm_apply continuous_const
lemma D_add (h : Sm f) (k : Sm g) (v x) : D v (f + g) x = D v f x + D v g x := by simp [D, fderiv_add (h.d x) (k.d x)]
lemma D_smul (h : Sm f) (c : ℝ) (v x) : D v (c • f) x = c * D v f x := by simp [D, fderiv_const_smul (h.d x)]
lemma D_mul (h : Sm f) (k : Sm g) (v x) : D v (fun x => f x * g x) x = f x * D v g x + D v f x * g x := by simp [D, fderiv_fun_mul (h.d x) (k.d x), mul_comm]
variable (E) in
def Ni : Submodule ℝ (E → ℝ) where
  carrier := {f | Sm f ∧ Dec f ∧ ∀ v, Dec (D v f)}
  zero_mem' := ⟨contDiff_const, .zero, fun v => Dec.zero.of_eq (by simp [D])⟩
  add_mem' h k := ⟨ContDiff.add h.1 k.1, h.2.1.add k.2.1, fun v => ((h.2.2 v).add (k.2.2 v)).of_eq (D_add h.1 k.1 v)⟩
  smul_mem' c _ h := ⟨ContDiff.const_smul c h.1, h.2.1.cmul c, fun v => ((h.2.2 v).cmul c).of_eq (D_smul h.1 c v)⟩
lemma sm (f : Ni E) : Sm f.1 := f.2.1
lemma dec (f : Ni E) : Dec f.1 := f.2.2.1
lemma decD (f : Ni E) (v) : Dec (D v f.1) := f.2.2.2 v
lemma Ni_cs (h : Sm f) (k : HasCompactSupport f) : f ∈ Ni E := ⟨h, .cs (ContDiff.continuous h) k, fun v => .cs (h.cD v) (k.fderiv_apply ℝ v)⟩
lemma Ni_mul (h : Sm w) (k : Tmp w) (l : ∀ v, Tmp (D v w)) (m : f ∈ Ni E) : (fun x => w x * f x) ∈ Ni E :=
  ⟨ContDiff.mul h m.1, k _ m.2.1, fun v => ((k _ (m.2.2 v)).add (l v _ m.2.1)).of_eq (D_mul h m.1 v)⟩
variable [FiniteDimensional ℝ E] [MeasureSpace E] [BorelSpace E] [(volume : Measure E).IsAddHaarMeasure]
lemma int_rho {n : ℕ} (h : Module.finrank ℝ E < n) : Integrable fun x : E => ((1 + ‖x‖) ^ n)⁻¹ :=
  (integrable_one_add_norm (r := n) (by exact_mod_cast h)).congr (.of_forall fun x => by simp)
lemma Dec.int (h : Dec f) : Integrable f := by
  obtain ⟨C, k⟩ := h.2 (Module.finrank ℝ E + 1)
  --> C : ℝ;  k : ∀ (x : E), (1 + ‖x‖) ^ (Module.finrank ℝ E + 1) * |f x| ≤ C
  refine ((int_rho (Nat.lt_succ_self _)).const_mul C).mono' h.1.aestronglyMeasurable (.of_forall fun x => ?_)
  --> x : E  ⊢ ‖f x‖ ≤ C * ((1 + ‖x‖) ^ (Module.finrank ℝ E).succ)⁻¹
  rw [le_mul_inv_iff₀' (by positivity)]; /-> ⊢ (1 + ‖x‖) ^ (Module.finrank ℝ E).succ * ‖f x‖ ≤ C -/ exact k x
def Wt (w : E → ℝ) : Prop := ∀ f, Dec f → Integrable fun x => w x * f x
lemma Tmp.wt (h : Tmp w) : Wt w := fun f d => (h f d).int
lemma Wt.add (h : Wt w) (k : Wt u) : Wt fun x => w x + u x := fun f d => by simp only [add_mul]; /-> ⊢ Integrable (fun x => w x * f x + u x * f x) volume -/ exact (h f d).add (k f d)
lemma Wt.mul (h : Wt w) (k : Tmp u) : Wt fun x => w x * u x := fun f d => by simp only [mul_assoc]; /-> ⊢ Integrable (fun x => w x * (u x * f x)) volume -/ exact h _ (k f d)
lemma icg {α} [MeasurableSpace α] {μ : Measure α} {f g : α → ℝ} (h : ∀ x, f x = g x) : ∫ x, f x ∂μ = ∫ x, g x ∂μ := by simp only [h]
lemma _root_.MeasureTheory.Integrable.ofe {α} [MeasurableSpace α] {μ : Measure α} {f g : α → ℝ} (i : Integrable f μ) (h : ∀ x, g x = f x) : Integrable g μ := by rwa [funext h]
def mkB {X} [AddCommGroup X] [Module ℝ X] (B : X → X → ℝ) (s : ∀ f g, B f g = B g f) (a : ∀ f g h, B (f + g) h = B f h + B g h) (m : ∀ (c : ℝ) f g, B (c • f) g = c * B f g) : X →ₗ[ℝ] X →ₗ[ℝ] ℝ :=
  LinearMap.mk₂ ℝ B a m (fun f g h => by simp only [s f, a]) (fun c f g => by simp [s f, m])
def WF (h : Wt w) : Ni E →ₗ[ℝ] Ni E →ₗ[ℝ] ℝ := mkB (fun f g => ∫ x, w x * (f.1 x * g.1 x)) (fun f g => icg fun x => by ring)
  (fun f g k => by rw [← integral_add (h _ ((dec f).mul (dec k))) (h _ ((dec g).mul (dec k)))]; /-> ⊢ ∫ (x : E), w x * (↑(f + g) x * ↑k x) = ∫ (a : E), w a * (↑f a * ↑k a) + w a * (↑g a * ↑k a) -/ exact icg fun x => by simp; /-> x : E  ⊢ w x * ((↑f x + ↑g x) * ↑k x) = w x * (↑f x * ↑k x) + w x * (↑g x * ↑k x) -/ ring)
  (fun c f g => by rw [← integral_const_mul]; /-> ⊢ ∫ (x : E), w x * (↑(c • f) x * ↑g x) = ∫ (a : E), c * (w a * (↑f a * ↑g a)) -/ exact icg fun x => by simp; /-> x : E  ⊢ w x * (c * ↑f x * ↑g x) = c * (w x * (↑f x * ↑g x)) -/ ring)
def DF (v : E) : Ni E →ₗ[ℝ] Ni E →ₗ[ℝ] ℝ := mkB (fun f g => ∫ x, D v f.1 x * D v g.1 x) (fun f g => icg fun x => by ring)
  (fun f g k => by rw [← integral_add ((decD f v).mul (decD k v)).int ((decD g v).mul (decD k v)).int]; /-> ⊢ ∫ (x : E), D v (↑(f + g)) x * D v (↑k) x = ∫ (a : E), D v (↑f) a * D v (↑k) a + D v (↑g) a * D v (↑k) a -/ exact icg fun x => by simp [D_add (sm f) (sm g)]; /-> x : E  ⊢ (D v (↑f) x + D v (↑g) x) * D v (↑k) x = D v (↑f) x * D v (↑k) x + D v (↑g) x * D v (↑k) x -/ ring)
  (fun c f g => by rw [← integral_const_mul]; /-> ⊢ ∫ (x : E), D v (↑(c • f)) x * D v (↑g) x = ∫ (a : E), c * (D v (↑f) a * D v (↑g) a) -/ exact icg fun x => by simp [D_smul (sm f)]; /-> x : E  ⊢ c * D v (↑f) x * D v (↑g) x = c * (D v (↑f) x * D v (↑g) x) -/ ring)
def SF : Ni E →ₗ[ℝ] Ni E →ₗ[ℝ] ℝ := WF (Tmp.const 1).wt
lemma WF_ap (h : Wt w) (f g : Ni E) : WF h f g = ∫ x, w x * (f.1 x * g.1 x) := rfl
lemma DF_ap (v) (f g : Ni E) : DF v f g = ∫ x, D v f.1 x * D v g.1 x := rfl
lemma SF_ap (f g : Ni E) : SF f g = ∫ x, f.1 x * g.1 x := by simp [SF, WF_ap]
lemma WF_s (h : Wt w) (f g : Ni E) : WF h f g = WF h g f := icg fun x => by ring
lemma DF_s (v) (f g : Ni E) : DF v f g = DF v g f := icg fun x => by ring
lemma SF_s (f g : Ni E) : SF f g = SF g f := WF_s _ f g
lemma WF_p (h : Wt w) (p : ∀ x, 0 ≤ w x) (f : Ni E) : 0 ≤ WF h f f := integral_nonneg fun x => mul_nonneg (p x) (mul_self_nonneg _)
lemma DF_p (v) (f : Ni E) : 0 ≤ DF v f f := integral_nonneg fun x => mul_self_nonneg _
lemma SF_p (f : Ni E) : 0 ≤ SF f f := WF_p _ (by simp) f
lemma ibp (f g : Ni E) (v) : ∫ x, f.1 x * D v g.1 x = -∫ x, D v f.1 x * g.1 x :=
  integral_mul_fderiv_eq_neg_fderiv_mul_of_integrable ((decD f v).mul (dec g)).int ((dec f).mul (decD g v)).int ((dec f).mul (dec g)).int (fun x _ => (sm f).d x) (fun x _ => (sm g).d x)
end
lemma cou_split : ∃ K : Space → ℝ, Integrable K ∧ (∀ x, 0 ≤ K x) ∧ ∀ x, ‖x‖⁻¹ ≤ 1 + K x := by
  refine ⟨fun x => (Set.Iic 1).indicator (·⁻¹) ‖x‖, ?_, fun x => ?_, fun x => ?_⟩
  --> ⊢ Integrable (fun x => (Set.Iic 1).indicator (fun x => x⁻¹) ‖x‖) volume
  · rw [integrable_fun_norm_addHaar]
    --> ⊢ IntegrableOn (fun y => y ^ (Module.finrank ℝ Space - 1) • (Set.Iic 1).indicator (fun x => x⁻¹) y) (Set.Ioi 0) volume
    have : IntegrableOn ((Set.Icc (0:ℝ) 1).indicator id) (Set.Ioi 0) := ((integrable_indicator_iff measurableSet_Icc).2 continuous_id.integrableOn_Icc).integrableOn
    refine this.congr_fun (fun x (h : 0 < x) => ?_) measurableSet_Ioi
    --> x : ℝ;  h : 0 < x
    --> ⊢ (Set.Icc 0 1).indicator id x = x ^ (Module.finrank ℝ Space - 1) • (Set.Iic 1).indicator (fun x => x⁻¹) x
    simp [Set.indicator, h.le, sq]
  --> x : Space  ⊢ 0 ≤ (fun x => (Set.Iic 1).indicator (fun x => x⁻¹) ‖x‖) x
  · simp only [Set.indicator]; /-> ⊢ 0 ≤ if ‖x‖ ∈ Set.Iic 1 then ‖x‖⁻¹ else 0 -/ split_ifs <;> positivity
  --> x : Space  ⊢ ‖x‖⁻¹ ≤ 1 + (fun x => (Set.Iic 1).indicator (fun x => x⁻¹) ‖x‖) x
  · simp only [Set.indicator]; split_ifs with h
    --> h : ‖x‖ ∈ Set.Iic 1  ⊢ ‖x‖⁻¹ ≤ 1 + ‖x‖⁻¹
    · simp
    --> h : ‖x‖ ∉ Set.Iic 1  ⊢ ‖x‖⁻¹ ≤ 1 + 0
    · simpa using inv_le_one_of_one_le₀ (not_le.1 h).le
lemma wtU (c : Space) : Wt fun x => ‖x - c‖⁻¹ := fun f d => by
  obtain ⟨K, i, p, l⟩ := cou_split; obtain ⟨C, b⟩ := d.bdd; have := d.1
  refine (d.abs.int.add ((i.comp_sub_right c).mul_const C)).mono' (Measurable.aestronglyMeasurable (by fun_prop)) (.of_forall fun x => ?_)
  have := p (x - c)
  simp; grw [l, ← b x]; linarith
abbrev X1 := Ni Space
def ee (k : Fin 3) : Space := EuclideanSpace.single k 1
def T1 : X1 →ₗ[ℝ] X1 →ₗ[ℝ] ℝ := (1 / 2 : ℝ) • ∑ k, DF (ee k)
lemma T1_ap (f g) : T1 f g = 1 / 2 * ∑ k, DF (ee k) f g := by simp [T1]
lemma T1_s (f g) : T1 f g = T1 g f := by simp only [T1_ap, DF_s _ f]
lemma T1_p (f) : 0 ≤ T1 f f := by rw [T1_ap]; /-> ⊢ 0 ≤ 1 / 2 * ∑ k, ((DF (ee k)) f) f -/ exact mul_nonneg (by norm_num) (sum_nonneg fun _ _ => DF_p _ _)
lemma nsq (x : Space) : ‖x‖ ^ 2 = x 0 ^ 2 + x 1 ^ 2 + x 2 ^ 2 := by simp [EuclideanSpace.norm_sq_eq, Fin.sum_univ_three]
lemma Tmp.co (k : Fin 3) (c : ℝ) : Tmp fun x : Space => x k - c := (Tmp.lip (EuclideanSpace.proj k : Space →L[ℝ] ℝ).lipschitz).add (.const (-c))

end FileB

section FileG
lemma boz_eq (x : ℝ) : boz x = boys 0 x := by
  unfold boz; split_ifs with h; swap; /-> h : ¬12345e-14 < x  ⊢ boys 0 x = boys 0 x -/ rfl
  --> h : 12345e-14 < x  ⊢ boy √x = boys 0 x
  have p : 0 < x := by linarith
  have q := Real.sqrt_pos.2 p
  --> q : 0 < √x
  have := intervalIntegral.integral_comp_mul_left (a := 0) (b := 1) (fun t => Real.exp (-t ^ 2)) q.ne'
  --> this : ∫ (x_1 : ℝ) in 0..1, Real.exp (-(√x * x_1) ^ 2) = (√x)⁻¹ • ∫ (x : ℝ) in √x * 0..√x * 1, Real.exp (-x ^ 2)
  simp only [mul_pow, Real.sq_sqrt p.le, mul_zero, mul_one, smul_eq_mul] at this
  --> this : ∫ (x_1 : ℝ) in 0..1, Real.exp (-(x * x_1 ^ 2)) = (√x)⁻¹ * ∫ (x : ℝ) in 0..√x, Real.exp (-x ^ 2)
  simp only [boys, boy, sqp, erf, mul_zero, pow_zero, one_mul, neg_mul, this]; field_simp
section
open Real
def NN (s d : ℝ) : ℝ := exp (-(d / s)) / √(π * s) ^ 3
lemma NN_p (s d) : 0 ≤ NN s d := by unfold NN; positivity
variable {s t : ℝ}
lemma sq3 (h : 0 ≤ s) : √s ^ 3 = s * √s := by rw [pow_succ, sq_sqrt h]
lemma NN_mul {s' t' d e d' e' : ℝ} (hs : 0 < s) (hs' : 0 < s') (h : s * t = s' * t') (k : d / s + e / t = d' / s' + e' / t') : NN s d * NN t e = NN s' d' * NN t' e' := by
  simp only [NN, div_mul_div_comm, ← exp_add, ← mul_pow, ← neg_add, k]
  --> ⊢ rexp (-(d' / s' + e' / t')) / (√(π * s) * √(π * t)) ^ 3 = rexp (-(d' / s' + e' / t')) / (√(π * s') * √(π * t')) ^ 3
  rw [← sqrt_mul (by positivity), ← sqrt_mul (by positivity)]; congr 3; /-> ⊢ π * s * (π * t) = π * s' * (π * t') -/ linear_combination π ^ 2 * h
lemma D_NN (s) (c v x : Space) : D v (fun x => NN s (‖x - c‖ ^ 2)) x = -2 / s * (inner ℝ (x - c) v * NN s (‖x - c‖ ^ 2)) := by
  have := ((((hasFDerivAt_id x).sub_const c).norm_sq.mul_const s⁻¹).neg.exp.mul_const (√(π * s) ^ 3)⁻¹).fderiv
  --> this : fderiv ℝ (fun y => rexp ((-fun y => ‖id y - c‖ ^ 2 * s⁻¹) y) * (√(π * s) ^ 3)⁻¹) x = (√(π * s) ^ 3)⁻¹ • rexp ((-fun y => ‖id y - c‖ ^ 2 * s⁻¹) x) • -(s⁻¹ • 2 • (innerSL ℝ) (id x - c) ∘SL ContinuousLinearMap.id ℝ Space)
  refine (congrArg (· v) this).trans ?_
  --> ⊢ ((√(π * s) ^ 3)⁻¹ • rexp ((-fun y => ‖id y - c‖ ^ 2 * s⁻¹) x) • -(s⁻¹ • 2 • (innerSL ℝ) (id x - c) ∘SL ContinuousLinearMap.id ℝ Space)) v = …
  simp [NN, inner_sub_left]; /-> ⊢ -((√(π * s) ^ 3)⁻¹ * (rexp (-(‖x - c‖ ^ 2 * s⁻¹)) * (s⁻¹ * (2 * (inner ℝ x v - inner ℝ c v))))) = -2 / s * ((inner ℝ x v - inner ℝ c v) * (rexp (-(‖x - c‖ ^ 2 / s)) / √(π * s) ^ 3)) -/ ring_nf
lemma NN_ni (hs : 0 < s) (c : Space) : (fun x => NN s (‖x - c‖ ^ 2)) ∈ Ni Space := by
  have a : Sm fun x : Space => NN s (‖x - c‖ ^ 2) := ((((contDiff_id.sub contDiff_const).norm_sq ℝ).div_const s).neg.exp).div_const _
  have b : Dec fun x : Space => NN s (‖x - c‖ ^ 2) := Dec.exp.mono (ContDiff.continuous a) (exp (s + ‖c‖) / √(π * s) ^ 3) fun x => by
    --> x : Space  ⊢ |NN s (‖x - c‖ ^ 2)| ≤ rexp (s + ‖c‖) / √(π * s) ^ 3 * |rexp (-‖x‖)|
    rw [abs_of_nonneg (NN_p _ _), abs_exp, div_mul_eq_mul_div, ← exp_add, NN]; gcongr
    --> ⊢ -(‖x - c‖ ^ 2 / s) ≤ s + ‖c‖ + -‖x‖
    have : ‖x - c‖ - s ≤ ‖x - c‖ ^ 2 / s := by rw [le_div_iff₀ hs]; /-> ⊢ (‖x - c‖ - s) * s ≤ ‖x - c‖ ^ 2 -/ nlinarith [sq_nonneg (‖x - c‖ - s), norm_nonneg (x - c)]
    linarith [norm_sub_norm_le x c]
  refine ⟨a, b, fun v => ((((Tmp.lip (innerSL ℝ v).lipschitz).add (.const (-inner ℝ v c))) _ b).cmul (-2 / s)).of_eq fun x => ?_⟩
  --> v x : Space
  --> ⊢ D v (fun x => NN s (‖x - c‖ ^ 2)) x = -2 / s * ((fun x => ((innerSL ℝ) v) x + -inner ℝ v c) x * NN s (‖x - c‖ ^ 2))
  rw [D_NN, real_inner_comm, inner_sub_right]; /-> ⊢ -2 / s * ((inner ℝ v x - inner ℝ v c) * NN s (‖x - c‖ ^ 2)) = … -/ rfl
def nX (s : ℝ) (c : Space) : X1 := if h : 0 < s then ⟨_, NN_ni h c⟩ else 0
lemma nX_ap (hs : 0 < s) (c) : (nX s c).1 = fun x => NN s (‖x - c‖ ^ 2) := by simp [nX, hs]
lemma NN_dec (hs : 0 < s) (c : Space) : Dec fun x => NN s (‖x - c‖ ^ 2) := (NN_ni hs c).2.1
lemma NN_int (hs : 0 < s) (c : Space) : ∫ x, NN s (‖x - c‖ ^ 2) = 1 := by
  rw [integral_sub_right_eq_self (fun x => NN s (‖x‖ ^ 2))]
  --> ⊢ ∫ (x : Space), NN s (‖x‖ ^ 2) = 1
  have := GaussianFourier.integral_rexp_neg_mul_sq_norm (V := Space) (inv_pos.2 hs)
  --> this : ∫ (v : Space), rexp (-s⁻¹ * ‖v‖ ^ 2) = (π / s⁻¹) ^ (↑(Module.finrank ℝ Space) / 2)
  simp only [NN, integral_div]; rw [div_eq_one_iff_eq (by positivity)]
  --> ⊢ ∫ (a : Space), rexp (-(‖a‖ ^ 2 / s)) = √(π * s) ^ 3
  refine (icg fun x => by ring_nf).trans (this.trans ?_)
  --> ⊢ (π / s⁻¹) ^ (↑(Module.finrank ℝ Space) / 2) = √(π * s) ^ 3
  rw [sqrt_eq_rpow, ← rpow_natCast, ← rpow_mul (by positivity)]; /-> ⊢ (π / s⁻¹) ^ (↑(Module.finrank ℝ Space) / 2) = (π * s) ^ (1 / 2 * ↑3) -/ norm_num
lemma De_NN (s) (c x : Space) (k) : D (ee k) (fun x => NN s (‖x - c‖ ^ 2)) x = -2 / s * ((x k - c k) * NN s (‖x - c‖ ^ 2)) := by
  rw [D_NN]; /-> ⊢ -2 / s * (inner ℝ (x - c) (ee k) * NN s (‖x - c‖ ^ 2)) = -2 / s * ((x.ofLp k - c.ofLp k) * NN s (‖x - c‖ ^ 2)) -/ simp [ee, EuclideanSpace.inner_single_right]
lemma D_co (k) (a : ℝ) (v x : Space) : D v (fun x : Space => x k - a) x = v k :=
  congrArg (· v) (((EuclideanSpace.proj k : Space →L[ℝ] ℝ).hasFDerivAt (x := x)).sub_const a).fderiv
lemma sm_co (k) (a : ℝ) : Sm fun x : Space => x k - a := (EuclideanSpace.proj k : Space →L[ℝ] ℝ).contDiff.sub contDiff_const
lemma co_ni (hs : 0 < s) (c : Space) (k a) : (fun x : Space => (x k - a) * NN s (‖x - c‖ ^ 2)) ∈ Ni Space :=
  Ni_mul (sm_co k a) (.co k a) (fun v => by rw [funext (D_co k a v)]; exact .const _) (NN_ni hs c)
lemma D_coN (hs : 0 < s) (c x : Space) (k a) : D (ee k) (fun x : Space => (x k - a) * NN s (‖x - c‖ ^ 2)) x = (1 - 2 / s * (x k - a) * (x k - c k)) * NN s (‖x - c‖ ^ 2) := by
  rw [D_mul (sm_co k a) (NN_ni hs c).1, De_NN, D_co]; simp [ee]; /-> ⊢ (x.ofLp k - a) * (-2 / s * ((x.ofLp k - c.ofLp k) * NN s (‖x - c‖ ^ 2))) + NN s (‖x - c‖ ^ 2) = … -/ ring
lemma int_D {f} (h : f ∈ Ni Space) (v) : ∫ x, D v f x = 0 := by
  simpa [D] using integral_mul_fderiv_eq_neg_fderiv_mul_of_integrable (μ := volume) (f := fun _ => (1:ℝ)) (g := f) (v := v) (by simp) ((h.2.2 v).cmul 1).int (h.2.1.cmul 1).int (by simp) (fun x _ => h.1.d x)
lemma NN_mom1 (hs : 0 < s) (c : Space) (k a b) : ∫ x : Space, (x k - a) * ((x k - b) * NN s (‖x - c‖ ^ 2)) = s / 2 + (c k - a) * (c k - b) := by
  have A := co_ni hs c k a; have B := NN_ni hs c
  --> A : (fun x => (x.ofLp k - a) * NN s (‖x - c‖ ^ 2)) ∈ Ni Space
  --> B : (fun x => NN s (‖x - c‖ ^ 2)) ∈ Ni Space
  have i := (A.2.2 (ee k)).cmul (-s / 2); have j := (B.2.2 (ee k)).cmul (-s / 2 * (c k - b))
  --> i : Dec fun x => -s / 2 * D (ee k) (fun x => (x.ofLp k - a) * NN s (‖x - c‖ ^ 2)) x
  --> j : Dec fun x => -s / 2 * (c.ofLp k - b) * D (ee k) (fun x => NN s (‖x - c‖ ^ 2)) x
  have := integral_add (i.add j).int (B.2.1.cmul (s / 2 + (c k - a) * (c k - b))).int
  rw [integral_add i.int j.int] at this
  simp only [integral_const_mul, int_D A, int_D B, NN_int hs, mul_zero, zero_add, mul_one] at this
  --> this : ∫ (a_1 : Space), -s / 2 * D (ee k) (fun x => (x.ofLp k - a) * NN s (‖x - c‖ ^ 2)) a_1 + -s / 2 * (c.ofLp k - b) * D (ee k) (fun x => NN s (‖x - c‖ ^ 2)) a_1 + (s / 2 + (c.ofLp k - a) * (c.ofLp k - b)) * NN s (‖a_1 - c‖ ^ 2) = s / 2 + (c.ofLp k - a) * (c.ofLp k - b)
  refine (icg fun x => ?_).trans this
  --> x : Space
  --> ⊢ … = -s / 2 * D (ee k) (fun x => (x.ofLp k - a) * NN s (‖x - c‖ ^ 2)) x + -s / 2 * (c.ofLp k - b) * D (ee k) (fun x => NN s (‖x - c‖ ^ 2)) x + (s / 2 + (c.ofLp k - a) * (c.ofLp k - b)) * NN s (‖x - c‖ ^ 2)
  rw [D_coN hs, De_NN]; field_simp; /-> ⊢ (x.ofLp k - a) * (x.ofLp k - b) * NN s (‖x - c‖ ^ 2) * 2 = NN s (‖x - c‖ ^ 2) * (-(s - (x.ofLp k - a) * 2 * (x.ofLp k - c.ofLp k)) + 2 * (x.ofLp k - c.ofLp k) * (c.ofLp k - b) + (s + 2 * (c.ofLp k - b) * (c.ofLp k - a))) -/ ring
lemma NN_mom (hs : 0 < s) (c a : Space) : ∫ x : Space, ‖x - a‖ ^ 2 * NN s (‖x - c‖ ^ 2) = 3 * s / 2 + ‖c - a‖ ^ 2 := by
  have := integral_finset_sum univ fun k _ => (Tmp.co k (a k) _ (Tmp.co k (a k) _ (NN_dec hs c))).int
  --> this : ∫ (a_1 : Space), ∑ i, (fun x => x.ofLp i - a.ofLp i) a_1 * ((fun x => x.ofLp i - a.ofLp i) a_1 * NN s (‖a_1 - c‖ ^ 2)) = ∑ i, ∫ (a_1 : Space), (fun x => x.ofLp i - a.ofLp i) a_1 * ((fun x => x.ofLp i - a.ofLp i) a_1 * NN s (‖a_1 - c‖ ^ 2))
  simp only [NN_mom1 hs, Fin.sum_univ_three] at this
  --> this : ∫ (a_1 : Space), (a_1.ofLp 0 - a.ofLp 0) * ((a_1.ofLp 0 - a.ofLp 0) * NN s (‖a_1 - c‖ ^ 2)) + (a_1.ofLp 1 - a.ofLp 1) * ((a_1.ofLp 1 - a.ofLp 1) * NN s (‖a_1 - c‖ ^ 2)) + (a_1.ofLp 2 - a.ofLp 2) * ((a_1.ofLp 2 - a.ofLp 2) * NN s (‖a_1 - c‖ ^ 2)) = s / 2 + (c.ofLp 0 - a.ofLp 0) * (c.ofLp 0 - a.ofLp 0) + (s / 2 + (c.ofLp 1 - a.ofLp 1) * (c.ofLp 1 - a.ofLp 1)) + (s / 2 + (c.ofLp 2 - a.ofLp 2) * (c.ofLp 2 - a.ofLp 2))
  refine (icg fun x => ?_).trans (this.trans ?_)
  --> x : Space
  --> ⊢ ‖x - a‖ ^ 2 * NN s (‖x - c‖ ^ 2) = (x.ofLp 0 - a.ofLp 0) * ((x.ofLp 0 - a.ofLp 0) * NN s (‖x - c‖ ^ 2)) + (x.ofLp 1 - a.ofLp 1) * ((x.ofLp 1 - a.ofLp 1) * NN s (‖x - c‖ ^ 2)) + (x.ofLp 2 - a.ofLp 2) * ((x.ofLp 2 - a.ofLp 2) * NN s (‖x - c‖ ^ 2))
  · rw [nsq (x - a)]; simp; /-> ⊢ ((x.ofLp 0 - a.ofLp 0) ^ 2 + (x.ofLp 1 - a.ofLp 1) ^ 2 + (x.ofLp 2 - a.ofLp 2) ^ 2) * NN s (‖x - c‖ ^ 2) = … -/ ring
  --> ⊢ s / 2 + (c.ofLp 0 - a.ofLp 0) * (c.ofLp 0 - a.ofLp 0) + (s / 2 + (c.ofLp 1 - a.ofLp 1) * (c.ofLp 1 - a.ofLp 1)) + (s / 2 + (c.ofLp 2 - a.ofLp 2) * (c.ofLp 2 - a.ofLp 2)) = 3 * s / 2 + ‖c - a‖ ^ 2
  · simp [nsq]; /-> ⊢ … = 3 * s / 2 + ((c.ofLp 0 - a.ofLp 0) ^ 2 + (c.ofLp 1 - a.ofLp 1) ^ 2 + (c.ofLp 2 - a.ofLp 2) ^ 2) -/ ring
lemma NN_pr (hs : 0 < s) (ht : 0 < t) (a b x : Space) : NN s (‖x - a‖ ^ 2) * NN t (‖x - b‖ ^ 2) = NN (s + t) (‖a - b‖ ^ 2) * NN (s * t / (s + t)) (‖x - (s + t)⁻¹ • (t • a + s • b)‖ ^ 2) :=
  NN_mul hs (by positivity) (by field_simp) (by simp only [nsq]; simp; field_simp; ring)
lemma NN_cv (hs : 0 < s) (ht : 0 < t) (a b : Space) : ∫ x, NN s (‖x - a‖ ^ 2) * NN t (‖x - b‖ ^ 2) = NN (s + t) (‖a - b‖ ^ 2) := by
  simp only [NN_pr hs ht, integral_const_mul]; /-> ⊢ NN (s + t) (‖a - b‖ ^ 2) * ∫ (a_1 : Space), NN (s * t / (s + t)) (‖a_1 - (s + t)⁻¹ • (t • a + s • b)‖ ^ 2) = NN (s + t) (‖a - b‖ ^ 2) -/ rw [NN_int (by positivity), mul_one]
lemma NN_pr2 (hs : 0 < s) (ht : 0 < t) (h : ℝ) (P Q x : Space) : NN s (‖x - Q‖ ^ 2) * NN t (‖P + h • x‖ ^ 2) = NN (t + h ^ 2 * s) (‖P + h • Q‖ ^ 2) * NN (s * t / (t + h ^ 2 * s)) (‖x - (t + h ^ 2 * s)⁻¹ • (t • Q - (s * h) • P)‖ ^ 2) :=
  NN_mul hs (by positivity) (by field_simp) (by simp only [nsq]; simp; field_simp; ring)
lemma NN_exp (hs : 0 < s) {g : ℝ} (hg : 0 ≤ g) (P B x : Space) : exp (-g * ‖x - B‖ ^ 2) * NN s (‖x - P‖ ^ 2) = SS s (‖P - B‖ ^ 2) g * NN (s / (1 + g * s)) (‖x - (1 + g * s)⁻¹ • (P + (g * s) • B)‖ ^ 2) := by
  rw [SS, ← sq3 (by positivity), NN, NN, div_mul_div_comm, ← mul_div_assoc, ← exp_add, ← exp_add, ← mul_pow, ← sqrt_mul (by positivity)]
  --> ⊢ rexp (-g * ‖x - B‖ ^ 2 + -(‖x - P‖ ^ 2 / s)) / √(π * s) ^ 3 = rexp (-(g * ‖P - B‖ ^ 2 / (1 + g * s)) + -(… ^ 2 / (s / (1 + g * s)))) / √((1 + g * s) * (π * (s / (1 + g * s)))) ^ 3
  congr 2
  --> ⊢ -g * ‖x - B‖ ^ 2 + -(‖x - P‖ ^ 2 / s) = -(g * ‖P - B‖ ^ 2 / (1 + g * s)) + …
  · simp only [nsq]; simp; field_simp; ring
  --> ⊢ √(π * s) = √((1 + g * s) * (π * (s / (1 + g * s))))
  · congr 1; /-> ⊢ π * s = (1 + g * s) * (π * (s / (1 + g * s))) -/ field_simp
lemma int_SS (hs : 0 < s) {g : ℝ} (hg : 0 ≤ g) (P B : Space) : ∫ x, exp (-g * ‖x - B‖ ^ 2) * NN s (‖x - P‖ ^ 2) = SS s (‖P - B‖ ^ 2) g := by
  simp only [NN_exp hs hg, integral_const_mul]; /-> ⊢ SS s (‖P - B‖ ^ 2) g * ∫ (a : Space), NN (s / (1 + g * s)) (‖a - (1 + g * s)⁻¹ • (P + (g * s) • B)‖ ^ 2) = SS s (‖P - B‖ ^ 2) g -/ rw [NN_int (by positivity), mul_one]
lemma Phi_eq (hs : 0 < s) (d) : Phi s d = 2 / √π * ∫ u in (0:ℝ)..(√s)⁻¹, exp (-d * u ^ 2) := by
  have := intervalIntegral.mul_integral_comp_mul_left (a := 0) (b := 1) (f := fun u => exp (-d * u ^ 2)) (c := (√s)⁻¹)
  --> this : (√s)⁻¹ * ∫ (x : ℝ) in 0..1, rexp (-d * ((√s)⁻¹ * x) ^ 2) = ∫ (x : ℝ) in (√s)⁻¹ * 0..(√s)⁻¹ * 1, rexp (-d * x ^ 2)
  rw [mul_zero, mul_one] at this
  --> this : (√s)⁻¹ * ∫ (x : ℝ) in 0..1, rexp (-d * ((√s)⁻¹ * x) ^ 2) = ∫ (x : ℝ) in 0..(√s)⁻¹, rexp (-d * x ^ 2)
  rw [← this, Phi, boz_eq, boys, sqrt_mul pi_pos.le, ← mul_assoc]; congr 1; /-> ⊢ 2 / (√π * √s) = 2 / √π * (√s)⁻¹ -/ ring
  congr 1; ext u; simp [mul_pow, hs.le]; /-> u : ℝ  ⊢ d / s * u ^ 2 = d * (s⁻¹ * u ^ 2) -/ ring
lemma Phi_d (hs : 0 < s) (d) : HasDerivAt (Phi · d) (-π * NN s d) s := by
  have c : Continuous fun u => exp (-d * u ^ 2) := by fun_prop
  have := (((c.integral_hasStrictDerivAt 0 _).hasDerivAt).comp s ((hasDerivAt_sqrt hs.ne').inv (by positivity))).const_mul (2 / √π)
  --> this : HasDerivAt (fun y => 2 / √π * ((fun u => ∫ (x : ℝ) in 0..u, rexp (-d * x ^ 2)) ∘ (fun x => √x)⁻¹) y) (2 / √π * (rexp (-d * (fun x => √x)⁻¹ s ^ 2) * (-(1 / (2 * √s)) / √s ^ 2))) s
  refine (this.congr_of_eventuallyEq ((lt_mem_nhds hs).mono fun t h => Phi_eq h d)).congr_deriv ?_
  --> ⊢ 2 / √π * (rexp (-d * (fun x => √x)⁻¹ s ^ 2) * (-(1 / (2 * √s)) / √s ^ 2)) = -π * NN s d
  simp only [NN, Pi.inv_apply, inv_pow, sq_sqrt hs.le]; rw [sq3 (by positivity), sqrt_mul pi_pos.le]; /-> ⊢ 2 / √π * (rexp (-d * s⁻¹) * (-(1 / (2 * √s)) / s)) = -π * (rexp (-(d / s)) / (π * s * (√π * √s))) -/ field_simp
lemma Phi_t (d) : Tendsto (Phi · d) atTop (𝓝 0) := by
  have c : Continuous fun u => exp (-d * u ^ 2) := by fun_prop
  have := (((c.integral_hasStrictDerivAt 0 0).hasDerivAt.continuousAt.tendsto).comp tendsto_sqrt_atTop.inv_tendsto_atTop).const_mul (2 / √π)
  --> this : Tendsto (fun x => 2 / √π * ((fun u => ∫ (x : ℝ) in 0..u, rexp (-d * x ^ 2)) ∘ (fun x => √x)⁻¹) x) atTop (𝓝 (2 / √π * ∫ (x : ℝ) in 0..0, rexp (-d * x ^ 2)))
  rw [intervalIntegral.integral_same, mul_zero] at this
  --> this : Tendsto (fun x => 2 / √π * ((fun u => ∫ (x : ℝ) in 0..u, rexp (-d * x ^ 2)) ∘ (fun x => √x)⁻¹) x) atTop (𝓝 0)
  exact this.congr' ((eventually_gt_atTop 0).mono fun t h => (Phi_eq h d).symm)
def KK (s d : ℝ) : ℝ := NN s d * (3 / s - 2 * d / s ^ 2)
lemma NN_d (hs : 0 < s) (d) : HasDerivAt (NN · d) (-KK s d / 2) s := by
  refine (((hasDerivAt_const s d).div (hasDerivAt_id s) hs.ne').neg.exp.div ((((hasDerivAt_id s).const_mul π).sqrt (by simp [hs.ne'])).pow 3) (by simp only [Pi.pow_apply, id]; positivity)).congr_deriv ?_
  --> ⊢ (rexp ((-((fun x => d) / id)) s) * -((0 * id s - d * 1) / id s ^ 2) * ((fun y => √(π * id y)) ^ 3) s - rexp ((-((fun x => d) / id)) s) * (↑3 * √(π * id s) ^ (3 - 1) * (π * 1 / (2 * √(π * id s))))) / ((fun y => √(π * id y)) ^ 3) s ^ 2 = -KK s d / 2
  have h := sq_sqrt (show 0 ≤ π * s by positivity); have p : 0 < √(π * s) := by positivity
  --> h : √(π * s) ^ 2 = π * s
  simp only [KK, NN, Pi.pow_apply, Pi.neg_apply, Pi.div_apply, id]; generalize √(π * s) = q at *
  --> q : ℝ;  h : q ^ 2 = π * s;  p : 0 < q
  --> ⊢ (rexp (-(d / s)) * -((0 * s - d * 1) / s ^ 2) * q ^ 3 - rexp (-(d / s)) * (↑3 * q ^ (3 - 1) * (π * 1 / (2 * q)))) / (q ^ 3) ^ 2 = -(rexp (-(d / s)) / q ^ 3 * (3 / s - 2 * d / s ^ 2)) / 2
  rw [show π = q ^ 2 / s by rw [h]; field_simp]; norm_num; field_simp; /-> ⊢ d * 2 - s * 3 = -(s * 3 - d * 2) -/ ring
lemma NN_le (hs : 0 < s) {d} (hd : 0 ≤ d) : NN s d ≤ 1 / √(π * s) ^ 3 := by
  unfold NN; gcongr; simp; /-> ⊢ 0 ≤ d / s -/ positivity
lemma NN_t1 {d} (hd : 0 ≤ d) : Tendsto (fun s => s * NN s d) atTop (𝓝 0) := by
  refine squeeze_zero' ((eventually_ge_atTop 0).mono fun s h => mul_nonneg h (NN_p _ _)) ((eventually_gt_atTop 0).mono fun s h => ?_) ((tendsto_sqrt_atTop.comp (tendsto_id.const_mul_atTop pi_pos)).const_div_atTop π⁻¹)
  --> s : ℝ;  h : 0 < s  ⊢ s * NN s d ≤ π⁻¹ / ((fun x => √x) ∘ fun x => π * id x) s
  grw [NN_le h hd, sq3 (by positivity)]; apply le_of_eq; simp only [Function.comp, id]; /-> ⊢ s * (1 / (π * s * √(π * s))) = π⁻¹ / √(π * s) -/ field_simp
lemma NN_t {d} (hd : 0 ≤ d) : Tendsto (NN · d) atTop (𝓝 0) :=
  ((NN_t1 hd).div_atTop tendsto_id).congr' ((eventually_gt_atTop 0).mono fun s h => by simp [h.ne'])
lemma tail {F k : ℝ → ℝ} (h : ∀ t, 0 ≤ t → HasDerivAt F (-k t) (s + t)) (p : ∀ t, 0 < t → 0 ≤ k t) (l : Tendsto F atTop (𝓝 0)) : IntegrableOn k (Set.Ioi 0) ∧ ∫ t in Set.Ioi 0, k t = F s := by
  have a : ∀ t ∈ Set.Ici 0, HasDerivAt (fun t => -F (s + t)) (k t) t := fun t m => ((h t m).comp_const_add s t).neg.congr_deriv (by simp)
  have b := (l.comp (tendsto_atTop_add_const_left _ s tendsto_id)).neg
  --> b : Tendsto (fun x => -(F ∘ fun x => s + id x) x) atTop (𝓝 (-0))
  exact ⟨integrableOn_Ioi_deriv_of_nonneg' a p b, by simpa using integral_Ioi_of_hasDerivAt_of_nonneg' a p b⟩
lemma Phi_i (hs : 0 < s) (d) : IntegrableOn (fun t => π * NN (s + t) d) (Set.Ioi 0) ∧ ∫ t in Set.Ioi 0, π * NN (s + t) d = Phi s d :=
  tail (F := (Phi · d)) (fun t h => (Phi_d (by positivity) d).congr_deriv (by ring)) (fun t _ => mul_nonneg pi_pos.le (NN_p _ _)) (Phi_t d)
lemma inv_i {r : ℝ} (h : 0 ≤ r) : ∫ t in Set.Ioi 0, π * NN t (r ^ 2) = r⁻¹ := by
  rw [← integral_comp_rpow_Ioi _ (p := -2) (by norm_num), setIntegral_congr_fun measurableSet_Ioi (g := fun x => 2 / √π * exp (-r ^ 2 * x ^ 2)), integral_const_mul, integral_gaussian_Ioi, sqrt_div pi_pos.le, sqrt_sq h]
  --> ⊢ 2 / √π * (√π / r / 2) = r⁻¹
  · field_simp
  --> ⊢ Set.EqOn (fun x => (|(-2)| * x ^ (-2 - 1)) • (π * NN (x ^ (-2)) (r ^ 2))) (fun x => 2 / √π * rexp (-r ^ 2 * x ^ 2)) (Set.Ioi 0)
  intro x (p : 0 < x); norm_num [NN, sqrt_mul pi_pos.le, sqrt_sq p.le, mul_pow, sq3 pi_pos.le, zpow_ofNat]; /-> x : ℝ;  p : 0 < x  ⊢ 2 * (x ^ 3)⁻¹ * (π * (rexp (-(r ^ 2 * x ^ 2)) / (π * √π * (x ^ 3)⁻¹))) = 2 / √π * rexp (-(r ^ 2 * x ^ 2)) -/ field_simp
lemma ton {F : Space → ℝ → ℝ} {k : ℝ → ℝ} {g : Space → ℝ} {I} (hk : IntegrableOn k (Set.Ioi 0) ∧ ∫ t in Set.Ioi 0, k t = I) (m : Measurable fun p : Space × ℝ => F p.1 p.2) (p : ∀ x t, 0 ≤ F x t) (e : ∀ x, ∫ t in Set.Ioi 0, F x t = g x) (h : ∀ t, 0 < t → Integrable (F · t) ∧ ∫ x, F x t = k t) : Integrable g ∧ ∫ x, g x = I := by
  have i : Integrable (Function.uncurry F) (volume.prod (volume.restrict (Set.Ioi 0))) :=
    (integrable_prod_iff' m.aestronglyMeasurable).2 ⟨(ae_restrict_mem measurableSet_Ioi).mono fun t q => (h t q).1, hk.1.congr_fun (fun t q => by simp only [norm_of_nonneg (p _ _), (h t q).2]) measurableSet_Ioi⟩
  refine ⟨i.integral_prod_left.ofe fun x => (e x).symm, ?_⟩
  --> ⊢ ∫ (x : Space), g x = I
  simp only [← e]; rw [integral_integral_swap i, ← hk.2]; /-> ⊢ ∫ (y : ℝ) in Set.Ioi 0, ∫ (x : Space), F x y = ∫ (t : ℝ) in Set.Ioi 0, k t -/ exact setIntegral_congr_fun measurableSet_Ioi fun t q => (h t q).2
lemma int_Phi (hs : 0 < s) (P B : Space) : ∫ x, ‖x - B‖⁻¹ * NN s (‖x - P‖ ^ 2) = Phi s (‖P - B‖ ^ 2) :=
  (ton (F := fun x t => π * (NN s (‖x - P‖ ^ 2) * NN t (‖x - B‖ ^ 2))) (Phi_i hs _) (by unfold NN; fun_prop) (fun _ _ => by unfold NN; /-> ⊢ 0 ≤ π * (rexp (-(‖x✝¹ - P‖ ^ 2 / s)) / √(π * s) ^ 3 * (rexp (-(‖x✝¹ - B‖ ^ 2 / x✝)) / √(π * x✝) ^ 3)) -/ positivity)
    (fun x => by rw [← inv_i (norm_nonneg _), ← integral_mul_const]; /-> ⊢ ∫ (t : ℝ) in Set.Ioi 0, π * (NN s (‖x - P‖ ^ 2) * NN t (‖x - B‖ ^ 2)) = ∫ (a : ℝ) in Set.Ioi 0, π * NN a (‖x - B‖ ^ 2) * NN s (‖x - P‖ ^ 2) -/ exact icg fun _ => by ring)
    fun t h => ⟨(((NN_dec hs P).mul (NN_dec h B)).cmul _).int, by rw [integral_const_mul, NN_cv hs h]⟩).2
lemma int_Phi2 (hs : 0 < s) (ht : 0 < t) (h : ℝ) (P Q : Space) : Integrable (fun x => NN s (‖x - Q‖ ^ 2) * Phi t (‖P + h • x‖ ^ 2)) ∧ ∫ x, NN s (‖x - Q‖ ^ 2) * Phi t (‖P + h • x‖ ^ 2) = Phi (t + h ^ 2 * s) (‖P + h • Q‖ ^ 2) :=
  ton (F := fun x u => π * (NN s (‖x - Q‖ ^ 2) * NN (t + u) (‖P + h • x‖ ^ 2))) (Phi_i (by positivity) _) (by unfold NN; fun_prop) (fun _ _ => by unfold NN; /-> ⊢ 0 ≤ π * (rexp (-(‖x✝¹ - Q‖ ^ 2 / s)) / √(π * s) ^ 3 * (rexp (-(‖P + h • x✝¹‖ ^ 2 / (t + x✝))) / √(π * (t + x✝)) ^ 3)) -/ positivity)
    (fun x => by rw [← (Phi_i ht _).2, ← integral_const_mul]; /-> ⊢ ∫ (t_1 : ℝ) in Set.Ioi 0, π * (NN s (‖x - Q‖ ^ 2) * NN (t + t_1) (‖P + h • x‖ ^ 2)) = ∫ (a : ℝ) in Set.Ioi 0, NN s (‖x - Q‖ ^ 2) * (π * NN (t + a) (‖P + h • x‖ ^ 2)) -/ exact icg fun _ => by ring)
    fun u hu => by
      --> ⊢ Integrable (fun x => π * (NN s (‖x - Q‖ ^ 2) * NN (t + u) (‖P + h • x‖ ^ 2))) volume ∧ ∫ (x : Space), π * (NN s (‖x - Q‖ ^ 2) * NN (t + u) (‖P + h • x‖ ^ 2)) = π * NN (t + h ^ 2 * s + u) (‖P + h • Q‖ ^ 2)
      simp only [NN_pr2 hs (add_pos ht hu), integral_const_mul]
      --> ⊢ Integrable (fun x => π * (NN (t + u + h ^ 2 * s) (‖P + h • Q‖ ^ 2) * NN (s * (t + u) / (t + u + h ^ 2 * s)) (‖x - (t + u + h ^ 2 * s)⁻¹ • ((t + u) • Q - (s * h) • P)‖ ^ 2))) volume ∧ π * (NN (t + u + h ^ 2 * s) (‖P + h • Q‖ ^ 2) * ∫ (a : Space), NN (s * (t + u) / (t + u + h ^ 2 * s)) (‖a - (t + u + h ^ 2 * s)⁻¹ • ((t + u) • Q - (s * h) • P)‖ ^ 2)) = …
      exact ⟨(((NN_dec (by positivity) _).cmul _).cmul _).int, by rw [NN_int (by positivity), mul_one, add_right_comm]⟩
lemma int_Psi (hs : 0 < s) (P B : Space) : ∫ x, ‖x - B‖ * NN s (‖x - P‖ ^ 2) = Psi s (‖P - B‖ ^ 2) := by
  have hd := sq_nonneg ‖P - B‖
  --> hd : 0 ≤ ‖P - B‖ ^ 2
  generalize e : ‖P - B‖ ^ 2 = d at *
  --> d : ℝ;  e : ‖P - B‖ ^ 2 = d;  hd : 0 ≤ d  ⊢ ∫ (x : Space), ‖x - B‖ * NN s (‖x - P‖ ^ 2) = Psi s d
  have := tail (s := s) (F := fun u => (s / 2 + d) * Phi u d + 2 * π * s * (u * NN u d) - π * s ^ 2 * NN u d) (k := fun t => π * NN (s + t) d * (3 * (s * t / (s + t)) / 2 + (t / (s + t)) ^ 2 * d))
    (fun t h => have p : 0 < s + t := by positivity
      ((((Phi_d p d).const_mul _).add (((hasDerivAt_id _).mul (NN_d p d)).const_mul _)).sub ((NN_d p d).const_mul _)).congr_deriv (by simp only [KK, id]; field_simp; /-> t : ℝ;  h : 0 ≤ t;  p : 0 < s + t  ⊢ NN (s + t) d * ((s + t) * (-((s + 2 * d) * (s + t)) + s * 2 * (2 * (s + t) + -((s + t) * 3 - 2 * d))) - -(s ^ 2 * ((s + t) * 3 - 2 * d))) = -(t * NN (s + t) d * (s * (s + t) * 3 + 2 * d * t)) -/ ring))
    (fun t h => by unfold NN; positivity) (by simpa using (((Phi_t d).const_mul _).add ((NN_t1 hd).const_mul _)).sub ((NN_t hd).const_mul _))
  --> this : IntegrableOn (fun t => π * NN (s + t) d * (3 * (s * t / (s + t)) / 2 + (t / (s + t)) ^ 2 * d)) (Set.Ioi 0) volume ∧ ∫ (t : ℝ) in Set.Ioi 0, π * NN (s + t) d * (3 * (s * t / (s + t)) / 2 + (t / (s + t)) ^ 2 * d) = (s / 2 + d) * Phi s d + 2 * π * s * (s * NN s d) - π * s ^ 2 * NN s d
  refine (ton (F := fun x t => π * (‖x - B‖ ^ 2 * (NN s (‖x - P‖ ^ 2) * NN t (‖x - B‖ ^ 2)))) this (by unfold NN; fun_prop) (fun _ _ => by unfold NN; positivity) (fun x => ?_) fun t h => ⟨?_, ?_⟩).2.trans ?_
  --> x : Space
  --> ⊢ ∫ (t : ℝ) in Set.Ioi 0, π * (‖x - B‖ ^ 2 * (NN s (‖x - P‖ ^ 2) * NN t (‖x - B‖ ^ 2))) = ‖x - B‖ * NN s (‖x - P‖ ^ 2)
  · trans ‖x - B‖ ^ 2 * ‖x - B‖⁻¹ * NN s (‖x - P‖ ^ 2)
    --> ⊢ … = ‖x - B‖ ^ 2 * ‖x - B‖⁻¹ * NN s (‖x - P‖ ^ 2)
    · rw [← inv_i (norm_nonneg _), ← integral_const_mul, ← integral_mul_const]; /-> ⊢ … = ∫ (a : ℝ) in Set.Ioi 0, ‖x - B‖ ^ 2 * (π * NN a (‖x - B‖ ^ 2)) * NN s (‖x - P‖ ^ 2) -/ exact icg fun _ => by ring
    --> ⊢ ‖x - B‖ ^ 2 * ‖x - B‖⁻¹ * NN s (‖x - P‖ ^ 2) = ‖x - B‖ * NN s (‖x - P‖ ^ 2)
    · simp [sq]
  --> t : ℝ;  h : 0 < t
  --> ⊢ Integrable (fun x => π * (‖x - B‖ ^ 2 * (NN s (‖x - P‖ ^ 2) * NN t (‖x - B‖ ^ 2)))) volume
  · exact (((Tmp.norm B).pow 2 _ ((NN_dec hs P).mul (NN_dec h B))).cmul _).int
  --> t : ℝ;  h : 0 < t
  --> ⊢ ∫ (x : Space), π * (‖x - B‖ ^ 2 * (NN s (‖x - P‖ ^ 2) * NN t (‖x - B‖ ^ 2))) = π * NN (s + t) d * (3 * (s * t / (s + t)) / 2 + (t / (s + t)) ^ 2 * d)
  · simp only [NN_pr hs h, mul_left_comm (‖_ - B‖ ^ 2), integral_const_mul, e]
    --> ⊢ π * (NN (s + t) d * ∫ (a : Space), ‖a - B‖ ^ 2 * NN (s * t / (s + t)) (‖a - (s + t)⁻¹ • (t • P + s • B)‖ ^ 2)) = …
    rw [NN_mom (by positivity), mul_assoc]; congr 3; simp only [← e, nsq]; simp; field_simp; /-> ⊢ (t * P.ofLp 0 + s * B.ofLp 0 - (s + t) * B.ofLp 0) ^ 2 + (t * P.ofLp 1 + s * B.ofLp 1 - (s + t) * B.ofLp 1) ^ 2 + (t * P.ofLp 2 + s * B.ofLp 2 - (s + t) * B.ofLp 2) ^ 2 = t ^ 2 * ((P.ofLp 0 - B.ofLp 0) ^ 2 + (P.ofLp 1 - B.ofLp 1) ^ 2 + (P.ofLp 2 - B.ofLp 2) ^ 2) -/ ring
  --> ⊢ (s / 2 + d) * Phi s d + 2 * π * s * (s * NN s d) - π * s ^ 2 * NN s d = Psi s d
  · simp only [Psi, Phi, NN]; rw [sq3 (by positivity)]; field_simp; /-> ⊢ (s + 2 * d) * boz (d / s) + s * 2 * rexp (-(d / s)) - s * rexp (-(d / s)) = s * rexp (-(d / s)) + boz (d / s) * (2 * d + s) -/ ring
lemma T_nn (hs : 0 < s) (ht : 0 < t) (a b : Space) : T1 (nX s a) (nX t b) = KK (s + t) (‖a - b‖ ^ 2) := by
  have this (k : Fin 3) : DF (ee k) (nX s a) (nX t b) = 4 / (s * t) * NN (s + t) (‖a - b‖ ^ 2) * ∫ x : Space, (x k - a k) * ((x k - b k) * NN (s * t / (s + t)) (‖x - (s + t)⁻¹ • (t • a + s • b)‖ ^ 2)) := by
    rw [DF_ap, ← integral_const_mul, nX_ap hs, nX_ap ht]; refine icg fun x => ?_
    --> x : Space
    --> ⊢ D (ee k) (fun x => NN s (‖x - a‖ ^ 2)) x * D (ee k) (fun x => NN t (‖x - b‖ ^ 2)) x = … * ((x.ofLp k - a.ofLp k) * …)
    rw [De_NN, De_NN]; /-> ⊢ -2 / s * ((x.ofLp k - a.ofLp k) * NN s (‖x - a‖ ^ 2)) * (-2 / t * ((x.ofLp k - b.ofLp k) * NN t (‖x - b‖ ^ 2))) = … -/ linear_combination 4 / (s * t) * (x k - a k) * (x k - b k) * NN_pr hs ht a b x
  simp only [T1_ap, this, NN_mom1 (show 0 < s * t / (s + t) by positivity), KK]
  --> ⊢ 1 / 2 * ∑ x, 4 / (s * t) * NN (s + t) (‖a - b‖ ^ 2) * (s * t / (s + t) / 2 + (((s + t)⁻¹ • (t • a + s • b)).ofLp x - a.ofLp x) * (((s + t)⁻¹ • (t • a + s • b)).ofLp x - b.ofLp x)) = NN (s + t) (‖a - b‖ ^ 2) * (3 / (s + t) - 2 * ‖a - b‖ ^ 2 / (s + t) ^ 2)
  generalize NN _ _ = q; simp [nsq, Fin.sum_univ_three]; field_simp; /-> q : ℝ  ⊢ (long) -/ ring
lemma S_nn (hs : 0 < s) (ht : 0 < t) (a b : Space) : SF (nX s a) (nX t b) = NN (s + t) (‖a - b‖ ^ 2) := by
  rw [SF_ap, nX_ap hs, nX_ap ht, NN_cv hs ht]
lemma T_nf (hs : 0 < s) (c) (f : X1) : T1 (nX s c) f = ∫ x, KK s (‖x - c‖ ^ 2) * f.1 x := by
  have this (k : Fin 3) := ibp ⟨_, co_ni hs c k (c k)⟩ f (ee k)
  --> this : ∀ (k : Fin 3), ∫ (x : Space), ↑⟨fun x => (x.ofLp k - c.ofLp k) * NN s (‖x - c‖ ^ 2), ⋯⟩ x * D (ee k) (↑f) x = -∫ (x : Space), D (ee k) (↑⟨fun x => (x.ofLp k - c.ofLp k) * NN s (‖x - c‖ ^ 2), ⋯⟩) x * ↑f x
  simp only [T1_ap, DF_ap, nX_ap hs, De_NN, mul_assoc (-2 / s), integral_const_mul] at this ⊢
  --> this : ∀ (k : Fin 3), ∫ (x : Space), … * D (ee k) (↑f) x = -∫ (x : Space), D (ee k) (fun x => …) x * ↑f x
  --> ⊢ 1 / 2 * ∑ k, -2 / s * ∫ (a : Space), (a.ofLp k - c.ofLp k) * NN s (‖a - c‖ ^ 2) * D (ee k) (↑f) a = …
  simp only [this, ← mul_sum, sum_neg_distrib]
  --> ⊢ 1 / 2 * (-2 / s * -∑ x, ∫ (x_1 : Space), D (ee x) (fun x_2 => (x_2.ofLp x - c.ofLp x) * NN s (‖x_2 - c‖ ^ 2)) x_1 * ↑f x_1) = …
  rw [← integral_finset_sum _ fun k _ => (((co_ni hs c k (c k)).2.2 _).mul (dec f)).int, ← integral_neg, ← integral_const_mul, ← integral_const_mul]
  --> ⊢ ∫ (a : Space), 1 / 2 * (-2 / s * -∑ i, D (ee i) (fun x => (x.ofLp i - c.ofLp i) * NN s (‖x - c‖ ^ 2)) a * ↑f a) = …
  refine icg fun x => ?_
  --> x : Space  ⊢ 1 / 2 * (-2 / s * -∑ i, D (ee i) … x * ↑f x) = KK s (‖x - c‖ ^ 2) * ↑f x
  simp only [D_coN hs, KK]; generalize NN _ _ = q; simp [nsq, Fin.sum_univ_three]; field_simp; /-> q : ℝ  ⊢ -(q * ↑f x * (-(s - 2 * (x.ofLp 2 - c.ofLp 2) ^ 2) + (-(s - 2 * (x.ofLp 1 - c.ofLp 1) ^ 2) + -(s - 2 * (x.ofLp 0 - c.ofLp 0) ^ 2)))) = q * ↑f x * (s * 3 - 2 * ((x.ofLp 0 - c.ofLp 0) ^ 2 + (x.ofLp 1 - c.ofLp 1) ^ 2 + (x.ofLp 2 - c.ofLp 2) ^ 2)) -/ ring
lemma S_d (hs : 0 < s) (c) (f : X1) : HasDerivAt (fun s => SF (nX s c) f) (-T1 (nX s c) f / 2) s := by
  have cf := (dec f).1
  --> cf : Continuous ↑f
  have := (hasDerivAt_integral_of_dominated_loc_of_deriv_le (μ := volume) (F := fun s x => NN s (‖x - c‖ ^ 2) * f.1 x) (F' := fun s x => -KK s (‖x - c‖ ^ 2) / 2 * f.1 x) (Ioi_mem_nhds (half_lt_self hs))
    (.of_forall fun _ => by unfold NN; fun_prop) ((NN_dec hs c).mul (dec f)).int (by unfold KK NN; fun_prop) (.of_forall fun x t (h : _ < t) => ?_) ((dec f).abs.cmul (5 / (s / 2 * √(π * (s / 2)) ^ 3) / 2)).int
    (.of_forall fun x t h => (NN_d ((half_pos hs).trans h) _).mul_const _)).2
  --> this : HasDerivAt (fun n => ∫ (a : Space), NN n (‖a - c‖ ^ 2) * ↑f a) (∫ (a : Space), -KK s (‖a - c‖ ^ 2) / 2 * ↑f a) s
  · refine (this.congr_of_eventuallyEq ((lt_mem_nhds hs).mono fun t h => by simp only [SF_ap, nX_ap h])).congr_deriv ?_
    --> ⊢ ∫ (a : Space), -KK s (‖a - c‖ ^ 2) / 2 * ↑f a = -(T1 (nX s c)) f / 2
    rw [T_nf hs, ← integral_neg, ← integral_div]; /-> ⊢ ∫ (a : Space), -KK s (‖a - c‖ ^ 2) / 2 * ↑f a = ∫ (a : Space), -(KK s (‖a - c‖ ^ 2) * ↑f a) / 2 -/ exact icg fun _ => by ring
  --> x : Space;  t : ℝ;  h : s / 2 < t
  --> ⊢ ‖-KK t (‖x - c‖ ^ 2) / 2 * ↑f x‖ ≤ 5 / (s / 2 * √(π * (s / 2)) ^ 3) / 2 * |↑f x|
  have p := (half_pos hs).trans h
  --> p : 0 < t
  simp only [norm_mul, norm_div, norm_neg, norm_eq_abs, abs_two]; gcongr ?_ / 2 * _
  --> ⊢ |KK t (‖x - c‖ ^ 2)| ≤ 5 / (s / 2 * √(π * (s / 2)) ^ 3)
  trans 5 / (t * √(π * t) ^ 3); swap; /-> ⊢ 5 / (t * √(π * t) ^ 3) ≤ 5 / (s / 2 * √(π * (s / 2)) ^ 3) -/ gcongr
  --> ⊢ |KK t (‖x - c‖ ^ 2)| ≤ 5 / (t * √(π * t) ^ 3)
  rw [show KK t (‖x - c‖ ^ 2) = exp (-(‖x - c‖ ^ 2 / t)) * (3 - 2 * (‖x - c‖ ^ 2 / t)) / (t * √(π * t) ^ 3) by unfold KK NN; ring, abs_div, abs_of_pos (a := t * _) (by positivity)]
  --> ⊢ |rexp (-(‖x - c‖ ^ 2 / t)) * (3 - 2 * (‖x - c‖ ^ 2 / t))| / (t * √(π * t) ^ 3) ≤ 5 / (t * √(π * t) ^ 3)
  have : 0 ≤ ‖x - c‖ ^ 2 / t := by positivity
  generalize ‖x - c‖ ^ 2 / t = u at *; gcongr
  --> u : ℝ;  this : 0 ≤ u  ⊢ |rexp (-u) * (3 - 2 * u)| ≤ 5
  rw [abs_mul, abs_exp, exp_neg, inv_mul_le_iff₀ (exp_pos _), abs_le]; /-> ⊢ -(rexp u * 5) ≤ 3 - 2 * u ∧ 3 - 2 * u ≤ rexp u * 5 -/ constructor <;> linarith [add_one_le_exp u]
lemma S_t (c) (f : X1) : Tendsto (fun s => SF (nX s c) f) atTop (𝓝 0) := by
  have := (((NN_t le_rfl).comp (tendsto_id.atTop_add_atTop tendsto_id)).mul_const (SF f f)).sqrt
  --> this : Tendsto (fun x => √(((fun x => NN x 0) ∘ fun x => id x + id x) x * (SF f) f)) atTop (𝓝 √(0 * (SF f) f))
  rw [zero_mul, sqrt_zero] at this
  --> this : Tendsto (fun x => √(((fun x => NN x 0) ∘ fun x => id x + id x) x * (SF f) f)) atTop (𝓝 0)
  refine squeeze_zero_norm' ((eventually_gt_atTop 0).mono fun s h => abs_le_sqrt ?_) this
  --> s : ℝ;  h : 0 < s  ⊢ (SF (nX s c)) f ^ 2 ≤ ((fun x => NN x 0) ∘ fun x => id x + id x) s * (SF f) f
  simpa [S_nn h h] using bcs SF SF_s SF_p (nX s c) f
lemma hilb {X : Type} [AddCommGroup X] [Module ℝ X] (B : X →ₗ[ℝ] X →ₗ[ℝ] ℝ) (s : ∀ f g, B f g = B g f) (p : ∀ f, 0 ≤ B f f) : ∃ (H : Type) (_ : NormedAddCommGroup H) (_ : InnerProductSpace ℝ H) (_ : CompleteSpace H) (j : X →ₗ[ℝ] H), ∀ f g, inner ℝ (j f) (j g) = B f g := by
  let c : PreInnerProductSpace.Core ℝ X := { inner := fun f g => B f g, conj_inner_symm := fun f g => s g f, re_inner_nonneg := p, add_left := by simp, smul_left := by simp }
  let _ := InnerProductSpace.Core.toSeminormedAddCommGroup (𝕜 := ℝ) (F := X)
  let _ := InnerProductSpace.ofCore c
  exact ⟨UniformSpace.Completion X, inferInstance, inferInstance, inferInstance, (UniformSpace.Completion.toComplₗᵢ (𝕜 := ℝ) (E := X)).toLinearMap, fun f g => UniformSpace.Completion.inner_coe f g⟩
lemma T_dual {ι} (I : Finset ι) (w s : ι → ℝ) (c : ι → Space) (hs : ∀ i, 0 < s i) (f : X1) : 2 * ∑ i ∈ I, w i * SF (nX (s i) (c i)) f ≤ T1 f f + ∑ i ∈ I, ∑ j ∈ I, w i * w j * (Phi (s i + s j) (‖c i - c j‖ ^ 2) / (2 * π)) := by
  obtain ⟨H, _, _, _, J, hJ⟩ := hilb T1 T1_s T1_p
  --> H : Type;  w✝² : NormedAddCommGroup H;  w✝¹ : InnerProductSpace ℝ H;  w✝ : CompleteSpace H
  --> J : ↥X1 →ₗ[ℝ] H;  hJ : ∀ (f g : ↥X1), inner ℝ (J f) (J g) = (T1 f) g
  have ct (c s) (h : 0 < s) : ContinuousAt (fun s => J (nX s c)) s := by
    have k : ContinuousAt (KK · 0) (s + s) := (NN_d (by positivity) 0).continuousAt.mul (by fun_prop (disch := positivity))
    have := (((k.tendsto.comp (tendsto_id.add tendsto_id)).sub ((k.tendsto.comp (tendsto_id.add_const s)).const_mul 2)).add_const (KK (s + s) 0)).sqrt
    --> this : Tendsto (fun x => √(((fun x => KK x 0) ∘ fun x => id x + id x) x - 2 * ((fun x => KK x 0) ∘ fun x => id x + s) x + KK (s + s) 0)) (𝓝 s) (𝓝 √(KK (s + s) 0 - 2 * KK (s + s) 0 + KK (s + s) 0))
    rw [show KK (s + s) 0 - 2 * KK (s + s) 0 + KK (s + s) 0 = 0 by ring, sqrt_zero] at this
    --> this : Tendsto … (𝓝 s) (𝓝 0)
    refine tendsto_iff_norm_sub_tendsto_zero.2 (this.congr' ((lt_mem_nhds h).mono fun t p => ?_))
    --> t : ℝ;  p : 0 < t
    --> ⊢ √(((fun x => KK x 0) ∘ fun x => id x + id x) t - 2 * ((fun x => KK x 0) ∘ fun x => id x + s) t + KK (s + s) 0) = (fun e => ‖J (nX e c) - (fun s => J (nX s c)) s‖) t
    simp only []; rw [norm_eq_sqrt_real_inner, real_inner_sub_sub_self]; simp only [hJ]; /-> ⊢ … = √((T1 (nX t c)) (nX t c) - 2 * (T1 (nX t c)) (nX s c) + (T1 (nX s c)) (nX s c)) -/ simp [T_nn, h, p]
  have ky (L : ℝ) (hL : 0 ≤ L) (i) : ∃ u : H, ∀ h (φ : ℝ → ℝ), (∀ t, 0 < t → HasDerivAt φ (-inner ℝ h (J (nX t (c i))) / 2) t) → inner ℝ u h = φ (s i) - φ (s i + L) := by
    have m : ∀ t ∈ Set.uIcc (s i) (s i + L), 0 < t := fun t h => by rw [Set.uIcc_of_le (by linarith)] at h; /-> t : ℝ;  h : t ∈ Set.Icc (s i) (s i + L)  ⊢ 0 < t -/ exact (hs i).trans_le h.1
    have k : ContinuousOn (fun t => J (nX t (c i))) _ := fun t h => (ct _ t (m t h)).continuousWithinAt
    --> k : ContinuousOn (fun t => J (nX t (c i))) (Set.uIcc (s i) (s i + L))
    refine ⟨(1 / 2 : ℝ) • ∫ t in s i..s i + L, J (nX t (c i)), fun h φ d => ?_⟩
    --> h : H;  φ : ℝ → ℝ;  d : ∀ (t : ℝ), 0 < t → HasDerivAt φ (-inner ℝ h (J (nX t (c i))) / 2) t
    --> ⊢ inner ℝ ((1 / 2) • ∫ (t : ℝ) in s i..s i + L, J (nX t (c i))) h = φ (s i) - φ (s i + L)
    have a := intervalIntegral.integral_eq_sub_of_hasDerivAt (fun t h => d t (m t h)) ((continuousOn_const.inner k).neg.div_const 2).intervalIntegrable
    --> a : ∫ (y : ℝ) in s i..s i + L, -inner ℝ h (J (nX y (c i))) / 2 = φ (s i + L) - φ (s i)
    have b := (innerSL ℝ h).intervalIntegral_comp_comm (μ := volume) k.intervalIntegrable
    --> b : ∫ (x : ℝ) in s i..s i + L, ((innerSL ℝ) h) (J (nX x (c i))) = ((innerSL ℝ) h) (∫ (x : ℝ) in s i..s i + L, J (nX x (c i)))
    simp at a b; rw [real_inner_comm, inner_smul_right]; /-> b : ∫ (x : ℝ) in s i..s i + L, inner ℝ h (J (nX x (c i))) = inner ℝ h (∫ (x : ℝ) in s i..s i + L, J (nX x (c i)));  a : (-∫ (x : ℝ) in s i..s i + L, inner ℝ h (J (nX x (c i)))) / 2 = φ (s i + L) - φ (s i)  ⊢ 1 / 2 * inner ℝ h (∫ (t : ℝ) in s i..s i + L, J (nX t (c i))) = φ (s i) - φ (s i + L) -/ linarith
  have sh (a : ℝ) := tendsto_atTop_add_const_left atTop a tendsto_id
  --> sh : ∀ (a : ℝ), Tendsto (fun x => a + id x) atTop atTop
  have l1 := (tendsto_finset_sum I fun i _ => (((S_t (c i) f).comp (sh (s i))).const_sub (SF (nX (s i) (c i)) f)).const_mul (w i)).const_mul 2
  --> l1 : Tendsto (fun x => 2 * ∑ c_1 ∈ I, w c_1 * ((SF (nX (s c_1) (c c_1))) f - ((fun s => (SF (nX s (c c_1))) f) ∘ fun x => s c_1 + id x) x)) atTop (𝓝 (2 * ∑ c_1 ∈ I, w c_1 * ((SF (nX (s c_1) (c c_1))) f - 0)))
  have l2 := (tendsto_finset_sum I fun i _ => tendsto_finset_sum I fun j _ => ((((((Phi_t (‖c i - c j‖ ^ 2)).comp (sh (s i + s j))).const_mul 2).const_sub (Phi (s i + s j) (‖c i - c j‖ ^ 2))).add ((Phi_t (‖c i - c j‖ ^ 2)).comp ((sh (s i)).atTop_add_atTop (sh (s j))))).div_const (2 * π)).const_mul (w i * w j)).const_add (T1 f f)
  --> l2 : Tendsto (fun x => (T1 f) f + ∑ c_1 ∈ I, ∑ c_2 ∈ I, w c_1 * w c_2 * ((Phi (s c_1 + s c_2) (‖c c_1 - c c_2‖ ^ 2) - 2 * ((fun x => Phi x (‖c c_1 - c c_2‖ ^ 2)) ∘ fun x => s c_1 + s c_2 + id x) x + ((fun x => Phi x (‖c c_1 - c c_2‖ ^ 2)) ∘ fun x => s c_1 + id x + (s c_2 + id x)) x) / (2 * π))) atTop (𝓝 ((T1 f) f + ∑ c_1 ∈ I, ∑ c_2 ∈ I, w c_1 * w c_2 * ((Phi (s c_1 + s c_2) (‖c c_1 - c c_2‖ ^ 2) - 2 * 0 + 0) / (2 * π))))
  simp only [mul_zero, sub_zero, add_zero] at l1 l2
  --> l1 : Tendsto … atTop (𝓝 (2 * ∑ x ∈ I, w x * (SF (nX (s x) (c x))) f))
  --> l2 : Tendsto … atTop (𝓝 ((T1 f) f + ∑ x ∈ I, ∑ x_1 ∈ I, w x * w x_1 * (Phi (s x + s x_1) (‖c x - c x_1‖ ^ 2) / (2 * π))))
  refine le_of_tendsto_of_tendsto l1 l2 ((eventually_ge_atTop 0).mono fun L hL => ?_)
  --> L : ℝ;  hL : 0 ≤ L
  --> ⊢ (fun x => 2 * ∑ c_1 ∈ I, w c_1 * ((SF (nX (s c_1) (c c_1))) f - ((fun s => (SF (nX s (c c_1))) f) ∘ fun x => s c_1 + id x) x)) L ≤ (fun x => (T1 f) f + ∑ c_1 ∈ I, ∑ c_2 ∈ I, w c_1 * w c_2 * ((Phi (s c_1 + s c_2) (‖c c_1 - c c_2‖ ^ 2) - 2 * ((fun x => Phi x (‖c c_1 - c c_2‖ ^ 2)) ∘ fun x => s c_1 + s c_2 + id x) x + ((fun x => Phi x (‖c c_1 - c c_2‖ ^ 2)) ∘ fun x => s c_1 + id x + (s c_2 + id x)) x) / (2 * π))) L
  choose u hu using ky L hL
  --> u : ι → H
  --> hu : ∀ (i : ι) (h : H) (φ : ℝ → ℝ), (∀ (t : ℝ), 0 < t → HasDerivAt φ (-inner ℝ h (J (nX t (c i))) / 2) t) → inner ℝ (u i) h = φ (s i) - φ (s i + L)
  have a (i f) := hu i (J f) _ fun t h => by rw [hJ, T1_s]; /-> l1 : Tendsto (fun x => 2 * ∑ c_1 ∈ I, w c_1 * ((SF (nX (s c_1) (c c_1))) f✝ - ((fun s => (SF (nX s (c c_1))) f✝) ∘ fun x => s c_1 + id x) x)) atTop (𝓝 (2 * ∑ x ∈ I, w x * (SF (nX (s x) (c x))) f✝));  l2 : Tendsto (fun x => (T1 f✝) f✝ + …) atTop (𝓝 ((T1 f✝) f✝ + …));  i : ι;  t : ℝ;  h : 0 < t  ⊢ HasDerivAt (?m.1075 i f) (-(T1 (nX t (c i))) f / 2) t -/ exact S_d h (c i) f
  --> a : ∀ (i : ι) (f : ↥X1), inner ℝ (u i) (J f) = (SF (nX (s i) (c i))) f - (SF (nX (s i + L) (c i))) f
  have b (i j) := hu i (u j) (fun t => (Phi (t + s j) (‖c i - c j‖ ^ 2) - Phi (t + (s j + L)) (‖c i - c j‖ ^ 2)) / (2 * π)) fun t h => by
    --> i j : ι;  t : ℝ;  h : 0 < t
    --> ⊢ HasDerivAt (fun t => (Phi (t + s j) (‖c i - c j‖ ^ 2) - Phi (t + (s j + L)) (‖c i - c j‖ ^ 2)) / (2 * π)) (-inner ℝ (u j) (J (nX t (c i))) / 2) t
    have := hs j
    --> this : 0 < s j
    refine ((((Phi_d (by positivity) _).comp_add_const t _).sub ((Phi_d (by positivity) _).comp_add_const t _)).div_const _).congr_deriv ?_
    --> ⊢ (-π * NN (t + s j) (‖c i - c j‖ ^ 2) - -π * NN (t + (s j + L)) (‖c i - c j‖ ^ 2)) / (2 * π) = -inner ℝ (u j) (J (nX t (c i))) / 2
    rw [a, SF_s, S_nn h this, SF_s, S_nn h (by positivity)]; field_simp; /-> ⊢ -NN (t + s j) (‖c i - c j‖ ^ 2) - -… = -(NN (t + s j) (‖c i - c j‖ ^ 2) - NN (t + (s j + L)) (‖c i - c j‖ ^ 2)) -/ ring
  --> b : ∀ (i j : ι), inner ℝ (u i) (u j) = (Phi (s i + s j) (‖c i - c j‖ ^ 2) - Phi (s i + (s j + L)) (‖c i - c j‖ ^ 2)) / (2 * π) - (Phi (s i + L + s j) (‖c i - c j‖ ^ 2) - Phi (s i + L + (s j + L)) (‖c i - c j‖ ^ 2)) / (2 * π)
  have := real_inner_self_nonneg (x := ∑ i ∈ I, w i • u i - J f)
  --> this : 0 ≤ inner ℝ (∑ i ∈ I, w i • u i - J f) (∑ i ∈ I, w i • u i - J f)
  rw [real_inner_sub_sub_self, sum_inner, sum_inner] at this
  --> this : 0 ≤ ∑ i ∈ I, inner ℝ (w i • u i) (∑ i ∈ I, w i • u i) - 2 * ∑ i ∈ I, inner ℝ (w i • u i) (J f) + inner ℝ (J f) (J f)
  simp only [inner_sum, real_inner_smul_left, real_inner_smul_right, a, b, hJ] at this
  --> this : 0 ≤ ∑ x ∈ I, ∑ x_1 ∈ I, w x_1 * (w x * ((Phi (s x + s x_1) (‖c x - c x_1‖ ^ 2) - Phi (s x + (s x_1 + L)) (‖c x - c x_1‖ ^ 2)) / (2 * π) - (Phi (s x + L + s x_1) (‖c x - c x_1‖ ^ 2) - Phi (s x + L + (s x_1 + L)) (‖c x - c x_1‖ ^ 2)) / (2 * π))) - 2 * ∑ x ∈ I, w x * ((SF (nX (s x) (c x))) f - (SF (nX (s x + L) (c x))) f) + (T1 f) f
  have r {A B B' T : ℝ} (h : 0 ≤ B - 2 * A + T) (e : B = B') : 2 * A ≤ T + B' := by linarith
  refine r this ?_; sc; simp only [Function.comp, id]; ring_nf
end

end FileG

section FileN1
section
open Real
def v3 (f : ℕ → ℝ) : Space := !₂[f 0, f 1, f 2]
lemma v3_ap (f) (k : Fin 3) : v3 f k = f k := by fin_cases k <;> rfl
lemma v3_d (f g) : ‖v3 f - v3 g‖ ^ 2 = ∑ x ∈ range 3, (f x - g x) ^ 2 := by
  rw [nsq]; simp [v3_ap, sum_range_succ]
lemma v3_n (f) : ‖v3 f‖ ^ 2 = ∑ x ∈ range 3, f x ^ 2 := by
  rw [nsq]; simp [v3_ap, sum_range_succ]
def ga (a : ℝ) (c : ℕ → ℝ) (x : Space) : ℝ := exp (-a * ‖x - v3 c‖ ^ 2)
lemma ga_NN {a} (h : 0 < a) (c x) : ga a c x = mass a * NN (1 / a) (‖x - v3 c‖ ^ 2) := by
  rw [NN, sq3 (by positivity), mass, ga, mul_one_div, mul_div_cancel₀ _ (by positivity)]; congr 1; /-> ⊢ -a * ‖x - v3 c‖ ^ 2 = -(‖x - v3 c‖ ^ 2 / (1 / a)) -/ field_simp
lemma ga_mul {a b} (h : 0 < a + b) (A B x) : ga a A x * ga b B x = exp (-(a * b / (a + b) * ∑ x ∈ range 3, (A x - B x) ^ 2)) * ga (a + b) (fun k => (a * A k + b * B k) / (a + b)) x := by
  simp only [ga, ← exp_add, nsq]; congr 1; simp [v3_ap, sum_range_succ]; field_simp; /-> ⊢ (-(a * ((x.ofLp 0 - A 0) ^ 2 + (x.ofLp 1 - A 1) ^ 2 + (x.ofLp 2 - A 2) ^ 2)) + -(b * ((x.ofLp 0 - B 0) ^ 2 + (x.ofLp 1 - B 1) ^ 2 + (x.ofLp 2 - B 2) ^ 2))) * (a + b) ^ 2 = -(a * b * (a + b) * ((A 0 - B 0) ^ 2 + (A 1 - B 1) ^ 2 + (A 2 - B 2) ^ 2)) + (-b + -a) * ((x.ofLp 0 * (a + b) - (a * A 0 + b * B 0)) ^ 2 + (x.ofLp 1 * (a + b) - (a * A 1 + b * B 1)) ^ 2 + (x.ofLp 2 * (a + b) - (a * A 2 + b * B 2)) ^ 2) -/ ring
lemma ga_ovl {a b} (h : 0 < a + b) (A B x) : ga a A x * ga b B x = ovl a b (∑ x ∈ range 3, (A x - B x) ^ 2) * NN (1 / (a + b)) (‖x - v3 fun k => (a * A k + b * B k) / (a + b)‖ ^ 2) := by
  rw [ga_mul h, ga_NN h, ovl, mul_assoc]
def gY (a : ℝ) (c : ℕ → ℝ) : X1 := mass a • nX (1 / a) (v3 c)
lemma gY_ap {a} (h : 0 < a) (c x) : (gY a c).1 x = ga a c x := by
  rw [ga_NN h]; /-> ⊢ ↑(gY a c) x = mass a * NN (1 / a) (‖x - v3 c‖ ^ 2) -/ simp [gY, nX, h]
lemma gY_S {a b} (h : 0 < a) (k : 0 < b) (A B) : SF (gY a A) (gY b B) = ovl a b (∑ x ∈ range 3, (A x - B x) ^ 2) := by
  simp only [SF_ap, gY_ap h, gY_ap k, ga_ovl (add_pos h k)]; /-> ⊢ ∫ (x : Space), … * NN (1 / (a + b)) (‖x - v3 fun k => (a * A k + b * B k) / (a + b)‖ ^ 2) = ovl a b (∑ x ∈ range 3, (A x - B x) ^ 2) -/ rw [integral_const_mul, NN_int (by positivity), mul_one]
lemma al_p (a) : 0 < al a := lt_max_of_lt_right (by norm_num)
lemma ps_p (a b) : 0 < ps a b := one_div_pos.2 (add_pos (al_p a) (al_p b))
def gX (a : ℕ) : X1 := gY (al a) (ce a)
lemma gX_ap (a x) : (gX a).1 x = ga (al a) (ce a) x := gY_ap (al_p a) _ _
lemma gX_mul (a b x) : (gX a).1 x * (gX b).1 x = ov a b * NN (ps a b) (‖x - v3 (pc a b)‖ ^ 2) := by
  rw [gX_ap, gX_ap, ga_ovl (add_pos (al_p a) (al_p b))]; /-> ⊢ ovl (al a) (al b) (∑ x ∈ range 3, (ce a x - ce b x) ^ 2) * NN (1 / (al a + al b)) (‖x - v3 fun k => (al a * ce a k + al b * ce b k) / (al a + al b)‖ ^ 2) = … -/ rfl
lemma S_g (a b) : SF (gX a) (gX b) = ov a b := gY_S (al_p a) (al_p b) _ _
lemma W_g {w} (h : Wt w) (a b) : WF h (gX a) (gX b) = ov a b * ∫ x, w x * NN (ps a b) (‖x - v3 (pc a b)‖ ^ 2) := by
  rw [WF_ap, ← integral_const_mul]; /-> ⊢ ∫ (x : Space), w x * (↑(gX a) x * ↑(gX b) x) = ∫ (a_1 : Space), ov a b * (w a_1 * NN (ps a b) (‖a_1 - v3 (pc a b)‖ ^ 2)) -/ exact icg fun x => by rw [gX_mul]; /-> x : Space  ⊢ w x * (ov a b * NN (ps a b) (‖x - v3 (pc a b)‖ ^ 2)) = ov a b * (w x * NN (ps a b) (‖x - v3 (pc a b)‖ ^ 2)) -/ ring
lemma ga_tmp {a} (h : 0 < a) (c) : Tmp (ga a c) := ((dec (gY a c)).of_eq fun x => (gY_ap h c x).symm).tmp
abbrev BF1 := X1 →ₗ[ℝ] X1 →ₗ[ℝ] ℝ
def UF (v : ℕ) : BF1 := WF (wtU (v3 (nuc v)))
def RF (v : ℕ) : BF1 := WF (Tmp.norm (v3 (nuc v))).wt
def PF : BF1 := WF (ga_tmp (a := 1.2) (by norm_num) (nuc 2)).wt
def PF2 : BF1 := WF (ga_tmp (a := 2.4) (by norm_num) (nuc 2)).wt
lemma U_g {v} (h : v < 3) (a b) : UF v (gX a) (gX b) = prim v a b := by
  rw [UF, W_g, int_Phi (ps_p a b), v3_d, prim, if_pos h]; /-> ⊢ ov a b * Phi (ps a b) (∑ x ∈ range 3, (pc a b x - nuc v x) ^ 2) = ov a b * Phi (ps a b) (dn a b v) -/ rfl
lemma R_g {v} (h : v < 3) (a b) : RF v (gX a) (gX b) = prim (v + 4) a b := by
  rw [RF, W_g, int_Psi (ps_p a b), v3_d, prim, if_neg (by omega), if_neg (by omega), if_pos (by omega)]; /-> ⊢ ov a b * Psi (ps a b) (∑ x ∈ range 3, (pc a b x - nuc v x) ^ 2) = ov a b * Psi (ps a b) (dn a b (v + 4 - 4)) -/ rfl
lemma P_g (a b) : PF (gX a) (gX b) = prim 8 a b := by
  rw [PF, W_g]; unfold ga; rw [int_SS (ps_p a b) (by norm_num), v3_d]; /-> ⊢ ov a b * SS (ps a b) (∑ x ∈ range 3, (pc a b x - nuc 2 x) ^ 2) 1.2 = prim 8 a b -/ rfl
lemma P2_g (a b) : PF2 (gX a) (gX b) = prim 9 a b := by
  rw [PF2, W_g]; unfold ga; rw [int_SS (ps_p a b) (by norm_num), v3_d]; /-> ⊢ ov a b * SS (ps a b) (∑ x ∈ range 3, (pc a b x - nuc 2 x) ^ 2) 2.4 = prim 9 a b -/ rfl
lemma T_g (a b) : T1 (gX a) (gX b) = prim 3 a b := by
  have h := al_p a; have k := al_p b
  --> h : 0 < al a;  k : 0 < al b
  rw [prim, if_neg (by omega), if_pos rfl, ← S_g]
  --> ⊢ (T1 (gX a)) (gX b) = (SF (gX a)) (gX b) * (al a * al b * ps a b) * (3 - 2 * (al a * al b * ps a b) * dd a b)
  simp only [gX, gY, map_smul, LinearMap.smul_apply, smul_eq_mul]
  --> ⊢ mass (al b) * (mass (al a) * (T1 (nX (1 / al a) (v3 (ce a)))) (nX (1 / al b) (v3 (ce b)))) = mass (al b) * (mass (al a) * (SF (nX (1 / al a) (v3 (ce a)))) (nX (1 / al b) (v3 (ce b)))) * (al a * al b * ps a b) * …
  rw [T_nn (by positivity) (by positivity), S_nn (by positivity) (by positivity), KK, v3_d, ps, dd]
  --> ⊢ mass (al b) * (mass (al a) * (NN (1 / al a + 1 / al b) (∑ x ∈ range 3, (ce a x - ce b x) ^ 2) * (3 / (1 / al a + 1 / al b) - (2 * ∑ x ∈ range 3, (ce a x - ce b x) ^ 2) / (1 / al a + 1 / al b) ^ 2))) = mass (al b) * (mass (al a) * NN (1 / al a + 1 / al b) (∑ x ∈ range 3, (ce a x - ce b x) ^ 2)) * (al a * al b * (1 / (al a + al b))) * (3 - 2 * (al a * al b * (1 / (al a + al b))) * ∑ x ∈ range 3, (ce a x - ce b x) ^ 2)
  generalize NN _ _ = q; field_simp; /-> q : ℝ  ⊢ mass (al b) * mass (al a) * q * (3 * (al b + al a) - al a * al b * 2 * …) * (al a + al b) ^ 2 = mass (al b) * mass (al a) * q * (al b + al a) ^ 2 * (3 * (al a + al b) - al a * al b * 2 * …) -/ ring
section
variable {X : Type} [AddCommGroup X] [Module ℝ X]
def lc (n : ℕ) (c : ℕ → ℝ) (f : ℕ → X) : X := ∑ i ∈ range n, c i • f i
lemma lc_r (L : X →ₗ[ℝ] ℝ) (n c f) : L (lc n c f) = ∑ i ∈ range n, c i * L (f i) := by simp [lc]
lemma lc_l (B : X →ₗ[ℝ] X →ₗ[ℝ] ℝ) (n c f g) : B (lc n c f) g = ∑ i ∈ range n, c i * B (f i) g := by simp [lc]
lemma lc_B (B : X →ₗ[ℝ] X →ₗ[ℝ] ℝ) (n x y f g) : B (lc n x f) (lc n y g) = bq n (fun i j => B (f i) (g j)) x y := by
  rw [lc_l]; simp only [lc_r, bq, mul_sum, mul_assoc]; sc; /-> x✝² : x✝³ ∈ range n;  x✝ : x✝¹ ∈ range n  ⊢ x x✝³ * (y x✝¹ * (B (f x✝³)) (g x✝¹)) = x x✝³ * ((B (f x✝³)) (g x✝¹) * y x✝¹) -/ ring
def vm (n : ℕ) (x : ℕ → ℝ) (M : ℕ → ℕ → ℝ) (a : ℕ) : ℝ := ∑ i ∈ range n, x i * M i a
lemma lc_lc (n m x) (M : ℕ → ℕ → ℝ) (f : ℕ → X) : lc n x (fun i => lc m (M i) f) = lc m (vm n x M) f := by
  simp only [lc, vm, smul_sum, sum_smul, mul_smul]; /-> ⊢ ∑ i ∈ range n, ∑ x_1 ∈ range m, x i • M i x_1 • f x_1 = ∑ i ∈ range m, ∑ x_1 ∈ range n, x x_1 • M x_1 i • f i -/ exact sum_comm
lemma lc_cut {n m c} (f : ℕ → X) (h : m ≤ n) (k : ∀ a < n, a < m ∨ c a = 0) : lc n c f = lc m c f :=
  (sum_subset (range_mono h) fun a p q => by rw [(k a (mem_range.1 p)).resolve_left (by simpa using q), zero_smul]).symm
end
lemma bq_s {n M} (h : ∀ i j, M i j = M j i) (x y) : bq n M x y = bq n M y x := by
  unfold bq; rw [sum_comm]; sc; rw [h]; ring
lemma bq_cg {n M x y M' x' y'} (h : ∀ i < n, ∀ j < n, M i j = M' i j) (a : ∀ i < n, x i = x' i) (b : ∀ i < n, y i = y' i) : bq n M x y = bq n M' x' y' :=
  sum_congr rfl fun i p => sum_congr rfl fun j q => by rw [mem_range] at p q; /-> p : i < n;  q : j < n  ⊢ x i * M i j * y j = x' i * M' i j * y' j -/ rw [h i p j q, a i p, b j q]
lemma bq_n (n) (M : ℕ → ℕ → ℝ) (x y : ℕ → ℝ) : ∑ a ∈ range n, x a * ∑ b ∈ range n, y b * M a b = bq n M x y := by
  simp only [bq, mul_sum]; sc; /-> x✝² : x✝³ ∈ range n;  x✝ : x✝¹ ∈ range n  ⊢ x x✝³ * (y x✝¹ * M x✝³ x✝¹) = x x✝³ * M x✝³ x✝¹ * y x✝¹ -/ ring
def ob (j : ℕ) : X1 := lc nB (OB j) gX
lemma FM_s (f i j) : FM f i j = FM f j i := by
  unfold FM; rcases lt_trichotomy i j with h | h | h
  --> h : i < j  ⊢ (if i < j then Ft f j i else Ft f i j) = if j < i then Ft f i j else Ft f j i
  · simp [h, h.not_gt]
  --> h : i = j  ⊢ (if i < j then Ft f j i else Ft f i j) = if j < i then Ft f i j else Ft f j i
  · rw [h]
  --> h : j < i  ⊢ (if i < j then Ft f j i else Ft f i j) = if j < i then Ft f i j else Ft f j i
  · simp [h, h.not_gt]
lemma FM_eq {f} (s : ∀ a b, prim f a b = prim f b a) (i j) : FM f i j = bq nB (prim f) (OB i) (OB j) := by
  simp only [FM, Ft, Fh, PR, bq_n]; split_ifs with h k
  --> h : i < j;  k : j < i  ⊢ 0 = bq nB (prim f) (OB i) (OB j)
  · omega
  --> h : i < j;  k : ¬j < i  ⊢ bq nB (prim f) (OB j) (OB i) = bq nB (prim f) (OB i) (OB j)
  · exact bq_s s _ _
  --> h : ¬i < j  ⊢ bq nB (prim f) (OB i) (OB j) = bq nB (prim f) (OB i) (OB j)
  · rfl
lemma FM_B {f} {B : BF1} (s : ∀ f g, B f g = B g f) (h : ∀ a b, B (gX a) (gX b) = prim f a b) (i j) : B (ob i) (ob j) = FM f i j := by
  rw [FM_eq fun a b => by rw [← h, s, h]]; /-> ⊢ (B (ob i)) (ob j) = bq nB (prim f) (OB i) (OB j) -/ simp only [ob, lc_B, h]
lemma T_o (i j) : T1 (ob i) (ob j) = FM 3 i j := FM_B T1_s T_g i j
lemma U_o {v} (h : v < 3) (i j) : UF v (ob i) (ob j) = FM v i j := FM_B (WF_s _) (U_g h) i j
lemma R_o {v} (h : v < 3) (i j) : RF v (ob i) (ob j) = FM (v + 4) i j := FM_B (WF_s _) (R_g h) i j
lemma P_o (i j) : PF (ob i) (ob j) = FM 8 i j := FM_B (WF_s _) P_g i j
lemma P2_o (i j) : PF2 (ob i) (ob j) = FM 9 i j := FM_B (WF_s _) P2_g i j
lemma prim7 (a b) : prim 7 a b = mass (al a) * mass (al b) * Phi (1 / al a + 1 / al b) (‖v3 (ce a) - v3 (ce b)‖ ^ 2) / (2 * π) := by rw [v3_d]; /-> ⊢ prim 7 a b = mass (al a) * mass (al b) * Phi (1 / al a + 1 / al b) (∑ x ∈ range 3, (ce a x - ce b x) ^ 2) / (2 * π) -/ rfl
lemma prim7_s (a b) : prim 7 a b = prim 7 b a := by rw [prim7, prim7, norm_sub_rev, add_comm, mul_comm (mass _)]
lemma S_o (hF : Facts) {i j} (hi : i < nB) (hj : j < nB) : SF (ob i) (ob j) = kd i j := by
  have P := hF.1.2.2.2.1
  --> P : ∀ j < nB, 0 < GS j j
  obtain ⟨e, he⟩ : ∃ e : ℕ → X1, ∀ j, e j = lc nB (OO · j) gX := ⟨_, fun _ => rfl⟩
  obtain ⟨r, hr⟩ : ∃ e : ℕ → X1, ∀ j, e j = lc nB (Oraw j) gX := ⟨_, fun _ => rfl⟩
  have E (j) : e j = r j - lc j (GSL j) e := by
    rw [funext he, lc_lc, hr]; simp only [lc, ← sum_sub_distrib, ← sub_smul]; sc; rw [OO]; /-> x✝ : x✝¹ ∈ range nB  ⊢ (Oraw j x✝¹ - ∑ k ∈ range j, GSL j k * OO x✝¹ k) • gX x✝¹ = (Oraw j x✝¹ - vm j (GSL j) (fun x x_1 => OO x_1 x) x✝¹) • gX x✝¹ -/ rfl
  have A (j) : ∀ i, j ≤ i → SF (e j) (r i) = GS j i := by
    induction j using Nat.strong_induction_on with | _ j ih => ?_
    --> ih : ∀ m < j, ∀ (i : ℕ), m ≤ i → (SF (e m)) (r i) = GS m i
    intro i h
    --> hi : i✝ < nB;  h : j ≤ i
    rw [E, GS, if_neg (by omega), map_sub, LinearMap.sub_apply, lc_l]; congr 1
    --> ⊢ (SF (r j)) (r i) = Sraw j i
    · simp only [hr, lc_B, S_g, Sraw, Sh, bq_n]
    --> ⊢ ∑ i_1 ∈ range j, GSL j i_1 * (SF (e i_1)) (r i) = ∑ k ∈ range j, GS k j / GS k k * GS k i
    · exact sum_congr rfl fun k p => by rw [mem_range] at p; /-> k : ℕ;  p : k < j  ⊢ GSL j k * (SF (e k)) (r i) = GS k j / GS k k * GS k i -/ rw [ih k p i (by omega), GSL]
  have B (j) : j < nB → ∀ k ≤ j, SF (e k) (e j) = if k = j then GS k k else 0 := by
    induction j using Nat.strong_induction_on with | _ j ih => ?_
    --> ih : ∀ m < j, m < nB → ∀ k ≤ m, (SF (e k)) (e m) = if k = m then GS k k else 0
    intro h
    --> h : j < nB
    have C (k) (p : k < j) : SF (e k) (e j) = 0 := by
      rw [E j, map_sub, lc_r, A k j p.le, sum_eq_single_of_mem k (mem_range.2 p), ih k p (by omega) k le_rfl, if_pos rfl, GSL, div_mul_cancel₀ _ (P k (by omega)).ne', sub_self]
      --> ⊢ ∀ b ∈ range j, b ≠ k → GSL j b * (SF (e k)) (e b) = 0
      intro l q n; rw [mem_range] at q
      --> l : ℕ;  q : l < j;  n : l ≠ k  ⊢ GSL j l * (SF (e k)) (e l) = 0
      rcases le_total l k with u | u
      --> u : l ≤ k
      · rw [SF_s, ih k p (by omega) l u, if_neg n, mul_zero]
      --> u : k ≤ l
      · rw [ih l q (by omega) k u, if_neg n.symm, mul_zero]
    intro k p; split_ifs with q
    --> k : ℕ;  p : k ≤ j;  q : k = j  ⊢ (SF (e k)) (e j) = GS k k
    · subst q; nth_rw 2 [E k]; rw [map_sub, lc_r, A k k le_rfl, sum_eq_zero, sub_zero]
      --> hj : j < nB;  ih : ∀ m < k, m < nB → ∀ k ≤ m, (SF (e k)) (e m) = if k = m then GS k k else 0
      --> h : k < nB;  C : ∀ k_1 < k, (SF (e k_1)) (e k) = 0;  p : k ≤ k
      --> ⊢ ∀ x ∈ range k, GSL k x * (SF (e k)) (e x) = 0
      intro l q; /-> l : ℕ;  q : l ∈ range k  ⊢ GSL k l * (SF (e k)) (e l) = 0 -/ rw [SF_s, C l (mem_range.1 q), mul_zero]
    --> k : ℕ;  p : k ≤ j;  q : ¬k = j  ⊢ (SF (e k)) (e j) = 0
    · exact C k (by omega)
  have O (j) : ob j = (√(GS j j))⁻¹ • e j := by simp only [ob, he, lc, smul_sum, OB, div_eq_inv_mul, mul_smul]
  simp only [O, map_smul, LinearMap.smul_apply, smul_eq_mul, kd]
  --> ⊢ (√(GS j j))⁻¹ * ((√(GS i i))⁻¹ * (SF (e i)) (e j)) = ↑(if i = j then 1 else 0)
  split_ifs with q
  --> q : i = j  ⊢ (√(GS j j))⁻¹ * ((√(GS i i))⁻¹ * (SF (e i)) (e j)) = ↑1
  · subst q; rw [B i hi i le_rfl, if_pos rfl, ← mul_assoc, ← mul_inv, mul_self_sqrt (P i hi).le, inv_mul_cancel₀ (P i hi).ne']; /-> hj : i < nB  ⊢ 1 = ↑1 -/ simp
  --> q : ¬i = j  ⊢ (√(GS j j))⁻¹ * ((√(GS i i))⁻¹ * (SF (e i)) (e j)) = ↑0
  rcases le_total i j with u | u
  --> u : i ≤ j
  · simp [B j hj i u, q]
  --> u : j ≤ i
  · rw [SF_s]; /-> ⊢ (√(GS j j))⁻¹ * ((√(GS i i))⁻¹ * (SF (e j)) (e i)) = ↑0 -/ simp [B i hi j u, Ne.symm q]
lemma bq_gram (n m) (A B : ℕ → ℕ → ℝ) (x y) : bq n (fun i j => ∑ a ∈ range m, A i a * B j a) x y = ∑ a ∈ range m, vm n x A a * vm n y B a := by
  rw [bq_sum n _ fun a i j => A i a * B j a]; refine sum_congr rfl fun a _ => ?_; rw [bq_one]; /-> a : ℕ;  x✝ : a ∈ range m  ⊢ (∑ i ∈ range n, A i a * x i) * ∑ i ∈ range n, B i a * y i = vm n x A a * vm n y B a -/ simp only [vm, mul_comm]
lemma bq_vm (n m M) (A B : ℕ → ℕ → ℝ) (x y) : bq n (fun i j => bq m M (A i) (B j)) x y = bq m M (vm n x A) (vm n y B) := by
  simp only [← bq_n m]; rw [bq_gram]; refine sum_congr rfl fun a _ => ?_; congr 1
  --> a : ℕ;  x✝ : a ∈ range m
  --> ⊢ vm n y (fun j a => ∑ b ∈ range m, B j b * M a b) a = ∑ b ∈ range m, vm n y B b * M a b
  simp only [vm, mul_sum, sum_mul, mul_assoc]; /-> ⊢ ∑ x ∈ range n, ∑ i ∈ range m, y x * (B x i * M a i) = ∑ b ∈ range m, ∑ x ∈ range n, y x * (B x b * M a b) -/ exact sum_comm
lemma gY_dual {ι} (I : Finset ι) (w a : ι → ℝ) (c : ι → ℕ → ℝ) (h : ∀ i, 0 < a i) (f : X1) : 2 * ∑ i ∈ I, w i * SF (gY (a i) (c i)) f ≤ T1 f f + ∑ i ∈ I, ∑ j ∈ I, w i * (mass (a i) * mass (a j) * Phi (1 / a i + 1 / a j) (‖v3 (c i) - v3 (c j)‖ ^ 2) / (2 * π)) * w j := by
  refine le_of_eq_of_le ?_ ((T_dual I (fun i => w i * mass (a i)) (1 / a ·) (v3 <| c ·) (fun i => one_div_pos.2 (h i)) f).trans_eq ?_)
  --> ⊢ 2 * ∑ i ∈ I, w i * (SF (gY (a i) (c i))) f = 2 * ∑ i ∈ I, w i * mass (a i) * (SF (nX (1 / a i) (v3 (c i)))) f
  · simp [gY, mul_assoc]
  --> ⊢ (T1 f) f + ∑ i ∈ I, ∑ j ∈ I, w i * mass (a i) * (w j * mass (a j)) * (… / (2 * π)) = (T1 f) f + ∑ i ∈ I, ∑ j ∈ I, w i * (mass (a i) * mass (a j) * Phi (1 / a i + 1 / a j) (‖v3 (c i) - v3 (c j)‖ ^ 2) / (2 * π)) * w j
  · congr 1; sc; /-> x✝³ : ι;  x✝² : x✝³ ∈ I;  x✝¹ : ι;  x✝ : x✝¹ ∈ I  ⊢ w x✝³ * mass (a x✝³) * (w x✝¹ * mass (a x✝¹)) * (Phi (1 / a x✝³ + 1 / a x✝¹) (‖v3 (c x✝³) - v3 (c x✝¹)‖ ^ 2) / (2 * π)) = w x✝³ * (mass (a x✝³) * mass (a x✝¹) * Phi (1 / a x✝³ + 1 / a x✝¹) (‖v3 (c x✝³) - v3 (c x✝¹)‖ ^ 2) / (2 * π)) * w x✝¹ -/ ring
end

end FileN1

section FileHy0
lemma Dec.comp {E F : Type} [NormedAddCommGroup E] [NormedSpace ℝ E] [NormedAddCommGroup F] [NormedSpace ℝ F] {f : F → ℝ} (h : Dec f) {p : E → F} (c : Continuous p) {K : ℝ} (k : 0 ≤ K) (l : ∀ x, 1 + ‖x‖ ≤ K * (1 + ‖p x‖)) : Dec fun x => f (p x) := by
  refine ⟨h.1.comp c, fun n => ?_⟩
  --> n : ℕ  ⊢ ∃ C, ∀ (x : E), (1 + ‖x‖) ^ n * |(fun x => f (p x)) x| ≤ C
  obtain ⟨C, H⟩ := h.2 n
  --> C : ℝ;  H : ∀ (x : F), (1 + ‖x‖) ^ n * |f x| ≤ C
  refine ⟨K ^ n * C, fun x => le_trans ?_ (mul_le_mul_of_nonneg_left (H (p x)) (by positivity))⟩
  --> x : E  ⊢ (1 + ‖x‖) ^ n * |(fun x => f (p x)) x| ≤ K ^ n * ((1 + ‖p x‖) ^ n * |f (p x)|)
  rw [← mul_assoc, ← mul_pow]; gcongr; /-> ⊢ 1 + ‖x‖ ≤ K * (1 + ‖p x‖) -/ exact l x
namespace Hy
abbrev Fn := Space → ℝ
lemma dexp {k : ℝ} (h : 0 < k) : Dec fun x : Space => Real.exp (-k * ‖x‖) := by
  refine (Dec.exp.comp (p := fun x : Space => k • x) (by fun_prop) (K := 1 + 1 / k) (by positivity) fun x => ?_).of_eq (by simp [norm_smul, abs_of_pos h])
  --> x : Space  ⊢ 1 + ‖x‖ ≤ (1 + 1 / k) * (1 + ‖k • x‖)
  simp only [norm_smul, Real.norm_of_nonneg h.le]; field_simp; /-> ⊢ (1 + ‖x‖) * k ≤ (k + 1) * (1 + ‖x‖ * k) -/ nlinarith [mul_nonneg (norm_nonneg x) (sq_nonneg k)]
def Td : Submodule ℝ Fn where
  carrier := {f | Measurable f ∧ ∃ g, Dec g ∧ ∀ x, |f x| ≤ g x}
  zero_mem' := ⟨measurable_const, _, .zero, by simp⟩
  add_mem' := fun ⟨a, _, b, c⟩ ⟨d, _, e, f⟩ => ⟨a.add d, _, b.add e, fun x => (abs_add_le _ _).trans (add_le_add (c x) (f x))⟩
  smul_mem' := fun t _ ⟨a, _, b, c⟩ => ⟨a.const_mul t, _, b.cmul |t|, fun x => by simp; gcongr; /-> ⊢ |x✝¹ x| ≤ w✝ x -/ exact c x⟩
lemma tdec {f : Fn} (h : Dec f) : f ∈ Td := ⟨h.1.measurable, _, h.abs, fun _ => le_rfl⟩
def Mu (w : Fn) := ∀ {f}, f ∈ Td → w * f ∈ Td
lemma mu {w u : Fn} (m : Measurable w) (t : Tmp u) (l : ∀ x, |w x| ≤ u x) : Mu w := fun ⟨a, _, b, c⟩ =>
  ⟨m.mul a, _, t _ b, fun x => by rw [Pi.mul_apply, abs_mul]; /-> ⊢ |w x| * |f✝ x| ≤ u x * w✝ x -/ exact mul_le_mul (l x) (c x) (abs_nonneg _) ((abs_nonneg _).trans (l x))⟩
lemma tmul {f} (h : f ∈ Td) : Mu f := by obtain ⟨a, _, b, c⟩ := h; /-> a : Measurable f;  w✝ : Space → ℝ;  b : Dec w✝;  c : ∀ (x : Space), |f x| ≤ w✝ x -/ exact mu a b.tmp c
def R : Fn := fun x => ‖x‖
def X (i : Fin 3) : Fn := fun x => x i
def N (i : Fin 3) : Fn := fun x => x i / ‖x‖
lemma tR : Tmp R := by unfold R; /-> ⊢ Tmp fun x => ‖x‖ -/ simpa using Tmp.norm (0 : Space)
lemma cle (x : Space) (i) : |x i| ≤ ‖x‖ := PiLp.norm_apply_le x i
lemma mR : Mu R := mu measurable_norm tR (by simp [R])
lemma mX (i) : Mu (X i) := mu (by fun_prop) tR (cle · i)
lemma mN (i) : Mu (N i) := mu (by unfold N; fun_prop) (Tmp.const 1) fun x => by rw [N, abs_div, abs_norm]; /-> ⊢ |x.ofLp i| / ‖x‖ ≤ 1 -/ exact div_le_one_of_le₀ (cle x i) (norm_nonneg _)
lemma ti {f} (h : f ∈ Td) : Integrable f := by obtain ⟨a, _, b, c⟩ := h; exact b.int.mono' a.aestronglyMeasurable (.of_forall c)
lemma tu {f} (h : f ∈ Td) : Integrable fun x => ‖x‖⁻¹ * f x := by
  obtain ⟨a, _, b, c⟩ := h
  --> a : Measurable f;  w✝ : Space → ℝ;  b : Dec w✝;  c : ∀ (x : Space), |f x| ≤ w✝ x
  exact (wtU 0 _ b).mono' (Measurable.aestronglyMeasurable (measurable_norm.inv.mul a)) (.of_forall fun x => by simp; gcongr; /-> x : Space  ⊢ |f x| ≤ w✝ x -/ exact c x)
def LD (i : Fin 3) (f g : Fn) := ∀ x : Space, x ≠ 0 → HasDerivAt (fun t : ℝ => f (x + t • ee i)) (g x) 0
lemma LD.mul {i f g u v} (a : LD i f g) (b : LD i u v) : LD i (f * u) (g * u + f * v) := fun x h => by simpa using (a x h).fun_mul (b x h)
lemma LD.add {i f g u v} (a : LD i f g) (b : LD i u v) : LD i (f + u) (g + v) := fun x h => (a x h).add (b x h)
lemma LD.smul {i f g} (a : LD i f g) (c : ℝ) : LD i (c • f) (c • g) := fun x h => (a x h).const_mul c
lemma LD.of {i f g v} (a : LD i f g) (e : ∀ x : Space, ‖x‖ ≠ 0 → g x = v x) : LD i f v := fun x h => e x (by simpa) ▸ a x h
lemma dX (i j) : LD i (X j) fun _ => ee i j := fun x _ => by simpa [X] using ((hasDerivAt_id (0:ℝ)).mul_const (ee i j))
lemma dR (i) : LD i R (N i) := fun x h => by
  --> ⊢ HasDerivAt (fun t => R (x + t • ee i)) (N i x) 0
  have := ((((hasDerivAt_id (0:ℝ)).smul_const (ee i)).const_add x).norm_sq).sqrt (by simpa)
  --> this : HasDerivAt (fun y => √(‖x + id y • ee i‖ ^ 2)) (2 * inner ℝ (x + id 0 • ee i) (1 • ee i) / (2 * √(‖x + id 0 • ee i‖ ^ 2))) 0
  simp [ee, EuclideanSpace.inner_single_right, mul_div_mul_left] at this; /-> this : HasDerivAt (fun y => ‖x + y • EuclideanSpace.single i 1‖) (x.ofLp i / ‖x‖) 0 -/ exact this
lemma dN (i) : LD i (N i) fun x => (1 - N i x ^ 2) / ‖x‖ := fun x h => by
  --> ⊢ HasDerivAt (fun t => N i (x + t • ee i)) ((fun x => (1 - N i x ^ 2) / ‖x‖) x) 0
  have n : ‖x‖ ≠ 0 := by simpa
  refine ((dX i i x h).div (dR i x h) (by simpa [R])).congr_deriv ?_
  --> ⊢ ((fun x => (ee i).ofLp i) x * R (x + 0 • ee i) - X i (x + 0 • ee i) * N i x) / R (x + 0 • ee i) ^ 2 = (fun x => (1 - N i x ^ 2) / ‖x‖) x
  simp [R, X, N, ee]; /-> ⊢ (‖x‖ - x.ofLp i * (x.ofLp i / ‖x‖)) / ‖x‖ ^ 2 = (1 - (x.ofLp i / ‖x‖) ^ 2) / ‖x‖ -/ field_simp
lemma ibp0 {i f g u v} (a : LD i f g) (b : LD i u v) (p : Integrable (g * u)) (q : Integrable (f * v)) (r : Integrable (f * u)) : ∫ x, f x * v x = -∫ x, g x * u x := by
  obtain ⟨j, hj⟩ := exists_ne i
  --> j : Fin 3;  hj : j ≠ i
  have A : ∀ᵐ x : Space, x j ≠ 0 := by
    have := Measure.addHaar_submodule (volume : Measure Space) (LinearMap.ker (EuclideanSpace.projₗ j)) fun h => by simpa [ee] using h.ge (Submodule.mem_top (x := ee j))
    --> this : volume ↑(EuclideanSpace.projₗ j).ker = 0
    rw [ae_iff]; simp only [not_not]; /-> ⊢ volume {a | a.ofLp j = 0} = 0 -/ exact this
  let c (f : Fn) : Fn := fun x => if x j = 0 then 0 else f x
  have E (f g : Fn) : f * g =ᵐ[volume] fun x => c f x * c g x := A.mono fun x h => by simp [c, h]
  have L {f g} (a : LD i f g) (x) : HasLineDerivAt ℝ (c f) (c g x) x (ee i) := by
    have e : ee i j = 0 := by simp [ee, hj]
    by_cases h : x j = 0
    --> h : x.ofLp j = 0
    · simpa [HasLineDerivAt, c, h, e] using hasDerivAt_const (0:ℝ) (0:ℝ)
    --> h : ¬x.ofLp j = 0
    · simpa [HasLineDerivAt, c, h, e] using a x (by rintro rfl; /-> h : ¬WithLp.ofLp 0 j = 0  ⊢ False -/ simp at h)
  refine (integral_congr_ae (E f v)).trans (Eq.trans ?_ (congrArg _ (integral_congr_ae (E g u)).symm))
  --> ⊢ ∫ (a : Space), c f a * c v a = -∫ (a : Space), c g a * c u a
  exact integral_bilinear_hasLineDerivAt_right_eq_neg_left_of_integrable (B := ContinuousLinearMap.mul ℝ ℝ) (v := ee i) (p.congr (E _ _)) (q.congr (E _ _)) (r.congr (E _ _)) (by intros; apply L a) (by intros; /-> x✝ : Space;  a✝ : x✝ ∈ tsupport (c f)  ⊢ HasLineDerivAt ℝ (c u) (c v x✝) x✝ (ee i) -/ apply L b)
abbrev Ix := ℕ × ℕ × ℕ × ℕ
def dg (a : Ix) := a.1 + a.2.1 + a.2.2.1 + a.2.2.2
def I (n : ℕ) : Finset Ix := (range 2 ×ˢ range n ×ˢ range n ×ˢ range n).filter (dg · < n)
lemma mI {n a} : a ∈ I n ↔ a.1 < 2 ∧ dg a < n := by simp only [I, mem_filter, mem_product, mem_range]; unfold dg; /-> ⊢ (a.1 < 2 ∧ a.2.1 < n ∧ a.2.2.1 < n ∧ a.2.2.2 < n) ∧ a.1 + a.2.1 + a.2.2.1 + a.2.2.2 < n ↔ a.1 < 2 ∧ a.1 + a.2.1 + a.2.2.1 + a.2.2.2 < n -/ omega
lemma Im {n m} (h : n ≤ m) : (I n : Set Ix) ⊆ I m := fun a => by simp only [mem_coe, mI]; /-> ⊢ a.1 < 2 ∧ dg a < n → a.1 < 2 ∧ dg a < m -/ omega
def mon (k : ℝ) (a : Ix) : Fn := R ^ a.1 * (X 0 ^ a.2.1 * (X 1 ^ a.2.2.1 * (X 2 ^ a.2.2.2 * fun x => Real.exp (-k * ‖x‖))))
def V (k : ℝ) (n : ℕ) := Submodule.span ℝ (mon k '' I n)
variable {k : ℝ}
lemma mV {n} (a b c d : ℕ) (h : a < 2 ∧ a + b + c + d < n) : mon k (a, b, c, d) ∈ V k n := Submodule.subset_span ⟨_, mI.2 h, rfl⟩
lemma Vs {y : Fn} {n w} (h : w ∈ V k n) (H : ∀ a b c d, a < 2 ∧ a + b + c + d < n → y * mon k (a, b, c, d) ∈ V k (n + 1)) : y * w ∈ V k (n + 1) :=
  (Submodule.span_le (p := (V k (n + 1)).comap (LinearMap.mulLeft ℝ y))).2 (by rintro _ ⟨a, h, rfl⟩; exact H _ _ _ _ (mI.1 h)) h
lemma VX (j) {n w} (h : w ∈ V k n) : X j * w ∈ V k (n + 1) := Vs h fun a b c d h => by
  --> ⊢ X j * mon k (a, b, c, d) ∈ V k (n + 1)
  obtain rfl | rfl | rfl : j = 0 ∨ j = 1 ∨ j = 2 := by omega
  --> ⊢ X 0 * mon k (a, b, c, d) ∈ V k (n + 1)
  · convert mV (k := k) (n := n + 1) a (b + 1) c d (by omega) using 1; simp only [mon]; /-> ⊢ X 0 * (R ^ a * (X 0 ^ b * (X 1 ^ c * (X 2 ^ d * fun x => Real.exp (-k * ‖x‖))))) = R ^ a * (X 0 ^ (b + 1) * (X 1 ^ c * (X 2 ^ d * fun x => Real.exp (-k * ‖x‖)))) -/ ring
  --> ⊢ X 1 * mon k (a, b, c, d) ∈ V k (n + 1)
  · convert mV (k := k) (n := n + 1) a b (c + 1) d (by omega) using 1; simp only [mon]; /-> ⊢ X 1 * (R ^ a * (X 0 ^ b * (X 1 ^ c * (X 2 ^ d * fun x => Real.exp (-k * ‖x‖))))) = R ^ a * (X 0 ^ b * (X 1 ^ (c + 1) * (X 2 ^ d * fun x => Real.exp (-k * ‖x‖)))) -/ ring
  --> ⊢ X 2 * mon k (a, b, c, d) ∈ V k (n + 1)
  · convert mV (k := k) (n := n + 1) a b c (d + 1) (by omega) using 1; simp only [mon]; /-> ⊢ X 2 * (R ^ a * (X 0 ^ b * (X 1 ^ c * (X 2 ^ d * fun x => Real.exp (-k * ‖x‖))))) = R ^ a * (X 0 ^ b * (X 1 ^ c * (X 2 ^ (d + 1) * fun x => Real.exp (-k * ‖x‖)))) -/ ring
lemma VR {n w} (h : w ∈ V k n) : R * w ∈ V k (n + 1) := Vs h fun a b c d h => by
  --> ⊢ R * mon k (a, b, c, d) ∈ V k (n + 1)
  obtain rfl | rfl : a = 0 ∨ a = 1 := by omega
  --> ⊢ R * mon k (0, b, c, d) ∈ V k (n + 1)
  · convert mV (k := k) (n := n + 1) 1 b c d (by omega) using 1; simp only [mon]; /-> ⊢ R * (R ^ 0 * (X 0 ^ b * (X 1 ^ c * (X 2 ^ d * fun x => Real.exp (-k * ‖x‖))))) = R ^ 1 * (X 0 ^ b * (X 1 ^ c * (X 2 ^ d * fun x => Real.exp (-k * ‖x‖)))) -/ ring
  --> ⊢ R * mon k (1, b, c, d) ∈ V k (n + 1)
  · convert add_mem (add_mem (mV (k := k) (n := n + 1) 0 (b + 2) c d (by omega)) (mV 0 b (c + 2) d (by omega))) (mV 0 b c (d + 2) (by omega)) using 1
    --> ⊢ R * mon k (1, b, c, d) = mon k (0, b + 2, c, d) + mon k (0, b, c + 2, d) + mon k (0, b, c, d + 2)
    simp only [mon]; rw [← mul_assoc, ← pow_succ', show R ^ (1 + 1) = X 0 ^ 2 + X 1 ^ 2 + X 2 ^ 2 from funext nsq]; /-> ⊢ (X 0 ^ 2 + X 1 ^ 2 + X 2 ^ 2) * (X 0 ^ b * (X 1 ^ c * (X 2 ^ d * fun x => Real.exp (-k * ‖x‖)))) = R ^ 0 * (X 0 ^ (b + 2) * (X 1 ^ c * (X 2 ^ d * fun x => Real.exp (-k * ‖x‖)))) + R ^ 0 * (X 0 ^ b * (X 1 ^ (c + 2) * (X 2 ^ d * fun x => Real.exp (-k * ‖x‖)))) + R ^ 0 * (X 0 ^ b * (X 1 ^ c * (X 2 ^ (d + 2) * fun x => Real.exp (-k * ‖x‖)))) -/ ring
def Q (k : ℝ) (n : ℕ) (w : Fn) := w ∈ Td ∧ w ∈ V k (n + 1) ∧ ∃ G H B : Fin 3 → Fn, ∃ C ∈ V k n,
  (∀ i, G i ∈ Td ∧ H i ∈ Td ∧ B i ∈ V k (n + 1) ∧ LD i w (G i) ∧ LD i (G i) (fun x => ‖x‖⁻¹ * H i x) ∧ ∀ x : Space, ‖x‖ ≠ 0 → B i x = ‖x‖ * G i x + k * x i * w x) ∧
  ∀ x : Space, ‖x‖ ≠ 0 → ∑ i, x i * G i x = (n - k * ‖x‖) * w x ∧ ∑ i, H i x = (k ^ 2 * ‖x‖ - 2 * k * (n + 1)) * w x + C x
macro "pw" : tactic => `(tactic| simp only [Pi.add_apply, Pi.sub_apply, Pi.mul_apply, Pi.smul_apply, Pi.zero_apply, smul_eq_mul, R, X, N, Fin.sum_univ_three, Nat.cast_succ, Nat.cast_zero])
lemma Q0 (h : 0 < k) : Q k 0 fun x => Real.exp (-k * ‖x‖) := by
  have t := tdec (dexp h)
  --> t : (fun x => Real.exp (-k * ‖x‖)) ∈ Td
  have v := mV (k := k) (n := 1) 0 0 0 0 (by omega); simp only [mon, pow_zero, one_mul] at v
  --> v : (fun x => Real.exp (-k * ‖x‖)) ∈ V k 1
  have d (i) : LD i (fun x => Real.exp (-k * ‖x‖)) ((-k) • (N i * fun x => Real.exp (-k * ‖x‖))) := fun x h => ((dR i x h).const_mul (-k)).exp.congr_deriv (by simp [R]; /-> i : Fin 3;  x : Space;  h : x ≠ 0  ⊢ Real.exp (-(k * ‖x‖)) * (k * N i x) = k * (N i x * Real.exp (-(k * ‖x‖))) -/ ring)
  generalize (fun x : Space => Real.exp (-k * ‖x‖)) = w at *
  --> w : Space → ℝ;  t : w ∈ Td;  v : w ∈ V k 1;  d : ∀ (i : Fin 3), LD i w (-k • (N i * w))  ⊢ Q k 0 w
  refine ⟨t, v, fun i => (-k) • (N i * w), fun i => N i * (N i * (k • w + k ^ 2 • (R * w))) - k • w, 0, 0, zero_mem _, fun i => ⟨Td.smul_mem _ (mN i t), sub_mem (mN i (mN i (add_mem (Td.smul_mem _ t) (Td.smul_mem _ (mR t))))) (Td.smul_mem _ t), zero_mem _, d i, (((dN i).mul (d i)).smul _).of fun x h => ?_, fun x h => ?_⟩, fun x h => ⟨?_, ?_⟩⟩ <;> pw
  --> i : Fin 3;  x : Space;  h : ‖x‖ ≠ 0
  --> ⊢ -k * ((1 - (x.ofLp i / ‖x‖) ^ 2) / ‖x‖ * w x + x.ofLp i / ‖x‖ * (-k * (x.ofLp i / ‖x‖ * w x))) = ‖x‖⁻¹ * (x.ofLp i / ‖x‖ * (x.ofLp i / ‖x‖ * (k * w x + k ^ 2 * (‖x‖ * w x))) - k * w x)
  · field_simp; /-> ⊢ -(w x * (‖x‖ ^ 2 - x.ofLp i ^ 2 + -(k * x.ofLp i ^ 2 * ‖x‖))) = w x * (x.ofLp i ^ 2 * (1 + k * ‖x‖) - ‖x‖ ^ 2) -/ ring
  --> i : Fin 3;  x : Space;  h : ‖x‖ ≠ 0  ⊢ 0 = ‖x‖ * (-k * (x.ofLp i / ‖x‖ * w x)) + k * x.ofLp i * w x
  · field_simp; /-> ⊢ 0 = k * x.ofLp i * w x * (-1 + 1) -/ ring
  --> x : Space;  h : ‖x‖ ≠ 0
  --> ⊢ x.ofLp 0 * (-k * (x.ofLp 0 / ‖x‖ * w x)) + x.ofLp 1 * (-k * (x.ofLp 1 / ‖x‖ * w x)) + x.ofLp 2 * (-k * (x.ofLp 2 / ‖x‖ * w x)) = (0 - k * ‖x‖) * w x
  · linear_combination (norm := (field_simp; ring)) k * w x / ‖x‖ * nsq x
  --> x : Space;  h : ‖x‖ ≠ 0
  --> ⊢ x.ofLp 0 / ‖x‖ * (x.ofLp 0 / ‖x‖ * (k * w x + k ^ 2 * (‖x‖ * w x))) - k * w x + (x.ofLp 1 / ‖x‖ * (x.ofLp 1 / ‖x‖ * (k * w x + k ^ 2 * (‖x‖ * w x))) - k * w x) + (x.ofLp 2 / ‖x‖ * (x.ofLp 2 / ‖x‖ * (k * w x + k ^ 2 * (‖x‖ * w x))) - k * w x) = (k ^ 2 * ‖x‖ - 2 * k * (0 + 1)) * w x + 0
  · linear_combination (norm := (field_simp; ring)) -(k + k ^ 2 * ‖x‖) * w x / ‖x‖ ^ 2 * nsq x
lemma QX (j n w) (h : Q k n w) : Q k (n + 1) (X j * w) := by
  obtain ⟨t, v, G, H, B, C, c, A, E⟩ := h
  --> t : w ∈ Td;  v : w ∈ V k (n + 1);  G H B : Fin 3 → Fn;  C : Fn;  c : C ∈ V k n
  --> A : ∀ (i : Fin 3), G i ∈ Td ∧ H i ∈ Td ∧ B i ∈ V k (n + 1) ∧ LD i w (G i) ∧ (LD i (G i) fun x => ‖x‖⁻¹ * H i x) ∧ ∀ (x : Space), ‖x‖ ≠ 0 → B i x = ‖x‖ * G i x + k * x.ofLp i * w x
  --> E : ∀ (x : Space), ‖x‖ ≠ 0 → ∑ i, x.ofLp i * G i x = (↑n - k * ‖x‖) * w x ∧ ∑ i, H i x = (k ^ 2 * ‖x‖ - 2 * k * (↑n + 1)) * w x + C x
  choose g h b d e f using A
  --> g : ∀ (i : Fin 3), G i ∈ Td;  h : ∀ (i : Fin 3), H i ∈ Td;  b : ∀ (i : Fin 3), B i ∈ V k (n + 1)
  --> d : ∀ (i : Fin 3), LD i w (G i);  e : ∀ (i : Fin 3), LD i (G i) fun x => ‖x‖⁻¹ * H i x
  --> f : ∀ (i : Fin 3) (x : Space), ‖x‖ ≠ 0 → B i x = ‖x‖ * G i x + k * x.ofLp i * w x
  refine ⟨mX j t, VX j v, fun i => ee i j • w + X j * G i, fun i => (2 * ee i j) • (R * G i) + X j * H i, fun i => ee i j • (R * w) + X j * B i, (2:ℝ) • B j + X j * C, add_mem (Submodule.smul_mem _ _ (b j)) (VX j c), fun i => ⟨add_mem (Td.smul_mem _ t) (mX j (g i)), add_mem (Td.smul_mem _ (mR (g i))) (mX j (h i)), add_mem (Submodule.smul_mem _ _ (VR v)) (VX j (b i)), (dX i j).mul (d i), (((d i).smul _).add ((dX i j).mul (e i))).of fun x h => ?_, fun x h => ?_⟩, fun x h => ?_⟩
  --> i : Fin 3;  x : Space;  h : ‖x‖ ≠ 0
  --> ⊢ ((ee i).ofLp j • G i + ((fun x => (ee i).ofLp j) * G i + X j * fun x => ‖x‖⁻¹ * H i x)) x = ‖x‖⁻¹ * (fun i => (2 * (ee i).ofLp j) • (R * G i) + X j * H i) i x
  · pw; field_simp; /-> ⊢ (ee i).ofLp j * G i x * ‖x‖ + ((ee i).ofLp j * G i x * ‖x‖ + x.ofLp j * H i x) = (ee i).ofLp j * G i x * ‖x‖ * 2 + x.ofLp j * H i x -/ ring
  --> i : Fin 3;  x : Space;  h : ‖x‖ ≠ 0
  --> ⊢ (fun i => (ee i).ofLp j • (R * w) + X j * B i) i x = ‖x‖ * (fun i => (ee i).ofLp j • w + X j * G i) i x + k * x.ofLp i * (X j * w) x
  · pw; rw [f i x h]; /-> ⊢ (ee i).ofLp j * (‖x‖ * w x) + x.ofLp j * (‖x‖ * G i x + k * x.ofLp i * w x) = ‖x‖ * ((ee i).ofLp j * w x + x.ofLp j * G i x) + k * x.ofLp i * (x.ofLp j * w x) -/ ring
  --> x : Space;  h : ‖x‖ ≠ 0
  --> ⊢ ∑ i, x.ofLp i * (fun i => (ee i).ofLp j • w + X j * G i) i x = (↑(n + 1) - k * ‖x‖) * (X j * w) x ∧ ∑ i, (fun i => (2 * (ee i).ofLp j) • (R * G i) + X j * H i) i x = (k ^ 2 * ‖x‖ - 2 * k * (↑(n + 1) + 1)) * (X j * w) x + (2 • B j + X j * C) x
  obtain ⟨p, q⟩ := E x h
  --> p : ∑ i, x.ofLp i * G i x = (↑n - k * ‖x‖) * w x
  --> q : ∑ i, H i x = (k ^ 2 * ‖x‖ - 2 * k * (↑n + 1)) * w x + C x
  have s (u : Fin 3 → ℝ) : ∑ i, ee i j * u i = u j := by simp [ee]
  simp only [Fin.sum_univ_three] at p q s; pw; constructor
  --> p : x.ofLp 0 * G 0 x + x.ofLp 1 * G 1 x + x.ofLp 2 * G 2 x = (↑n - k * ‖x‖) * w x
  --> q : H 0 x + H 1 x + H 2 x = (k ^ 2 * ‖x‖ - 2 * k * (↑n + 1)) * w x + C x
  --> s : ∀ (u : Fin 3 → ℝ), (ee 0).ofLp j * u 0 + (ee 1).ofLp j * u 1 + (ee 2).ofLp j * u 2 = u j
  --> ⊢ x.ofLp 0 * ((ee 0).ofLp j * w x + x.ofLp j * G 0 x) + x.ofLp 1 * ((ee 1).ofLp j * w x + x.ofLp j * G 1 x) + x.ofLp 2 * ((ee 2).ofLp j * w x + x.ofLp j * G 2 x) = (↑n + 1 - k * ‖x‖) * (x.ofLp j * w x)
  · linear_combination x j * p + w x * s (x ·)
  --> p : x.ofLp 0 * G 0 x + x.ofLp 1 * G 1 x + x.ofLp 2 * G 2 x = (↑n - k * ‖x‖) * w x
  --> q : H 0 x + H 1 x + H 2 x = (k ^ 2 * ‖x‖ - 2 * k * (↑n + 1)) * w x + C x
  --> s : ∀ (u : Fin 3 → ℝ), (ee 0).ofLp j * u 0 + (ee 1).ofLp j * u 1 + (ee 2).ofLp j * u 2 = u j
  --> ⊢ 2 * (ee 0).ofLp j * (‖x‖ * G 0 x) + x.ofLp j * H 0 x + (2 * (ee 1).ofLp j * (‖x‖ * G 1 x) + x.ofLp j * H 1 x) + (2 * (ee 2).ofLp j * (‖x‖ * G 2 x) + x.ofLp j * H 2 x) = (k ^ 2 * ‖x‖ - 2 * k * (↑n + 1 + 1)) * (x.ofLp j * w x) + (2 * B j x + x.ofLp j * C x)
  · linear_combination x j * q + 2 * ‖x‖ * s (G · x) - 2 * f j x h
lemma QR (n w) (h : Q k n w) : Q k (n + 1) (R * w) := by
  obtain ⟨t, v, G, H, B, C, c, A, E⟩ := h
  --> t : w ∈ Td;  v : w ∈ V k (n + 1);  G H B : Fin 3 → Fn;  C : Fn;  c : C ∈ V k n
  --> A : ∀ (i : Fin 3), G i ∈ Td ∧ H i ∈ Td ∧ B i ∈ V k (n + 1) ∧ LD i w (G i) ∧ (LD i (G i) fun x => ‖x‖⁻¹ * H i x) ∧ ∀ (x : Space), ‖x‖ ≠ 0 → B i x = ‖x‖ * G i x + k * x.ofLp i * w x
  --> E : ∀ (x : Space), ‖x‖ ≠ 0 → ∑ i, x.ofLp i * G i x = (↑n - k * ‖x‖) * w x ∧ ∑ i, H i x = (k ^ 2 * ‖x‖ - 2 * k * (↑n + 1)) * w x + C x
  choose g h b d e f using A
  --> g : ∀ (i : Fin 3), G i ∈ Td;  h : ∀ (i : Fin 3), H i ∈ Td;  b : ∀ (i : Fin 3), B i ∈ V k (n + 1)
  --> d : ∀ (i : Fin 3), LD i w (G i);  e : ∀ (i : Fin 3), LD i (G i) fun x => ‖x‖⁻¹ * H i x
  --> f : ∀ (i : Fin 3) (x : Space), ‖x‖ ≠ 0 → B i x = ‖x‖ * G i x + k * x.ofLp i * w x
  refine ⟨mR t, VR v, fun i => N i * w + R * G i, fun i => w - N i * (N i * w) + (2:ℝ) • (X i * G i) + R * H i, fun i => X i * w + R * B i, (2 + 2 * n : ℝ) • w + R * C, add_mem (Submodule.smul_mem _ _ v) (VR c), fun i => ⟨add_mem (mN i t) (mR (g i)), add_mem (add_mem (sub_mem t (mN i (mN i t))) (Td.smul_mem _ (mX i (g i)))) (mR (h i)), add_mem (VX i v) (VR (b i)), (dR i).mul (d i), (((dN i).mul (d i)).add ((dR i).mul (e i))).of fun x h => ?_, fun x h => ?_⟩, fun x h => ?_⟩
  --> i : Fin 3;  x : Space;  h : ‖x‖ ≠ 0
  --> ⊢ ((fun x => (1 - N i x ^ 2) / ‖x‖) * w + N i * G i + (N i * G i + R * fun x => ‖x‖⁻¹ * H i x)) x = ‖x‖⁻¹ * (fun i => w - N i * (N i * w) + 2 • (X i * G i) + R * H i) i x
  · pw; field_simp; /-> ⊢ (‖x‖ ^ 2 - x.ofLp i ^ 2) * w x + x.ofLp i * ‖x‖ ^ 2 * G i x + ‖x‖ ^ 2 * (x.ofLp i * G i x + ‖x‖ * H i x) = (‖x‖ ^ 2 - x.ofLp i ^ 2) * w x + x.ofLp i * ‖x‖ ^ 2 * G i x * 2 + ‖x‖ ^ 3 * H i x -/ ring
  --> i : Fin 3;  x : Space;  h : ‖x‖ ≠ 0
  --> ⊢ (fun i => X i * w + R * B i) i x = ‖x‖ * (fun i => N i * w + R * G i) i x + k * x.ofLp i * (R * w) x
  · pw; rw [f i x h]; field_simp; /-> ⊢ x.ofLp i * w x + ‖x‖ * (‖x‖ * G i x + x.ofLp i * w x * k) = x.ofLp i * w x + ‖x‖ ^ 2 * G i x + x.ofLp i * w x * ‖x‖ * k -/ ring
  --> x : Space;  h : ‖x‖ ≠ 0
  --> ⊢ ∑ i, x.ofLp i * (fun i => N i * w + R * G i) i x = (↑(n + 1) - k * ‖x‖) * (R * w) x ∧ ∑ i, (fun i => w - N i * (N i * w) + 2 • (X i * G i) + R * H i) i x = (k ^ 2 * ‖x‖ - 2 * k * (↑(n + 1) + 1)) * (R * w) x + ((2 + 2 * ↑n) • w + R * C) x
  obtain ⟨p, q⟩ := E x h
  --> p : ∑ i, x.ofLp i * G i x = (↑n - k * ‖x‖) * w x
  --> q : ∑ i, H i x = (k ^ 2 * ‖x‖ - 2 * k * (↑n + 1)) * w x + C x
  simp only [Fin.sum_univ_three] at p q; pw; constructor
  --> p : x.ofLp 0 * G 0 x + x.ofLp 1 * G 1 x + x.ofLp 2 * G 2 x = (↑n - k * ‖x‖) * w x
  --> q : H 0 x + H 1 x + H 2 x = (k ^ 2 * ‖x‖ - 2 * k * (↑n + 1)) * w x + C x
  --> ⊢ x.ofLp 0 * (x.ofLp 0 / ‖x‖ * w x + ‖x‖ * G 0 x) + x.ofLp 1 * (x.ofLp 1 / ‖x‖ * w x + ‖x‖ * G 1 x) + x.ofLp 2 * (x.ofLp 2 / ‖x‖ * w x + ‖x‖ * G 2 x) = (↑n + 1 - k * ‖x‖) * (‖x‖ * w x)
  · linear_combination (norm := (field_simp; ring)) ‖x‖ * p - w x / ‖x‖ * nsq x
  --> p : x.ofLp 0 * G 0 x + x.ofLp 1 * G 1 x + x.ofLp 2 * G 2 x = (↑n - k * ‖x‖) * w x
  --> q : H 0 x + H 1 x + H 2 x = (k ^ 2 * ‖x‖ - 2 * k * (↑n + 1)) * w x + C x
  --> ⊢ w x - x.ofLp 0 / ‖x‖ * (x.ofLp 0 / ‖x‖ * w x) + 2 * (x.ofLp 0 * G 0 x) + ‖x‖ * H 0 x + (w x - x.ofLp 1 / ‖x‖ * (x.ofLp 1 / ‖x‖ * w x) + 2 * (x.ofLp 1 * G 1 x) + ‖x‖ * H 1 x) + (w x - x.ofLp 2 / ‖x‖ * (x.ofLp 2 / ‖x‖ * w x) + 2 * (x.ofLp 2 * G 2 x) + ‖x‖ * H 2 x) = (k ^ 2 * ‖x‖ - 2 * k * (↑n + 1 + 1)) * (‖x‖ * w x) + ((2 + 2 * ↑n) * w x + ‖x‖ * C x)
  · linear_combination (norm := (field_simp; ring)) ‖x‖ * q + 2 * p + w x / ‖x‖ ^ 2 * nsq x
lemma Qm (h : 0 < k) (a) : Q k (dg a) (mon k a) := by
  have P {y : Fn} (H : ∀ n w, Q k n w → Q k (n + 1) (y * w)) (m) {n w} (h : Q k n w) : Q k (n + m) (y ^ m * w) := by
    induction m with
    --> ⊢ Q k (n + 0) (y ^ 0 * w)
    | zero => simpa
    --> i : Q k (n + m) (y ^ m * w)  ⊢ Q k (n + (m + 1)) (y ^ (m + 1) * w)
    | succ m i => rw [pow_succ', mul_assoc]; /-> ⊢ Q k (n + (m + 1)) (y * (y ^ m * w)) -/ exact H _ _ i
  rw [show dg a = 0 + a.2.2.2 + a.2.2.1 + a.2.1 + a.1 by unfold dg; /-> ⊢ a.1 + a.2.1 + a.2.2.1 + a.2.2.2 = 0 + a.2.2.2 + a.2.2.1 + a.2.1 + a.1 -/ omega]
  --> ⊢ Q k (0 + a.2.2.2 + a.2.2.1 + a.2.1 + a.1) (mon k a)
  exact P QR _ (P (QX 0) _ (P (QX 1) _ (P (QX 2) _ (Q0 h))))
lemma moments (h : 0 < k) (M : Submonoid Fn) (r : R ∈ M) (c : ∀ i, X i ∈ M) (g : Fn) (H : ∀ p ∈ M, Integrable (fun x => Real.exp (k * ‖x‖) * (p x * g x)) ∧ ∫ x, p x * g x = 0) : g =ᵐ[volume] 0 := by
  let P (g : Fn) := ∀ p ∈ M, Integrable (fun x => Real.exp (k * ‖x‖) * (p x * g x)) ∧ ∫ x, p x * g x = 0
  have B {f : Fn} (i : Integrable f) : Integrable fun x => Real.exp (-k * ‖x‖) * f x := i.bdd_mul (dexp h).1.aestronglyMeasurable (.of_forall (dexp h).bdd.choose_spec)
  have I {g} (H : P g) (p) (m : p ∈ M) : Integrable fun x => p x * g x := (B (H p m).1).ofe fun x => by rw [← mul_assoc, ← Real.exp_add]; /-> H✝ : ∀ p ∈ M, Integrable (fun x => Real.exp (k * ‖x‖) * (p x * g✝ x)) volume ∧ ∫ (x : Space), p x * g✝ x = 0;  H : P g;  p : Fn;  m : p ∈ M;  x : Space  ⊢ p x * g x = Real.exp (-k * ‖x‖ + k * ‖x‖) * (p x * g x) -/ simp
  have E (g) (H : P g) : P fun x => Real.exp (-k * ‖x‖) * g x := fun p m => by
    --> H✝ : ∀ p ∈ M, Integrable (fun x => Real.exp (k * ‖x‖) * (p x * g✝ x)) volume ∧ ∫ (x : Space), p x * g✝ x = 0
    --> H : P g;  p : Fn;  m : p ∈ M
    --> ⊢ Integrable (fun x => Real.exp (k * ‖x‖) * (p x * (fun x => Real.exp (-k * ‖x‖) * g x) x)) volume ∧ ∫ (x : Space), p x * (fun x => Real.exp (-k * ‖x‖) * g x) x = 0
    refine ⟨(B (H p m).1).ofe fun x => by ring, ?_⟩
    --> ⊢ ∫ (x : Space), p x * (fun x => Real.exp (-k * ‖x‖) * g x) x = 0
    have s (t : ℝ) : HasSum (fun n : ℕ => t ^ n / n.factorial) (Real.exp t) := Real.exp_eq_exp_ℝ ▸ NormedSpace.expSeries_div_hasSum_exp t
    have := hasSum_integral_of_dominated_convergence (μ := volume) (F := fun (n : ℕ) (x : Space) => (-k * ‖x‖) ^ n / n.factorial * (p x * g x)) (fun n x => (k * ‖x‖) ^ n / n.factorial * |p x * g x|)
      (fun n => (Continuous.aestronglyMeasurable (by fun_prop)).mul (I H p m).1) (fun n => .of_forall fun x => by simp [abs_of_pos h]) (.of_forall fun x => ((s _).mul_right _).summable)
      ((H p m).1.abs.ofe fun x => by rw [((s _).mul_right _).tsum_eq]; simp) (.of_forall fun x => (s _).mul_right _)
    --> this : HasSum (fun n => ∫ (a : Space), (-k * ‖a‖) ^ n / ↑n.factorial * (p a * g a)) (∫ (a : Space), Real.exp (-k * ‖a‖) * (p a * g a))
    refine (icg fun x => by ring).trans (this.unique ?_)
    --> ⊢ HasSum (fun n => ∫ (a : Space), (-k * ‖a‖) ^ n / ↑n.factorial * (p a * g a)) 0
    convert hasSum_zero with n
    --> n : ℕ  ⊢ ∫ (a : Space), (-k * ‖a‖) ^ n / ↑n.factorial * (p a * g a) = 0
    rw [← mul_zero ((-k) ^ n / n.factorial), ← (H _ (mul_mem (pow_mem r n) m)).2, ← integral_const_mul]
    --> ⊢ … = ∫ (a : Space), (-k) ^ n / ↑n.factorial * ((R ^ n * p) a * g a)
    exact icg fun x => by simp only [Pi.mul_apply, Pi.pow_apply, R, mul_pow]; /-> x : Space  ⊢ (-k) ^ n * ‖x‖ ^ n / ↑n.factorial * (p x * g x) = (-k) ^ n / ↑n.factorial * (‖x‖ ^ n * p x * g x) -/ ring
  let A : StarSubalgebra ℝ (BoundedContinuousFunction Space ℝ) :=
    { carrier := {b | ∀ g, P g → P fun x => b x * g x}
      mul_mem' := fun a b g H => by simpa [mul_assoc] using a _ (b g H)
      add_mem' := fun {u v} a b g H p m => by
        --> H✝ : ∀ p ∈ M, Integrable (fun x => Real.exp (k * ‖x‖) * (p x * g✝ x)) volume ∧ ∫ (x : Space), p x * g✝ x = 0
        --> u v : BoundedContinuousFunction Space ℝ;  a : u ∈ {b | ∀ (g : Fn), P g → P fun x => b x * g x}
        --> b : v ∈ {b | ∀ (g : Fn), P g → P fun x => b x * g x};  H : P g;  p : Fn;  m : p ∈ M
        --> ⊢ Integrable (fun x => Real.exp (k * ‖x‖) * (p x * (fun x => (u + v) x * g x) x)) volume ∧ ∫ (x : Space), p x * (fun x => (u + v) x * g x) x = 0
        simp only [BoundedContinuousFunction.add_apply, add_mul, mul_add]
        --> ⊢ Integrable (fun x => Real.exp (k * ‖x‖) * (p x * (u x * g x)) + Real.exp (k * ‖x‖) * (p x * (v x * g x))) volume ∧ ∫ (x : Space), p x * (u x * g x) + p x * (v x * g x) = 0
        exact ⟨(a g H p m).1.add (b g H p m).1, by rw [integral_add (I (a g H) p m) (I (b g H) p m), (a g H p m).2, (b g H p m).2, add_zero]⟩
      algebraMap_mem' := fun t g H p m => ⟨((H p m).1.const_mul t).ofe fun x => by simp; ring, by simp [mul_left_comm _ t, integral_const_mul, (H p m).2]⟩
      star_mem' := fun a => a }
  have gi : Integrable g := by simpa using I H 1 (one_mem _)
  have := isFiniteMeasure_withDensity_ofReal gi.2; have := isFiniteMeasure_withDensity_ofReal gi.neg.2
  --> this✝ : IsFiniteMeasure (volume.withDensity fun x => ENNReal.ofReal (g x))
  --> this : IsFiniteMeasure (volume.withDensity fun x => ENNReal.ofReal ((-g) x))
  have e := ext_of_forall_mem_subalgebra_integral_eq_of_polish (P := volume.withDensity fun x => .ofReal (g x)) (P' := volume.withDensity fun x => .ofReal ((-g) x)) (A := A) ?_ ?_
  --> e : (volume.withDensity fun x => ENNReal.ofReal (g x)) = volume.withDensity fun x => ENNReal.ofReal ((-g) x)
  · filter_upwards [(withDensity_eq_iff_of_sigmaFinite gi.aemeasurable.ennreal_ofReal gi.neg.aemeasurable.ennreal_ofReal).1 e] with x e
    --> x : Space;  e : ENNReal.ofReal (g x) = ENNReal.ofReal ((-g) x)  ⊢ g x = 0 x
    have := congrArg ENNReal.toReal e
    --> this : (ENNReal.ofReal (g x)).toReal = (ENNReal.ofReal ((-g) x)).toReal
    simp only [ENNReal.toReal_ofReal', Pi.neg_apply] at this
    --> this : max (g x) 0 = max (-g x) 0
    rw [← max_zero_sub_max_neg_zero_eq_self (g x), this]; /-> ⊢ max (-g x) 0 - max (-g x) 0 = 0 x -/ simp
  --> ⊢ (StarSubalgebra.map (BoundedContinuousFunction.toContinuousMapStarₐ ℝ) A).SeparatesPoints
  · intro x y n; by_contra! K
    --> x y : Space;  n : x ≠ y
    --> K : ∀ f ∈ (fun f => ⇑f) '' ↑(StarSubalgebra.map (BoundedContinuousFunction.toContinuousMapStarₐ ℝ) A).toSubalgebra, f x = f y
    --> ⊢ False
    have S {f : Fn} (d : Dec f) (a : ∀ g, P g → P fun x => f x * g x) : f x = f y := K f ⟨⟨f, d.1⟩, ⟨.ofNormedAddCommGroup f d.1 _ d.bdd.choose_spec, a, rfl⟩, rfl⟩
    refine n (PiLp.ext fun i => ?_)
    --> i : Fin 3  ⊢ x.ofLp i = y.ofLp i
    have a := S (dexp h) E
    --> a : Real.exp (-k * ‖x‖) = Real.exp (-k * ‖y‖)
    have b := S (Tmp.co i 0 _ (dexp h)) fun g H p m => by simpa [X, mul_assoc] using E g H _ (mul_mem m (c i))
    --> b : (fun x => x.ofLp i - 0) x * Real.exp (-k * ‖x‖) = (fun x => x.ofLp i - 0) y * Real.exp (-k * ‖y‖)
    beta_reduce at a b; rw [a] at b; /-> b : (x.ofLp i - 0) * Real.exp (-k * ‖y‖) = (y.ofLp i - 0) * Real.exp (-k * ‖y‖) -/ simpa using b
  --> ⊢ ∀ g_1 ∈ A, (∫ (x : Space), g_1 x ∂volume.withDensity fun x => ENNReal.ofReal (g x)) = ∫ (x : Space), g_1 x ∂volume.withDensity fun x => ENNReal.ofReal ((-g) x)
  · intro b m
    --> b : BoundedContinuousFunction Space ℝ;  m : b ∈ A  ⊢ (∫ (x : Space), b x ∂…) = ∫ (x : Space), b x ∂…
    have J {g : Fn} (i : Integrable g) : Integrable fun x => max (g x) 0 * b x := i.pos_part.mul_bdd b.continuous.aestronglyMeasurable (.of_forall b.norm_coe_le_norm)
    rw [integral_withDensity_eq_integral_toReal_smul₀ gi.aemeasurable.ennreal_ofReal (by simp), integral_withDensity_eq_integral_toReal_smul₀ gi.neg.aemeasurable.ennreal_ofReal (by simp)]
    --> ⊢ ∫ (x : Space), (ENNReal.ofReal (g x)).toReal • b x = ∫ (x : Space), (ENNReal.ofReal ((-g) x)).toReal • b x
    simp only [ENNReal.toReal_ofReal', smul_eq_mul]
    --> ⊢ ∫ (x : Space), max (g x) 0 * b x = ∫ (x : Space), max ((-g) x) 0 * b x
    rw [← sub_eq_zero, ← integral_sub (J gi) (J gi.neg)]
    --> ⊢ ∫ (a : Space), max (g a) 0 * b a - max ((-g) a) 0 * b a = 0
    exact (icg fun x => by rw [← sub_mul]; simp [mul_comm]).trans (m g H 1 (one_mem _)).2
lemma ladder {Y H : Type} [AddCommGroup Y] [Module ℝ Y] [NormedAddCommGroup H] [InnerProductSpace ℝ H] (J : Y →ₗ[ℝ] H) (A : Y →ₗ[ℝ] Y →ₗ[ℝ] ℝ) (s : ∀ f g, A f g = A g f) (p : ∀ f, 0 ≤ A f f) (W : ℕ → Submodule ℝ Y) (m : Monotone W) (fd : ∀ n, FiniteDimensional ℝ (W n)) (hk : 0 < k)
    (K : ∀ n, ∀ w ∈ W (n + 1), ∃ c ∈ W n, ∀ y, A w y = 2 * k * (n + 1) * inner ℝ (J w) (J y) - inner ℝ (J c) (J y)) (n f) (o : ∀ w ∈ W n, inner ℝ (J w) (J f) = 0) (d : J f ∈ (⨆ n, (W n).map J).topologicalClosure) : 2 * k * (n + 1) * ‖J f‖ ^ 2 ≤ A f f := by
  set l := 2 * k * (n + 1) with hl
  --> ⊢ l * ‖J f‖ ^ 2 ≤ (A f) f
  have l0 : 0 < l := by positivity
  have S (j) (h : n ≤ j) : ∃ g, f - g ∈ W j ∧ (∀ w ∈ W j, inner ℝ (J w) (J g) = 0) ∧ A g g - l * ‖J g‖ ^ 2 ≤ A f f - l * ‖J f‖ ^ 2 := by
    induction j, h using Nat.le_induction with
    --> ⊢ ∃ g, f - g ∈ W n ∧ (∀ w ∈ W n, inner ℝ (J w) (J g) = 0) ∧ (A g) g - l * ‖J g‖ ^ 2 ≤ (A f) f - l * ‖J f‖ ^ 2
    | base => exact ⟨f, by simp, o, le_rfl⟩
    | succ j h i =>
      --> i : ∃ g, f - g ∈ W j ∧ (∀ w ∈ W j, inner ℝ (J w) (J g) = 0) ∧ (A g) g - l * ‖J g‖ ^ 2 ≤ (A f) f - l * ‖J f‖ ^ 2
      --> ⊢ ∃ g, f - g ∈ W (j + 1) ∧ (∀ w ∈ W (j + 1), inner ℝ (J w) (J g) = 0) ∧ …
      obtain ⟨g, a, b, c⟩ := i
      --> g : Y;  a : f - g ∈ W j;  b : ∀ w ∈ W j, inner ℝ (J w) (J g) = 0
      --> c : (A g) g - l * ‖J g‖ ^ 2 ≤ (A f) f - l * ‖J f‖ ^ 2
      obtain ⟨_, ⟨w, hw, rfl⟩, e⟩ := Submodule.HasOrthogonalProjection.exists_orthogonal (K := (W (j + 1)).map J) (J g)
      --> w : Y;  hw : w ∈ ↑(W (j + 1));  e : J g - J w ∈ (Submodule.map J (W (j + 1)))ᗮ
      obtain ⟨g, rfl⟩ : ∃ u, g = w + u := ⟨g - w, by simp⟩
      have O (v) (h : v ∈ W (j + 1)) : inner ℝ (J v) (J g) = 0 := by simpa using e _ ⟨v, h, rfl⟩
      refine ⟨g, by convert add_mem (m j.le_succ a) hw using 1; abel, O, le_trans ?_ c⟩
      --> ⊢ (A g) g - l * ‖J g‖ ^ 2 ≤ (A (w + g)) (w + g) - l * ‖J (w + g)‖ ^ 2
      obtain ⟨v, hv, E⟩ := K j w hw
      --> v : Y;  hv : v ∈ W j
      --> E : ∀ (y : Y), (A w) y = 2 * k * (↑j + 1) * inner ℝ (J w) (J y) - inner ℝ (J v) (J y)
      have b := b v hv; have o := O v (m j.le_succ hv)
      --> b : inner ℝ (J v) (J (w + g)) = 0;  o : inner ℝ (J v) (J g) = 0
      rw [map_add, inner_add_right, o, add_zero] at b
      --> b : inner ℝ (J v) (J w) = 0
      simp only [map_add, LinearMap.add_apply, s g w]
      --> ⊢ (A g) g - l * ‖J g‖ ^ 2 ≤ (A w) w + (A w) g + ((A w) g + (A g) g) - l * ‖J w + J g‖ ^ 2
      rw [E, E, norm_add_sq_real, o, b, O w hw, real_inner_self_eq_norm_sq]
      --> ⊢ (A g) g - l * ‖J g‖ ^ 2 ≤ 2 * k * (↑j + 1) * ‖J w‖ ^ 2 - 0 + (2 * k * (↑j + 1) * 0 - 0) + (2 * k * (↑j + 1) * 0 - 0 + (A g) g) - l * (‖J w‖ ^ 2 + 2 * 0 + ‖J g‖ ^ 2)
      have : l * ‖J w‖ ^ 2 ≤ 2 * k * (j + 1) * ‖J w‖ ^ 2 := by rw [hl]; /-> ⊢ 2 * k * (↑n + 1) * ‖J w‖ ^ 2 ≤ 2 * k * (↑j + 1) * ‖J w‖ ^ 2 -/ gcongr
      linarith
  have := closure_minimal (t := {v | l * ‖J f‖ ^ 2 ≤ A f f + l * ‖J f - v‖ ^ 2}) ?_ (isClosed_le (by fun_prop) (by fun_prop)) d
  --> this : J f ∈ {v | l * ‖J f‖ ^ 2 ≤ (A f) f + l * ‖J f - v‖ ^ 2}
  · simpa using this
  --> ⊢ ↑(⨆ n, Submodule.map J (W n)).toAddSubmonoid ⊆ {v | l * ‖J f‖ ^ 2 ≤ (A f) f + l * ‖J f - v‖ ^ 2}
  rw [← Submodule.map_iSup]; rintro _ ⟨w, h, rfl⟩
  --> w : Y;  h : w ∈ ↑(⨆ i, W i)  ⊢ J w ∈ {v | l * ‖J f‖ ^ 2 ≤ (A f) f + l * ‖J f - v‖ ^ 2}
  obtain ⟨j, h⟩ := (Submodule.mem_iSup_of_directed _ m.directed_le).1 h
  --> j : ℕ;  h : w ∈ W j
  obtain ⟨g, a, b, c⟩ := S (n + j) (by omega)
  --> g : Y;  a : f - g ∈ W (n + j);  b : ∀ w ∈ W (n + j), inner ℝ (J w) (J g) = 0
  --> c : (A g) g - l * ‖J g‖ ^ 2 ≤ (A f) f - l * ‖J f‖ ^ 2
  show _ ≤ _ + l * ‖J f - J w‖ ^ 2
  --> ⊢ l * ‖J f‖ ^ 2 ≤ (A f) f + l * ‖J f - J w‖ ^ 2
  rw [show J f - J w = J (f - g - w) + J g by simp; abel, norm_add_sq_real, b _ (sub_mem a (m (by omega) h))]
  --> ⊢ l * ‖J f‖ ^ 2 ≤ (A f) f + l * (‖J (f - g - w)‖ ^ 2 + 2 * 0 + ‖J g‖ ^ 2)
  nlinarith [p g, mul_nonneg l0.le (sq_nonneg ‖J (f - g - w)‖)]
lemma l2 (f : Td) : MemLp (fun x => √‖x‖⁻¹ * f.1 x) 2 := by
  have := f.2.1
  --> this : Measurable ↑f
  rw [memLp_two_iff_integrable_sq (Measurable.aestronglyMeasurable (by exact (measurable_norm.inv.sqrt).mul this))]
  --> ⊢ Integrable (fun x => (√‖x‖⁻¹ * ↑f x) ^ 2) volume
  exact (tu (tmul f.2 f.2)).ofe fun x => by rw [mul_pow, Real.sq_sqrt (by positivity), sq]; /-> x : Space  ⊢ ‖x‖⁻¹ * (↑f x * ↑f x) = ‖x‖⁻¹ * (↑f * ↑f) x -/ rfl
def J0 : Td →ₗ[ℝ] Lp ℝ 2 (volume : Measure Space) where
  toFun f := (l2 f).toLp
  map_add' f g := by rw [← MemLp.toLp_add]; congr 1; ext x; /-> x : Space  ⊢ √‖x‖⁻¹ * ↑(f + g) x = ((fun x => √‖x‖⁻¹ * ↑f x) + fun x => √‖x‖⁻¹ * ↑g x) x -/ simp [mul_add]
  map_smul' c f := by rw [← MemLp.toLp_const_smul]; congr 1; ext x; simp; /-> x : Space  ⊢ (√‖x‖)⁻¹ * (c * ↑f x) = c * ((√‖x‖)⁻¹ * ↑f x) -/ ring
lemma J0_i (f : Td) (h) : inner ℝ (J0 f) h = ∫ x, √‖x‖⁻¹ * f.1 x * h x :=
  integral_congr_ae ((l2 f).coeFn_toLp.mono fun x e => by show h x * (l2 f).toLp _ x = _; /-> ⊢ ↑↑h x * ↑↑(MemLp.toLp (fun x => √‖x‖⁻¹ * ↑f x) ⋯) x = (fun x => √‖x‖⁻¹ * ↑f x * ↑↑h x) x -/ rw [e, mul_comm])
lemma J0_J (f g : Td) : inner ℝ (J0 f) (J0 g) = ∫ x, ‖x‖⁻¹ * (f.1 x * g.1 x) := by
  rw [J0_i]; refine integral_congr_ae ((l2 g).coeFn_toLp.mono fun x e => ?_)
  --> x : Space;  e : ↑↑(MemLp.toLp (fun x => √‖x‖⁻¹ * ↑g x) ⋯) x = (fun x => √‖x‖⁻¹ * ↑g x) x
  --> ⊢ (fun x => √‖x‖⁻¹ * ↑f x * ↑↑(J0 g) x) x = (fun x => ‖x‖⁻¹ * (↑f x * ↑g x)) x
  show _ * (l2 g).toLp _ x = _; /-> ⊢ √‖x‖⁻¹ * ↑f x * ↑↑(MemLp.toLp (fun x => √‖x‖⁻¹ * ↑g x) ⋯) x = (fun x => ‖x‖⁻¹ * (↑f x * ↑g x)) x -/ rw [e, mul_mul_mul_comm, Real.mul_self_sqrt (by positivity)]
def S0 : Td →ₗ[ℝ] Td →ₗ[ℝ] ℝ := mkB (fun f g => ∫ x, (f.1 * g.1) x) (fun f g => by rw [mul_comm])
  (fun f g h => by rw [← integral_add (ti (tmul f.2 h.2)) (ti (tmul g.2 h.2))]; simp [add_mul]) (fun c f g => by simp [← integral_const_mul, mul_assoc])
def Y : Submodule ℝ (Td × (Fin 3 → Td)) where
  carrier := {y | ∀ i, LD i y.1 (y.2 i)}
  zero_mem' _ _ _ := hasDerivAt_const _ (0:ℝ)
  add_mem' a b i := (a i).add (b i)
  smul_mem' c _ a i := (a i).smul c
def p0 : Y →ₗ[ℝ] Td := LinearMap.fst _ _ _ ∘ₗ Y.subtype
def p1 (i : Fin 3) : Y →ₗ[ℝ] Td := LinearMap.proj i ∘ₗ LinearMap.snd _ _ _ ∘ₗ Y.subtype
def AY (k : ℝ) : Y →ₗ[ℝ] Y →ₗ[ℝ] ℝ := ∑ i, S0.compl₁₂ (p1 i) (p1 i) + k ^ 2 • S0.compl₁₂ p0 p0
lemma AY_ap (f g) : AY k f g = ∑ i, S0 (p1 i f) (p1 i g) + k ^ 2 * S0 (p0 f) (p0 g) := by simp [AY]
lemma weak {n w} (q : Q k n w) : ∃ e : Y, (p0 e).1 = w ∧ ∃ C ∈ V k n, ∀ c : Td, c.1 = C → ∀ y, AY k e y = 2 * k * (n + 1) * inner ℝ (J0 (p0 e)) (J0 (p0 y)) - inner ℝ (J0 c) (J0 (p0 y)) := by
  obtain ⟨t, v, G, H, B, C, hC, A, E⟩ := q
  --> t : w ∈ Td;  v : w ∈ V k (n + 1);  G H B : Fin 3 → Fn;  C : Fn;  hC : C ∈ V k n
  --> A : ∀ (i : Fin 3), G i ∈ Td ∧ H i ∈ Td ∧ B i ∈ V k (n + 1) ∧ LD i w (G i) ∧ (LD i (G i) fun x => ‖x‖⁻¹ * H i x) ∧ ∀ (x : Space), ‖x‖ ≠ 0 → B i x = ‖x‖ * G i x + k * x.ofLp i * w x
  --> E : ∀ (x : Space), ‖x‖ ≠ 0 → ∑ i, x.ofLp i * G i x = (↑n - k * ‖x‖) * w x ∧ ∑ i, H i x = (k ^ 2 * ‖x‖ - 2 * k * (↑n + 1)) * w x + C x
  choose g h b d e f using A
  --> g : ∀ (i : Fin 3), G i ∈ Td;  h : ∀ (i : Fin 3), H i ∈ Td;  b : ∀ (i : Fin 3), B i ∈ V k (n + 1)
  --> d : ∀ (i : Fin 3), LD i w (G i);  e : ∀ (i : Fin 3), LD i (G i) fun x => ‖x‖⁻¹ * H i x
  --> f : ∀ (i : Fin 3) (x : Space), ‖x‖ ≠ 0 → B i x = ‖x‖ * G i x + k * x.ofLp i * w x
  let u : Y := ⟨(⟨w, t⟩, fun i => ⟨_, g i⟩), d⟩
  refine ⟨u, rfl, C, hC, ?_⟩; rintro c rfl y
  --> c : ↥Td;  hC : ↑c ∈ V k n;  E : ∀ (x : Space), ‖x‖ ≠ 0 → … ∧ ∑ i, H i x = … + ↑c x;  y : ↥Y
  --> ⊢ ((AY k) u) y = 2 * k * (↑n + 1) * inner ℝ (J0 (p0 u)) (J0 (p0 y)) - inner ℝ (J0 c) (J0 (p0 y))
  have z : ∀ᵐ x : Space, ‖x‖ ≠ 0 := by simp [ae_iff]
  have a (i) : S0 (p1 i u) (p1 i y) = -inner ℝ (J0 ⟨_, h i⟩) (J0 (p0 y)) := by
    rw [J0_J]; simp only [← mul_assoc]
    --> ⊢ (S0 ((p1 i) u)) ((p1 i) y) = -∫ (x : Space), ‖x‖⁻¹ * H i x * ↑(p0 y) x
    exact ibp0 (e i) (y.2 i) ((tu (tmul (h i) (p0 y).2)).ofe fun x => mul_assoc _ _ _) (ti (tmul (g i) (p1 i y).2)) (ti (tmul (g i) (p0 y).2))
  --> a : ∀ (i : Fin 3), (S0 ((p1 i) u)) ((p1 i) y) = -inner ℝ (J0 ⟨H i, ⋯⟩) (J0 (p0 y))
  have b : k ^ 2 * S0 (p0 u) (p0 y) = inner ℝ (J0 (∑ i, ⟨_, h i⟩ + (2 * k * (n + 1)) • p0 u - c)) (J0 (p0 y)) := by
    rw [J0_J]; refine (integral_const_mul _ _).symm.trans (integral_congr_ae (z.mono fun x h => ?_))
    --> x : Space;  h : ‖x‖ ≠ 0
    --> ⊢ (fun a => k ^ 2 * (↑(p0 u) * ↑(p0 y)) a) x = (fun x => ‖x‖⁻¹ * (↑… x * ↑(p0 y) x)) x
    simp [(E x h).2, show (p0 u).1 = w from rfl]; field_simp; /-> ⊢ k ^ 2 * w x * ↑(p0 y) x * ‖x‖ = ↑(p0 y) x * (k * w x * (k * ‖x‖ - 2 * (↑n + 1)) + ↑c x + k * w x * 2 * (↑n + 1) - ↑c x) -/ ring
  --> b : k ^ 2 * (S0 (p0 u)) (p0 y) = inner ℝ (J0 (∑ i, ⟨H i, ⋯⟩ + (2 * k * (↑n + 1)) • p0 u - c)) (J0 (p0 y))
  rw [AY_ap, b]; simp only [a, Fin.sum_univ_three, map_add, map_sub, map_smul, inner_add_left, inner_sub_left, real_inner_smul_left]; /-> ⊢ -inner ℝ (J0 ⟨H 0, ⋯⟩) (J0 (p0 y)) + -inner ℝ (J0 ⟨H 1, ⋯⟩) (J0 (p0 y)) + -inner ℝ (J0 ⟨H 2, ⋯⟩) (J0 (p0 y)) + (inner ℝ (J0 ⟨H 0, ⋯⟩) (J0 (p0 y)) + inner ℝ (J0 ⟨H 1, ⋯⟩) (J0 (p0 y)) + inner ℝ (J0 ⟨H 2, ⋯⟩) (J0 (p0 y)) + … - inner ℝ (J0 c) (J0 (p0 y))) = 2 * k * (↑n + 1) * inner ℝ (J0 (p0 u)) (J0 (p0 y)) - inner ℝ (J0 c) (J0 (p0 y)) -/ ring
end Hy

end FileHy0

section FileHyd
namespace Hy
variable {k : ℝ}
set_option synthInstance.maxHeartbeats 100000 in
lemma count (hk : 0 < k) : ∃ e : Ix → Td, ∀ n (f : Y), (∀ a ∈ I n, inner ℝ (J0 (e a)) (J0 (p0 f)) = 0) → 2 * k * (n + 1) * ‖J0 (p0 f)‖ ^ 2 ≤ AY k f f := by
  choose e he C hC K using fun a => weak (Qm hk a)
  --> e : Ix → ↥Y;  he : ∀ (a : Ix), ↑(p0 (e a)) = mon k a;  C : Ix → Fn;  hC : ∀ (a : Ix), C a ∈ V k (dg a)
  --> K : ∀ (a : Ix) (c : ↥Td), ↑c = C a → ∀ (y : ↥Y), ((AY k) (e a)) y = 2 * k * (↑(dg a) + 1) * inner ℝ (J0 (p0 (e a))) (J0 (p0 y)) - inner ℝ (J0 c) (J0 (p0 y))
  refine ⟨fun a => p0 (e a), fun n f o => ?_⟩
  --> n : ℕ;  f : ↥Y;  o : ∀ a ∈ I n, inner ℝ (J0 ((fun a => p0 (e a)) a)) (J0 (p0 f)) = 0
  let W (n) := Submodule.span ℝ (e '' I n)
  have m : Monotone W := fun _ _ h => Submodule.span_mono (Set.image_mono (Im h))
  have L (n) : V k n = (W n).map (Td.subtype ∘ₗ p0) := by simp only [W]; rw [Submodule.map_span, Set.image_image]; /-> ⊢ V k n = Submodule.span ℝ ((fun x => (Td.subtype ∘ₗ p0) (e x)) '' ↑(I n)) -/ simp [he, V]
  have s (f g) : S0 f g = S0 g f := icg fun _ => mul_comm _ _
  have p (f) : 0 ≤ S0 f f := integral_nonneg fun _ => mul_self_nonneg _
  have h1 (f g : Y) : AY k f g = AY k g f := by rw [AY_ap, AY_ap, s (p0 f)]; /-> ⊢ ∑ i, (S0 ((p1 i) f)) ((p1 i) g) + k ^ 2 * (S0 (p0 g)) (p0 f) = ∑ i, (S0 ((p1 i) g)) ((p1 i) f) + k ^ 2 * (S0 (p0 g)) (p0 f) -/ exact congrArg (· + _) (sum_congr rfl fun i _ => s (p1 i f) (p1 i g))
  have h2 (f : Y) : 0 ≤ AY k f f := by rw [AY_ap]; /-> ⊢ 0 ≤ ∑ i, (S0 ((p1 i) f)) ((p1 i) f) + k ^ 2 * (S0 (p0 f)) (p0 f) -/ exact add_nonneg (sum_nonneg fun i _ => p (p1 i f)) (mul_nonneg (sq_nonneg k) (p (p0 f)))
  have h3 (n) : Module.Finite ℝ (W n) := by exact Module.Finite.span_of_finite ℝ ((I n).finite_toSet.image e)
  have h4 := ladder (Y := Y) (H := Lp ℝ 2 (volume : Measure Space)) (k := k) (J0 ∘ₗ p0) (AY k) h1 h2 W m h3 hk
  --> h4 : (∀ (n : ℕ), ∀ w ∈ W (n + 1), ∃ c ∈ W n, ∀ (y : ↥Y), ((AY k) w) y = 2 * k * (↑n + 1) * inner ℝ ((J0 ∘ₗ p0) w) ((J0 ∘ₗ p0) y) - inner ℝ ((J0 ∘ₗ p0) c) ((J0 ∘ₗ p0) y)) → ∀ (n : ℕ) (f : ↥Y), (∀ w ∈ W n, inner ℝ ((J0 ∘ₗ p0) w) ((J0 ∘ₗ p0) f) = 0) → (J0 ∘ₗ p0) f ∈ (⨆ n, Submodule.map (J0 ∘ₗ p0) (W n)).topologicalClosure → 2 * k * (↑n + 1) * ‖(J0 ∘ₗ p0) f‖ ^ 2 ≤ ((AY k) f) f
  refine h4 ?_ n f ?_ ?_
  --> ⊢ ∀ (n : ℕ), ∀ w ∈ W (n + 1), ∃ c ∈ W n, ∀ (y : ↥Y), ((AY k) w) y = 2 * k * (↑n + 1) * inner ℝ ((J0 ∘ₗ p0) w) ((J0 ∘ₗ p0) y) - inner ℝ ((J0 ∘ₗ p0) c) ((J0 ∘ₗ p0) y)
  all_goals clear h4
  · intro n w h; simp only [LinearMap.comp_apply]
    --> o : ∀ a ∈ I n✝, inner ℝ (J0 ((fun a => p0 (e a)) a)) (J0 (p0 f)) = 0;  w : ↥Y;  h : w ∈ W (n + 1)
    --> ⊢ ∃ c ∈ W n, ∀ (y : ↥Y), ((AY k) w) y = 2 * k * (↑n + 1) * inner ℝ (J0 (p0 w)) (J0 (p0 y)) - inner ℝ (J0 (p0 c)) (J0 (p0 y))
    induction h using Submodule.span_induction with
    --> ⊢ ∃ c ∈ W n, ∀ (y : ↥Y), ((AY k) 0) y = 2 * k * (↑n + 1) * inner ℝ (J0 (p0 0)) (J0 (p0 y)) - inner ℝ (J0 (p0 c)) (J0 (p0 y))
    | zero => exact ⟨0, zero_mem _, by simp⟩
    --> hx✝ : x✝ ∈ Submodule.span ℝ (e '' ↑(I (n + 1)));  hy✝ : y✝ ∈ Submodule.span ℝ (e '' ↑(I (n + 1)))
    --> a : ∃ c ∈ W n, ∀ (y : ↥Y), ((AY k) x✝) y = 2 * k * (↑n + 1) * inner ℝ (J0 (p0 x✝)) (J0 (p0 y)) - inner ℝ (J0 (p0 c)) (J0 (p0 y))
    --> b : ∃ c ∈ W n, ∀ (y : ↥Y), ((AY k) y✝) y = 2 * k * (↑n + 1) * inner ℝ (J0 (p0 y✝)) (J0 (p0 y)) - inner ℝ (J0 (p0 c)) (J0 (p0 y))
    --> ⊢ ∃ c ∈ W n, ∀ (y : ↥Y), ((AY k) (x✝ + y✝)) y = 2 * k * (↑n + 1) * inner ℝ (J0 (p0 (x✝ + y✝))) (J0 (p0 y)) - inner ℝ (J0 (p0 c)) (J0 (p0 y))
    | add _ _ _ _ a b => obtain ⟨c, h, a⟩ := a; obtain ⟨d, j, b⟩ := b; /-> c : ↥Y;  h : c ∈ W n;  a : ∀ (y : ↥Y), ((AY k) x✝) y = 2 * k * (↑n + 1) * inner ℝ (J0 (p0 x✝)) (J0 (p0 y)) - inner ℝ (J0 (p0 c)) (J0 (p0 y));  d : ↥Y;  j : d ∈ W n;  b : ∀ (y : ↥Y), ((AY k) y✝) y = … - inner ℝ (J0 (p0 d)) (J0 (p0 y)) -/ exact ⟨c + d, add_mem h j, fun y => by simp only [map_add, LinearMap.add_apply, a, b, inner_add_left]; /-> y : ↥Y  ⊢ 2 * k * (↑n + 1) * inner ℝ (J0 (p0 x✝)) (J0 (p0 y)) - inner ℝ (J0 (p0 c)) (J0 (p0 y)) + (2 * k * (↑n + 1) * inner ℝ (J0 (p0 y✝)) (J0 (p0 y)) - inner ℝ (J0 (p0 d)) (J0 (p0 y))) = 2 * k * (↑n + 1) * (inner ℝ (J0 (p0 x✝)) (J0 (p0 y)) + inner ℝ (J0 (p0 y✝)) (J0 (p0 y))) - (inner ℝ (J0 (p0 c)) (J0 (p0 y)) + inner ℝ (J0 (p0 d)) (J0 (p0 y))) -/ ring⟩
    --> t : ℝ;  hx✝ : x✝ ∈ Submodule.span ℝ (e '' ↑(I (n + 1)))
    --> a : ∃ c ∈ W n, ∀ (y : ↥Y), ((AY k) x✝) y = 2 * k * (↑n + 1) * inner ℝ (J0 (p0 x✝)) (J0 (p0 y)) - inner ℝ (J0 (p0 c)) (J0 (p0 y))
    --> ⊢ ∃ c ∈ W n, ∀ (y : ↥Y), ((AY k) (t • x✝)) y = 2 * k * (↑n + 1) * inner ℝ (J0 (p0 (t • x✝))) (J0 (p0 y)) - inner ℝ (J0 (p0 c)) (J0 (p0 y))
    | smul t _ _ a => obtain ⟨c, h, a⟩ := a; /-> c : ↥Y;  h : c ∈ W n;  a : ∀ (y : ↥Y), ((AY k) x✝) y = 2 * k * (↑n + 1) * inner ℝ (J0 (p0 x✝)) (J0 (p0 y)) - inner ℝ (J0 (p0 c)) (J0 (p0 y)) -/ exact ⟨t • c, Submodule.smul_mem _ _ h, fun y => by simp only [map_smul, LinearMap.smul_apply, a, real_inner_smul_left, smul_eq_mul]; /-> y : ↥Y  ⊢ t * (2 * k * (↑n + 1) * inner ℝ (J0 (p0 x✝)) (J0 (p0 y)) - inner ℝ (J0 (p0 c)) (J0 (p0 y))) = 2 * k * (↑n + 1) * (t * inner ℝ (J0 (p0 x✝)) (J0 (p0 y))) - t * inner ℝ (J0 (p0 c)) (J0 (p0 y)) -/ ring⟩
    | mem _ h =>
      --> h : x✝ ∈ e '' ↑(I (n + 1))
      --> ⊢ ∃ c ∈ W n, ∀ (y : ↥Y), ((AY k) x✝) y = 2 * k * (↑n + 1) * inner ℝ (J0 (p0 x✝)) (J0 (p0 y)) - inner ℝ (J0 (p0 c)) (J0 (p0 y))
      obtain ⟨a, h, rfl⟩ := h; have h := mI.1 h
      --> a : Ix;  h✝ : a ∈ ↑(I (n + 1));  h : a.1 < 2 ∧ dg a < n + 1
      --> ⊢ ∃ c ∈ W n, ∀ (y : ↥Y), ((AY k) (e a)) y = 2 * k * (↑n + 1) * inner ℝ (J0 (p0 (e a))) (J0 (p0 y)) - inner ℝ (J0 (p0 c)) (J0 (p0 y))
      obtain ⟨c, hc, E⟩ := (L _).le (hC a)
      --> c : ↥Y;  hc : c ∈ ↑(W (dg a));  E : (Td.subtype ∘ₗ p0) c = C a
      refine ⟨c + (2 * k * (n - dg a)) • e a, add_mem (m (by omega) hc) ?_, fun y => by rw [K a (p0 c) E]; simp only [map_add, map_smul, inner_add_left, real_inner_smul_left]; /-> y : ↥Y  ⊢ 2 * k * (↑(dg a) + 1) * inner ℝ (J0 (p0 (e a))) (J0 (p0 y)) - inner ℝ (J0 (p0 c)) (J0 (p0 y)) = … - (inner ℝ (J0 (p0 c)) (J0 (p0 y)) + 2 * k * (↑n - ↑(dg a)) * inner ℝ (J0 (p0 (e a))) (J0 (p0 y))) -/ ring⟩
      --> ⊢ (2 * k * (↑n - ↑(dg a))) • e a ∈ W n
      by_cases q : dg a = n
      --> q : dg a = n
      · simp [q]
      --> q : ¬dg a = n
      · exact Submodule.smul_mem _ _ (Submodule.subset_span ⟨a, mI.2 (by omega), rfl⟩)
  --> ⊢ ∀ w ∈ W n, inner ℝ ((J0 ∘ₗ p0) w) ((J0 ∘ₗ p0) f) = 0
  · intro w h
    --> w : ↥Y;  h : w ∈ W n
    simp only [LinearMap.comp_apply]
    --> ⊢ inner ℝ (J0 (p0 w)) (J0 (p0 f)) = 0
    induction h using Submodule.span_induction with
    --> ⊢ inner ℝ (J0 (p0 0)) (J0 (p0 f)) = 0
    | zero => simp
    --> hx✝ : x✝ ∈ Submodule.span ℝ (e '' ↑(I n));  hy✝ : y✝ ∈ Submodule.span ℝ (e '' ↑(I n))
    --> a : inner ℝ (J0 (p0 x✝)) (J0 (p0 f)) = 0;  b : inner ℝ (J0 (p0 y✝)) (J0 (p0 f)) = 0
    --> ⊢ inner ℝ (J0 (p0 (x✝ + y✝))) (J0 (p0 f)) = 0
    | add _ _ _ _ a b => simp only [map_add, inner_add_left, a, b, add_zero]
    --> t : ℝ;  hx✝ : x✝ ∈ Submodule.span ℝ (e '' ↑(I n));  a : inner ℝ (J0 (p0 x✝)) (J0 (p0 f)) = 0
    --> ⊢ inner ℝ (J0 (p0 (t • x✝))) (J0 (p0 f)) = 0
    | smul t _ _ a => simp only [map_smul, real_inner_smul_left, a, mul_zero]
    --> h : x✝ ∈ e '' ↑(I n)  ⊢ inner ℝ (J0 (p0 x✝)) (J0 (p0 f)) = 0
    | mem _ h => obtain ⟨a, h, rfl⟩ := h; /-> a : Ix;  h : a ∈ ↑(I n)  ⊢ inner ℝ (J0 (p0 (e a))) (J0 (p0 f)) = 0 -/ exact o a h
  --> ⊢ (J0 ∘ₗ p0) f ∈ (⨆ n, Submodule.map (J0 ∘ₗ p0) (W n)).topologicalClosure
  rw [Submodule.topologicalClosure_eq_top_iff.2]; /-> ⊢ (J0 ∘ₗ p0) f ∈ ⊤ -/ trivial
  --> ⊢ (⨆ n, Submodule.map (J0 ∘ₗ p0) (W n))ᗮ = ⊥
  rw [Submodule.eq_bot_iff]; intro h H
  --> h : ↥(Lp ℝ 2 volume);  H : h ∈ (⨆ n, Submodule.map (J0 ∘ₗ p0) (W n))ᗮ  ⊢ h = 0
  let M : Submonoid Fn :=
    { carrier := {p | Mu p ∧ ∀ n, ∃ m, ∀ v ∈ V k n, p * v ∈ V k m}
      one_mem' := ⟨fun h => by simpa, fun n => ⟨n, by simp⟩⟩
      mul_mem' := fun a b => ⟨fun h => by rw [mul_assoc]; exact a.1 (b.1 h), fun n => by
        --> o : ∀ a ∈ I n✝, inner ℝ (J0 ((fun a => p0 (e a)) a)) (J0 (p0 f)) = 0;  a✝ b✝ : Fn
        --> a : a✝ ∈ {p | Mu p ∧ ∀ (n : ℕ), ∃ m, ∀ v ∈ V k n, p * v ∈ V k m}
        --> b : b✝ ∈ {p | Mu p ∧ ∀ (n : ℕ), ∃ m, ∀ v ∈ V k n, p * v ∈ V k m}
        --> ⊢ ∃ m, ∀ v ∈ V k n, a✝ * b✝ * v ∈ V k m
        obtain ⟨m, p⟩ := b.2 n; obtain ⟨l, q⟩ := a.2 m; exact ⟨l, fun v h => by rw [mul_assoc]; exact q _ (p v h)⟩⟩ }
  have := moments (half_pos hk) M ⟨mR, fun n => ⟨_, fun _ => VR⟩⟩ (fun i => ⟨mX i, fun n => ⟨_, fun _ => VX i⟩⟩) (fun x => √‖x‖⁻¹ * Real.exp (-k * ‖x‖) * h x) fun p a => ⟨?_, ?_⟩
  --> this : (fun x => √‖x‖⁻¹ * Real.exp (-k * ‖x‖) * ↑↑h x) =ᵐ[volume] 0
  · rw [Lp.eq_zero_iff_ae_eq_zero]
    --> ⊢ ↑↑h =ᵐ[volume] 0
    filter_upwards [this, show ∀ᵐ x : Space, x ≠ 0 by simp [ae_iff]] with x a b; /-> x : Space;  a : √‖x‖⁻¹ * Real.exp (-k * ‖x‖) * ↑↑h x = 0 x;  b : x ≠ 0  ⊢ ↑↑h x = 0 x -/ simpa [b] using a
  --> p : Fn;  a : p ∈ M
  --> ⊢ Integrable (fun x => Real.exp (k / 2 * ‖x‖) * (p x * (√‖x‖⁻¹ * Real.exp (-k * ‖x‖) * ↑↑h x))) volume
  · refine ((l2 ⟨_, a.1 (tdec (dexp (half_pos hk)))⟩).integrable_mul (Lp.memLp h)).ofe fun x => ?_
    --> x : Space  ⊢ … = ((fun x => √‖x‖⁻¹ * ↑⟨p * fun x => Real.exp (-(k / 2) * ‖x‖), ⋯⟩ x) * ↑↑h) x
    simp only [Pi.mul_apply]; rw [show -(k / 2) * ‖x‖ = k / 2 * ‖x‖ + -k * ‖x‖ by ring, Real.exp_add]; /-> ⊢ … = √‖x‖⁻¹ * (p x * (Real.exp (k / 2 * ‖x‖) * Real.exp (-k * ‖x‖))) * ↑↑h x -/ ring
  --> p : Fn;  a : p ∈ M  ⊢ ∫ (x : Space), p x * (√‖x‖⁻¹ * Real.exp (-k * ‖x‖) * ↑↑h x) = 0
  obtain ⟨m, q⟩ := a.2 1
  --> m : ℕ;  q : ∀ v ∈ V k 1, p * v ∈ V k m
  obtain ⟨c, hc, E⟩ := (L _).le (q _ (mV 0 0 0 0 (by omega)))
  --> c : ↥Y;  hc : c ∈ ↑(W m);  E : (Td.subtype ∘ₗ p0) c = p * mon k (0, 0, 0, 0)
  have := H (J0 (p0 c)) (Submodule.mem_iSup_of_mem m ⟨c, hc, rfl⟩)
  --> this : inner ℝ (J0 (p0 c)) h = 0
  rw [J0_i, show (p0 c).1 = _ from E] at this
  --> this : ∫ (x : Space), √‖x‖⁻¹ * (p * mon k (0, 0, 0, 0)) x * ↑↑h x = 0
  exact (icg fun x => by simp only [mon, pow_zero, one_mul, Pi.mul_apply]; ring).trans this
end Hy
open Hy in
lemma hydrogen {k : ℝ} (hk : 0 < k) {n : ℕ} (a : 5 ≤ n) (b : n ≤ 7) (c : Space) : ∃ (ι : Type) (_ : Fintype ι) (L : X1 →ₗ[ℝ] ι → ℝ), Fintype.card ι = (n - 1) * n * (2 * n - 1) / 6 ∧ ∀ f, L f = 0 → 2 * k * n * WF (wtU c) f f ≤ 2 * T1 f f + k ^ 2 * SF f f := by
  obtain ⟨e, H⟩ := Hy.count hk
  --> e : Ix → ↥Td
  --> H : ∀ (n : ℕ) (f : ↥Y), (∀ a ∈ I n, inner ℝ (J0 (e a)) (J0 (p0 f)) = 0) → 2 * k * (↑n + 1) * ‖J0 (p0 f)‖ ^ 2 ≤ ((AY k) f) f
  have t {f : Fn} (h : Dec f) : (fun x => f (x + c)) ∈ Td := tdec (h.comp (by fun_prop) (K := 1 + ‖c‖) (by positivity) fun x => by nlinarith [norm_le_add_norm_add x c, norm_nonneg c, norm_nonneg (x + c)])
  let T : X1 →ₗ[ℝ] Td := ⟨⟨fun f => ⟨_, t (dec f)⟩, fun _ _ => rfl⟩, fun _ _ => rfl⟩
  refine ⟨I (n - 1), inferInstance, LinearMap.pi fun a => innerₗ _ (J0 (e a)) ∘ₗ J0 ∘ₗ T, by rw [Fintype.card_coe]; interval_cases n <;> decide +kernel, fun f h => ?_⟩
  --> f : ↥X1;  h : (LinearMap.pi fun a => (innerₗ ↥(Lp ℝ 2 volume)) (J0 (e ↑a)) ∘ₗ J0 ∘ₗ T) f = 0
  let y : Y := ⟨(T f, fun i => ⟨_, t (decD f (ee i))⟩), fun i x _ => by
    --> i : Fin 3;  x : Space;  x✝ : x ≠ 0
    --> ⊢ HasDerivAt (fun t_1 => ↑(T f, fun i => ⟨fun x => D (ee i) (↑f) (x + c), ⋯⟩).1 (x + t_1 • ee i)) (↑((T f, fun i => ⟨fun x => D (ee i) (↑f) (x + c), ⋯⟩).2 i) x) 0
    show HasDerivAt (fun t : ℝ => f.1 (x + t • ee i + c)) _ _
    --> ⊢ HasDerivAt (fun t => ↑f (x + t • ee i + c)) (↑((T f, fun i => ⟨fun x => D (ee i) (↑f) (x + c), ⋯⟩).2 i) x) 0
    simp only [add_right_comm _ _ c]; /-> ⊢ HasDerivAt (fun t => ↑f (x + c + t • ee i)) (D (ee i) (↑f) (x + c)) 0 -/ exact ((sm f).d (x + c)).hasFDerivAt.hasLineDerivAt (ee i)⟩
  have := H (n - 1) y fun a m => congrFun h ⟨a, m⟩
  --> this : 2 * k * (↑(n - 1) + 1) * ‖J0 (p0 y)‖ ^ 2 ≤ ((AY k) y) y
  have p (i) : S0 (p1 i y) (p1 i y) = DF (ee i) f f := integral_add_right_eq_self (fun x => D (ee i) f.1 x * D (ee i) f.1 x) c
  have q : S0 (p0 y) (p0 y) = SF f f := by rw [SF_ap]; /-> ⊢ (S0 (p0 y)) (p0 y) = ∫ (x : Space), ↑f x * ↑f x -/ exact integral_add_right_eq_self (fun x => f.1 x * f.1 x) c
  have r : ‖J0 (p0 y)‖ ^ 2 = WF (wtU c) f f := by
    rw [WF_ap, ← integral_add_right_eq_self _ c, ← real_inner_self_eq_norm_sq, J0_J]; simp only [add_sub_cancel_right]; /-> ⊢ ∫ (x : Space), ‖x‖⁻¹ * (↑(p0 y) x * ↑(p0 y) x) = ∫ (x : Space), ‖x‖⁻¹ * (↑f (x + c) * ↑f (x + c)) ∂volume -/ rfl
  rw [AY_ap, Nat.cast_pred (by omega)] at this; simp only [p, q, r] at this; rw [T1_ap]; /-> this : 2 * k * (↑n - 1 + 1) * ((WF ⋯) f) f ≤ ∑ x, ((DF (ee x)) f) f + k ^ 2 * (SF f) f  ⊢ 2 * k * ↑n * ((WF ⋯) f) f ≤ 2 * (1 / 2 * ∑ k, ((DF (ee k)) f) f) + k ^ 2 * (SF f) f -/ linarith

end FileHyd

section FileN2
def mo (f : X1) (j : ℕ) : ℝ := SF (ob j) f
lemma lc_r' (z f) : SF (lc nB z ob) f = ∑ i ∈ range nB, z i * mo f i := lc_l _ _ _ _ _
def MF (M : ℕ → ℕ → ℝ) : BF1 := ∑ i ∈ range nB, ∑ j ∈ range nB, M i j • (SF (ob i)).smulRight (SF (ob j))
lemma MF_ap (M f g) : MF M f g = bq nB M (mo f) (mo g) := by
  simp [MF, bq, mo]; sc; /-> x✝³ : ℕ;  x✝² : x✝³ ∈ range nB;  x✝¹ : ℕ;  x✝ : x✝¹ ∈ range nB  ⊢ M x✝³ x✝¹ * ((SF (ob x✝³)) f * (SF (ob x✝¹)) g) = (SF (ob x✝³)) f * M x✝³ x✝¹ * (SF (ob x✝¹)) g -/ ring
def DS : BF1 := SF - MF kd
def DT : BF1 := T1 - MF (Low 3)
def DU (v : ℕ) : BF1 := UF v - MF (Low v)
lemma DS_ap (f g) : DS f g = SF f g - bq nB kd (mo f) (mo g) := by simp [DS, MF_ap]
lemma DT_ap (f g) : DT f g = T1 f g - bq nB (Low 3) (mo f) (mo g) := by simp [DT, MF_ap]
lemma DU_ap (v f g) : DU v f g = UF v f g - bq nB (Low v) (mo f) (mo g) := by simp [DU, MF_ap]
lemma bq_n' (n) (M : ℕ → ℕ → ℝ) (x y : ℕ → ℝ) : ∑ a ∈ range n, x a * ∑ b ∈ range n, M a b * y b = bq n M x y := by
  simp only [bq, mul_sum, mul_assoc]
lemma kd_s (i j) : kd i j = kd j i := by simp [kd, eq_comm]
lemma Low_s (k i j) : Low k i j = Low k j i := by
  simp only [Low, Lh, bq_n']; rw [bq_s (FM_s _)]; congr 2; /-> ⊢ YY k i j = YY k j i -/ exact add_comm _ _
lemma bq_v (n M x y) : bq n M x y = ∑ a ∈ range n, vm n x M a * y a := by
  simp only [bq, vm, sum_mul]; /-> ⊢ ∑ i ∈ range n, ∑ j ∈ range n, x i * M i j * y j = ∑ a ∈ range n, ∑ i ∈ range n, x i * M i a * y a -/ exact sum_comm
lemma Low_le {k f b} (h : ∀ z, 2 * SF (lc nB z ob) f ≤ b + bq nB (FM (k + 4)) z z) : 0 ≤ b - bq nB (Low k) (mo f) (mo f) := by
  have := h (vm nB (mo f) (YY k))
  --> this : 2 * (SF (lc nB (vm nB (mo f) (YY k)) ob)) f ≤ b + bq nB (FM (k + 4)) (vm nB (mo f) (YY k)) (vm nB (mo f) (YY k))
  unfold Low; simp only [Lh, bq_n']; rw [bq_sub, bq_mul, bq_vm, bq_v nB (YY k)]
  --> ⊢ 0 ≤ b - (2 * ∑ a ∈ range nB, vm nB (mo f) (YY k) a * mo f a - bq nB (FM (k + 4)) (vm nB (mo f) (YY k)) (vm nB (mo f) (YY k)))
  rw [lc_r'] at this; /-> this : 2 * ∑ i ∈ range nB, vm nB (mo f) (YY k) i * mo f i ≤ … -/ linarith
lemma ae_ne (c : Space) : ∀ᵐ x : Space, x ≠ c := by simp [ae_iff]
lemma DT_p (f) : 0 ≤ DT f f := by
  rw [DT_ap]; refine Low_le fun z => ?_
  --> z : ℕ → ℝ  ⊢ 2 * (SF (lc nB z ob)) f ≤ (T1 f) f + bq nB (FM (3 + 4)) z z
  rw [show FM (3 + 4) = _ from funext₂ (FM_eq prim7_s), bq_vm]; unfold ob; rw [lc_lc, lc_l]
  --> ⊢ 2 * ∑ i ∈ range nB, vm nB z OB i * (SF (gX i)) f ≤ (T1 f) f + bq nB (prim (3 + 4)) (vm nB z OB) (vm nB z OB)
  simp only [bq, Nat.reduceAdd, prim7]; /-> ⊢ … ≤ (T1 f) f + ∑ x ∈ range nB, ∑ x_1 ∈ range nB, vm nB z OB x * (mass (al x) * mass (al x_1) * Phi (1 / al x + 1 / al x_1) (‖v3 (ce x) - v3 (ce x_1)‖ ^ 2) / (2 * Real.pi)) * vm nB z OB x_1 -/ exact gY_dual _ _ al ce al_p f
lemma wint {w : Space → ℝ} (h : Wt w) (f g : X1) : Integrable fun x => w x * (f.1 x * g.1 x) := h _ ((dec f).mul (dec g))
lemma WF_am {u v w : Space → ℝ} (a : Wt u) (b : Wt v) (c : Wt w) (f g : X1) (h : ∀ᵐ x, ∀ p q, 2 * (u x * (p * q)) ≤ v x * (q * q) + w x * (p * p)) : 2 * WF a g f ≤ WF b f f + WF c g g := by
  simp only [WF_ap]; rw [← integral_const_mul, ← integral_add (wint b _ _) (wint c _ _)]
  --> ⊢ ∫ (a : Space), 2 * (u a * (↑g a * ↑f a)) ≤ ∫ (a : Space), v a * (↑f a * ↑f a) + w a * (↑g a * ↑g a)
  exact integral_mono_ae ((wint a _ _).const_mul _) ((wint b _ _).add (wint c _ _)) (h.mono fun x h => h _ _)
lemma DU_p {v} (h : v < 3) (f) : 0 ≤ DU v f f := by
  rw [DU_ap]; refine Low_le fun z => ?_
  --> z : ℕ → ℝ  ⊢ 2 * (SF (lc nB z ob)) f ≤ ((UF v) f) f + bq nB (FM (v + 4)) z z
  rw [← funext₂ (R_o h), ← lc_B]
  --> ⊢ 2 * (SF (lc nB z ob)) f ≤ ((UF v) f) f + ((RF v) (lc nB z ob)) (lc nB z ob)
  refine WF_am _ _ _ _ _ ((ae_ne (v3 (nuc v))).mono fun x h p q => ?_)
  --> x : Space;  h : x ≠ v3 (nuc v);  p q : ℝ
  --> ⊢ 2 * (1 * (p * q)) ≤ ‖x - v3 (nuc v)‖⁻¹ * (q * q) + ‖x - v3 (nuc v)‖ * (p * p)
  have r := norm_pos_iff.2 (sub_ne_zero.2 h)
  --> r : 0 < ‖x - v3 (nuc v)‖
  field_simp; /-> ⊢ 2 * p * q * ‖x - v3 (nuc v)‖ ≤ q ^ 2 + p ^ 2 * ‖x - v3 (nuc v)‖ ^ 2 -/ nlinarith [sq_nonneg (q - ‖x - v3 (nuc v)‖ * p)]
lemma DT_s (f g) : DT f g = DT g f := by rw [DT_ap, DT_ap, T1_s, bq_s (Low_s _)]
lemma DU_s (v f g) : DU v f g = DU v g f := by rw [DU_ap, DU_ap, UF, WF_s, bq_s (Low_s _)]
lemma DS_s (f g) : DS f g = DS g f := by rw [DS_ap, DS_ap, SF_s, bq_s kd_s]
lemma mo_lc (hF : Facts) (z) (j) (h : j < nB) : mo (lc nB z ob) j = z j := by
  rw [mo, lc_r, ← sum_kd h z]; /-> ⊢ ∑ i ∈ range nB, z i * (SF (ob j)) (ob i) = ∑ j_1 ∈ range nB, kd j j_1 * z j_1 -/ exact sum_congr rfl fun i p => by rw [S_o hF h (mem_range.1 p), mul_comm]
lemma bq_ml (hF : Facts) (M z y) : bq nB M (mo (lc nB z ob)) y = bq nB M z y := bq_cg (by simp) (mo_lc hF z) (by simp)
lemma bq_mr (hF : Facts) (M z y) : bq nB M y (mo (lc nB z ob)) = bq nB M y z := bq_cg (by simp) (by simp) (mo_lc hF z)
lemma DS_lc (hF : Facts) (z f) : DS (lc nB z ob) f = 0 := by rw [DS_ap, bq_ml hF, bq_kd, lc_r', sub_self]
lemma DS_eq (hF : Facts) (f) : DS f f = SF (f - lc nB (mo f) ob) (f - lc nB (mo f) ob) := by
  simp only [map_sub, LinearMap.sub_apply, SF_s f (lc _ _ _), lc_r', ← bq_kd, bq_mr hF, DS_ap]; /-> ⊢ (SF f) f - bq nB kd (mo f) (mo f) = (SF f) f - bq nB kd (mo f) (mo f) - (bq nB kd (mo f) (mo f) - bq nB kd (mo f) (mo f)) -/ ring
lemma DS_p (hF : Facts) (f) : 0 ≤ DS f f := by rw [DS_eq hF]; /-> ⊢ 0 ≤ (SF (f - lc nB (mo f) ob)) (f - lc nB (mo f) ob) -/ exact SF_p _
lemma young {X} [AddCommGroup X] [Module ℝ X] (B : X →ₗ[ℝ] X →ₗ[ℝ] ℝ) (p : ∀ f, 0 ≤ B f f) {s : ℝ} (h : 0 < s) (f g) : |B f g + B g f| ≤ s * B f f + 1 / s * B g g := by
  have a := p (s • f + g); have b := p (s • f - g)
  --> a : 0 ≤ (B (s • f + g)) (s • f + g);  b : 0 ≤ (B (s • f - g)) (s • f - g)
  simp at a b; rw [abs_le]; /-> a : 0 ≤ s * (s * (B f) f + (B f) g) + (s * (B g) f + (B g) g);  b : s * (B g) f ≤ s * (s * (B f) f - (B f) g) + (B g) g  ⊢ -(s * (B f) f + 1 / s * (B g) g) ≤ (B f) g + (B g) f ∧ (B f) g + (B g) f ≤ s * (B f) f + 1 / s * (B g) g -/ constructor <;> field_simp <;> nlinarith
lemma cert (hF : Facts) {r} (hr : r < nR) (f) : (1 - cs r) * DU (cv r) f f ≤ kT r * (1 + cs r) * DT f f + kS r * DS f f + bq nB (Err r) (mo f) (mo f) := by
  obtain ⟨hv, n5, n7, hk, s0, s1, P⟩ := (fact% hF 1) r hr
  --> hv : cv r < 3;  n5 : 5 ≤ cN r;  n7 : cN r ≤ 7;  hk : 0 < ck r;  s0 : 0 < cs r;  s1 : cs r < 1
  --> P : psd (cd r) fun i j => -∑ a ∈ range nB, cX r i a * BX r j a - kd i j
  have N0 : (0:ℝ) < cN r := by norm_cast; /-> ⊢ 0 < cN r -/ omega
  have k0 : 0 < kT r := by unfold kT; /-> ⊢ 0 < 1 / (↑(cN r) * ck r) -/ positivity
  let B (f : X1) := kT r * T1 f f + kS r * SF f f - UF (cv r) f f
  have eB (x y) : bq nB (Bl r) x y = kT r * bq nB (Low 3) x y + kS r * bq nB kd x y - bq nB (Low (cv r)) x y := by
    unfold Bl; /-> ⊢ bq nB (fun a b => kT r * Low 3 a b + kS r * kd a b - Low (cv r) a b) x y = … -/ rw [bq_sub, bq_add, bq_mul, bq_mul]
  have sB (i j) : Bl r i j = Bl r j i := by simp only [Bl, Low_s _ i, kd_s i]
  have sF (i j) : BF r i j = BF r j i := by simp only [BF, Low_s _ i, sB i, FM_s _ i]
  have K (f z) : B (f - lc nB z ob) ≤ kT r * (1 + cs r) * DT f f + kS r * DS f f - (1 - cs r) * DU (cv r) f f + bq nB (Bl r) (mo f) (mo f) - 2 * bq nB (Bl r) z (mo f) + bq nB (BF r) z z := by
    have a := mul_le_mul_of_nonneg_left (abs_le.1 (young DT DT_p s0 f (lc nB z ob))).1 k0.le
    --> a : kT r * -(cs r * (DT f) f + 1 / cs r * (DT (lc nB z ob)) (lc nB z ob)) ≤ kT r * ((DT f) (lc nB z ob) + (DT (lc nB z ob)) f)
    have b := (abs_le.1 (young _ (DU_p hv) s0 f (lc nB z ob))).2
    --> b : ((DU (cv r)) f) (lc nB z ob) + ((DU (cv r)) (lc nB z ob)) f ≤ cs r * ((DU (cv r)) f) f + 1 / cs r * ((DU (cv r)) (lc nB z ob)) (lc nB z ob)
    have c := DS_lc hF z f; have d := DS_lc hF z (lc nB z ob); have e := (DS_s _ _).trans c
    --> c : (DS (lc nB z ob)) f = 0;  d : (DS (lc nB z ob)) (lc nB z ob) = 0;  e : (DS f) (lc nB z ob) = 0
    have g := bq_s (n := nB) sB z (mo f)
    --> g : bq nB (Bl r) z (mo f) = bq nB (Bl r) (mo f) z
    unfold BF; rw [bq_add, bq_add, bq_mul, bq_mul, bq_sub, bq_sub]
    --> ⊢ B (f - lc nB z ob) ≤ … + (bq nB (Bl r) z z + kT r * (1 + 1 / cs r) * (bq nB (FM 3) z z - bq nB (Low 3) z z) + (1 / cs r - 1) * (bq nB (FM (cv r)) z z - bq nB (Low (cv r)) z z))
    simp only [B, map_sub, LinearMap.sub_apply, DT_ap, DU_ap, DS_ap, bq_ml hF, bq_mr hF, eB] at a b c d e g ⊢
    --> a : kT r * -(cs r * ((T1 f) f - bq nB (Low 3) (mo f) (mo f)) + 1 / cs r * ((T1 (lc nB z ob)) (lc nB z ob) - bq nB (Low 3) z z)) ≤ kT r * ((T1 f) (lc nB z ob) - bq nB (Low 3) (mo f) z + ((T1 (lc nB z ob)) f - bq nB (Low 3) z (mo f)))
    --> b : ((UF (cv r)) f) (lc nB z ob) - bq nB (Low (cv r)) (mo f) z + (((UF (cv r)) (lc nB z ob)) f - bq nB (Low (cv r)) z (mo f)) ≤ cs r * (((UF (cv r)) f) f - bq nB (Low (cv r)) (mo f) (mo f)) + 1 / cs r * (((UF (cv r)) (lc nB z ob)) (lc nB z ob) - bq nB (Low (cv r)) z z)
    --> c : (SF (lc nB z ob)) f - bq nB kd z (mo f) = 0
    --> d : (SF (lc nB z ob)) (lc nB z ob) - bq nB kd z z = 0
    --> e : (SF f) (lc nB z ob) - bq nB kd (mo f) z = 0
    --> g : kT r * bq nB (Low 3) z (mo f) + kS r * bq nB kd z (mo f) - bq nB (Low (cv r)) z (mo f) = kT r * bq nB (Low 3) (mo f) z + kS r * bq nB kd (mo f) z - bq nB (Low (cv r)) (mo f) z
    --> ⊢ (long)
    simp only [lc_B, T_o, U_o hv] at a b c d e g ⊢
    --> a : kT r * -(… + 1 / cs r * (bq nB (fun i j => FM 3 i j) z z - bq nB (Low 3) z z)) ≤ …
    --> b : … ≤ … + 1 / cs r * (bq nB (fun i j => FM (cv r) i j) z z - bq nB (Low (cv r)) z z)
    --> d : bq nB (fun i j => (SF (ob i)) (ob j)) z z - bq nB kd z z = 0  ⊢ (long)
    linear_combination a + b + kS r * (d - c - e) + g
  have P' (x) : bq nB (BF r) (vm (cd r) x (cX r)) (vm (cd r) x (cX r)) ≤ -∑ i ∈ range (cd r), x i * x i := by
    have := psd_bq P x
    --> this : 0 ≤ bq (cd r) (fun i j => -∑ a ∈ range nB, cX r i a * BX r j a - kd i j) x x
    simp only [BX, bq_n'] at this; simp only [← zero_sub (bq _ _ _ _)] at this
    --> this : 0 ≤ bq (cd r) (fun i j => 0 - bq nB (BF r) (cX r i) (cX r j) - kd i j) x x
    rw [bq_sub, bq_sub, bq_zero, bq_vm, bq_kd] at this; /-> this : 0 ≤ 0 - bq nB (BF r) (vm (cd r) x (cX r)) (vm (cd r) x (cX r)) - ∑ i ∈ range (cd r), x i * x i -/ linarith
  obtain ⟨ι, _, L, hc, hL⟩ := hydrogen hk n5 n7 (v3 (nuc (cv r)))
  --> ι : Type;  w✝ : Fintype ι;  L : ↥X1 →ₗ[ℝ] ι → ℝ
  --> hc : Fintype.card ι = (cN r - 1) * cN r * (2 * cN r - 1) / 6
  --> hL : ∀ (f : ↥X1), L f = 0 → 2 * ck r * ↑(cN r) * ((WF ⋯) f) f ≤ 2 * (T1 f) f + ck r ^ 2 * (SF f) f
  have HL (f) (h : L f = 0) : 0 ≤ B f := by
    have := hL f h; have := div_nonneg (sub_nonneg.2 this) (show 0 ≤ 2 * ck r * cN r by positivity); refine this.trans_eq ?_; simp only [B, kT, kS, UF]; /-> this✝ : 2 * ck r * ↑(cN r) * ((WF ⋯) f) f ≤ 2 * (T1 f) f + ck r ^ 2 * (SF f) f;  this : 0 ≤ (2 * (T1 f) f + ck r ^ 2 * (SF f) f - 2 * ck r * ↑(cN r) * ((WF ⋯) f) f) / (2 * ck r * ↑(cN r))  ⊢ (2 * (T1 f) f + ck r ^ 2 * (SF f) f - 2 * ck r * ↑(cN r) * ((WF ⋯) f) f) / (2 * ck r * ↑(cN r)) = 1 / (↑(cN r) * ck r) * (T1 f) f + ck r / (2 * ↑(cN r)) * (SF f) f - ((WF ⋯) f) f -/ field_simp
  let ex : (Fin (cd r) → ℝ) → ℕ → ℝ := fun x i => if h : i < cd r then x ⟨i, h⟩ else 0
  let A : (Fin (cd r) → ℝ) →ₗ[ℝ] X1 := Fintype.linearCombination ℝ fun i => lc nB (cX r i) ob
  have eA (x) : A x = lc nB (vm (cd r) (ex x) (cX r)) ob := by
    rw [← lc_lc, lc, sum_range]; /-> ⊢ A x = ∑ i, ex x ↑i • lc nB (cX r ↑i) ob -/ simp [A, ex, Fintype.linearCombination_apply]
  have I : Function.Injective (L ∘ₗ A) := by
    rw [injective_iff_map_eq_zero]; intro x h
    --> x : Fin (cd r) → ℝ;  h : (L ∘ₗ A) x = 0  ⊢ x = 0
    have a := (HL (0 - A x) (by simpa using h)); rw [eA] at a
    --> a : 0 ≤ B (0 - lc nB (vm (cd r) (ex x) (cX r)) ob)
    have b := a.trans (K _ _); have c := P' (ex x)
    --> b : 0 ≤ kT r * (1 + cs r) * (DT 0) 0 + kS r * (DS 0) 0 - (1 - cs r) * ((DU (cv r)) 0) 0 + bq nB (Bl r) (mo 0) (mo 0) - 2 * bq nB (Bl r) (vm (cd r) (ex x) (cX r)) (mo 0) + bq nB (BF r) (vm (cd r) (ex x) (cX r)) (vm (cd r) (ex x) (cX r))
    --> c : bq nB (BF r) (vm (cd r) (ex x) (cX r)) (vm (cd r) (ex x) (cX r)) ≤ -∑ i ∈ range (cd r), ex x i * ex x i
    have z (M y) : bq nB M y (mo 0) = 0 := by simp [bq, mo]
    simp only [z, map_zero] at b
    --> b : 0 ≤ kT r * (1 + cs r) * 0 + kS r * 0 - (1 - cs r) * 0 + 0 - 2 * 0 + …
    have d := (sum_eq_zero_iff_of_nonneg (s := range (cd r)) fun i _ => mul_self_nonneg (ex x i)).1 (le_antisymm (by linarith) (sum_nonneg fun i _ => mul_self_nonneg _))
    --> d : ∀ i ∈ range (cd r), ex x i * ex x i = 0
    ext i; /-> i : Fin (cd r)  ⊢ x i = 0 i -/ simpa [ex] using d i (by simp)
  obtain ⟨x, hx⟩ := (LinearMap.injective_iff_surjective_of_finrank_eq_finrank (by rw [Module.finrank_fintype_fun_eq_card, Module.finrank_fintype_fun_eq_card, Fintype.card_fin, hc]; rfl)).1 I (L (f - lc nB (vm nB (mo f) (cXi r)) ob))
  --> x : Fin (cd r) → ℝ;  hx : (L ∘ₗ A) x = L (f - lc nB (vm nB (mo f) (cXi r)) ob)
  have c := P' (ex x)
  --> c : bq nB (BF r) (vm (cd r) (ex x) (cX r)) (vm (cd r) (ex x) (cX r)) ≤ -∑ i ∈ range (cd r), ex x i * ex x i
  set z := vm nB (mo f) (cXi r); set y := vm (cd r) (ex x) (cX r)
  have a := (HL (f - lc nB (z + y) ob) (by
    --> ⊢ L (f - lc nB (z + y) ob) = 0
    rw [show lc nB (z + y) ob = lc nB z ob + A x by simp only [eA, lc, Pi.add_apply, add_smul, sum_add_distrib, y], ← sub_sub, map_sub, ← hx]; simp)).trans (K _ _)
  --> a : 0 ≤ kT r * (1 + cs r) * (DT f) f + kS r * (DS f) f - (1 - cs r) * ((DU (cv r)) f) f + bq nB (Bl r) (mo f) (mo f) - 2 * bq nB (Bl r) (z + y) (mo f) + bq nB (BF r) (z + y) (z + y)
  have l (M u) : bq nB M (z + y) u = bq nB M z u + bq nB M y u := by simp only [bq, Pi.add_apply, add_mul, sum_add_distrib]
  rw [l, l, bq_s sF z, bq_s sF y, l, l, bq_s sF z y] at a
  --> a : 0 ≤ … - 2 * (bq nB (Bl r) z (mo f) + bq nB (Bl r) y (mo f)) + (bq nB (BF r) z z + bq nB (BF r) y z + (bq nB (BF r) y z + bq nB (BF r) y y))
  have W1 (a) : vm nB (mo f) (BW r) a = ∑ b ∈ range nB, BF r a b * z b - ∑ b ∈ range nB, mo f b * Bl r a b := by
    simp only [vm, BW, mul_sub, sum_sub_distrib, z, mul_sum]; rw [sum_comm]; congr 1; sc; /-> x✝² : x✝³ ∈ range nB;  x✝ : x✝¹ ∈ range nB  ⊢ mo f x✝¹ * (BF r a x✝³ * cXi r x✝¹ x✝³) = BF r a x✝³ * (mo f x✝¹ * cXi r x✝¹ x✝³) -/ ring
  have W2 (a) : vm nB (mo f) (BV r) a = vm nB (mo f) (BW r) a - ∑ b ∈ range nB, mo f b * Bl r a b := by
    simp only [vm, BV, mul_sub, sum_sub_distrib]
  have W3 : ∑ k ∈ range (cd r), ex x k * vm nB (mo f) (fun i k => BC r k i) k = ∑ a ∈ range nB, y a * vm nB (mo f) (BW r) a := by
    simp only [y, vm, BC, sum_mul]; simp only [mul_sum]; rw [sum_comm (s := range nB)]; refine sum_congr rfl fun _ _ => ?_; rw [sum_comm]; sc; /-> x✝⁴ : x✝⁵ ∈ range (cd r);  x✝² : x✝³ ∈ range nB;  x✝ : x✝¹ ∈ range nB  ⊢ ex x x✝⁵ * (mo f x✝¹ * (cX r x✝⁵ x✝³ * BW r x✝¹ x✝³)) = ex x x✝⁵ * cX r x✝⁵ x✝³ * (mo f x✝¹ * BW r x✝¹ x✝³) -/ ring
  have W4 := sum_le_sum (s := range (cd r)) fun k _ => two_mul_le_add_sq (ex x k) (vm nB (mo f) (fun i k => BC r k i) k)
  --> W4 : ∑ i ∈ range (cd r), 2 * ex x i * vm nB (mo f) (fun i k => BC r k i) i ≤ ∑ i ∈ range (cd r), (ex x i ^ 2 + vm nB (mo f) (fun i k => BC r k i) i ^ 2)
  simp only [mul_assoc, ← mul_sum, sq, sum_add_distrib] at W4; rw [W3] at W4
  --> W4 : 2 * ∑ a ∈ range nB, y a * vm nB (mo f) (BW r) a ≤ ∑ x_1 ∈ range (cd r), ex x x_1 * ex x x_1 + ∑ x ∈ range (cd r), vm nB (mo f) (fun i k => BC r k i) x * vm nB (mo f) (fun i k => BC r k i) x
  unfold Err; rw [bq_add, bq_add, bq_gram, bq_gram]
  --> ⊢ (1 - cs r) * ((DU (cv r)) f) f ≤ … + (bq nB (Bl r) (mo f) (mo f) + ∑ a ∈ range nB, vm nB (mo f) (cXi r) a * vm nB (mo f) (BV r) a + ∑ a ∈ range (cd r), vm nB (mo f) (fun i k => BC r k i) a * vm nB (mo f) (fun j k => BC r k j) a)
  simp only [W2, W1, mul_sub, sum_sub_distrib, bq_n', bq_n] at W4 ⊢
  --> W4 : 2 * bq nB (BF r) y z - 2 * bq nB (Bl r) y (mo f) ≤ …
  --> ⊢ (1 - cs r) * ((DU (cv r)) f) f ≤ … + (bq nB (Bl r) (mo f) (mo f) + (bq nB (BF r) (vm nB (mo f) (cXi r)) z - bq nB (Bl r) (vm nB (mo f) (cXi r)) (mo f) - bq nB (Bl r) (vm nB (mo f) (cXi r)) (mo f)) + ∑ a ∈ range (cd r), … * vm nB (mo f) (fun i k => BC r k i) a)
  linarith
lemma probe_lo (hF : Facts) {a b : ℝ} (ha : 0 ≤ a) (hb : 0 ≤ b) (f) : (a - b) * bq nB (FM 8) (mo f) (mo f) - (a + b) * (15 * bq nB Ve (mo f) (mo f) + DS f f / 15) - b * (DU 2 f f / 2 + 2 * (bq nB (FM 2) (mo f) (mo f) - bq nB (Low 2) (mo f) (mo f))) ≤ (a - b) * PF f f := by
  have h2 : 2 < 3 := by omega
  obtain ⟨x, hx⟩ : ∃ x, x = lc nB (mo f) ob := ⟨_, rfl⟩
  have q : (0:ℝ) < 1.2 := by norm_num
  let y : X1 := ⟨_, Ni_mul (sm (gY 1.2 (nuc 2))) (dec _).tmp (fun v => (decD _ v).tmp) x.2⟩
  have Y (g) : SF y g = PF x g := by rw [SF_ap, PF, WF_ap]; /-> ⊢ ∫ (x : Space), ↑y x * ↑g x = ∫ (x_1 : Space), ga 1.2 (nuc 2) x_1 * (↑x x_1 * ↑g x_1) -/ exact icg fun _ => by simp only [y, gY_ap q, mul_assoc]
  have Y2 : SF y y = PF2 x x := by
    rw [Y, PF, PF2, WF_ap, WF_ap]; refine icg fun u => ?_
    --> u : Space  ⊢ ga 1.2 (nuc 2) u * (↑x u * ↑y u) = ga 2.4 (nuc 2) u * (↑x u * ↑x u)
    rw [show ga 2.4 (nuc 2) u = ga 1.2 (nuc 2) u * ga 1.2 (nuc 2) u by simp only [ga, ← Real.exp_add]; congr 1; /-> ⊢ -2.4 * ‖u - v3 (nuc 2)‖ ^ 2 = -1.2 * ‖u - v3 (nuc 2)‖ ^ 2 + -1.2 * ‖u - v3 (nuc 2)‖ ^ 2 -/ ring]
    --> ⊢ ga 1.2 (nuc 2) u * (↑x u * ↑y u) = ga 1.2 (nuc 2) u * ga 1.2 (nuc 2) u * (↑x u * ↑x u)
    simp only [y, gY_ap q]; /-> ⊢ ga 1.2 (nuc 2) u * (↑x u * (ga 1.2 (nuc 2) u * ↑x u)) = ga 1.2 (nuc 2) u * ga 1.2 (nuc 2) u * (↑x u * ↑x u) -/ ring
  clear_value y
  have Y3 : DS y y = bq nB Ve (mo f) (mo f) := by
    unfold Ve; rw [DS_ap, Y2, bq_sub, bq_gram, bq_kd, show mo y = vm nB (mo f) (FM 8) by ext j; rw [mo, SF_s, Y, hx, lc_l]; /-> j : ℕ  ⊢ ∑ i ∈ range nB, mo f i * (PF (ob i)) (ob j) = vm nB (mo f) (FM 8) j -/ simp only [P_o, vm]]
    --> ⊢ (PF2 x) x - ∑ i ∈ range nB, vm nB (mo f) (FM 8) i * vm nB (mo f) (FM 8) i = bq nB (FM 9) (mo f) (mo f) - ∑ a ∈ range nB, vm nB (mo f) (FM 8) a * vm nB (mo f) (FM 8) a
    simp only [hx, lc_B, P2_o]
  have Y4 : DS y f = PF x f - PF x x := by rw [← Y, ← Y, DS_s, DS_ap, SF_s y x, hx, lc_r', bq_kd, SF_s]
  have c := abs_le.1 (young DS (DS_p hF) (s := 15) (by norm_num) y f)
  --> c : -(15 * (DS y) y + 1 / 15 * (DS f) f) ≤ (DS y) f + (DS f) y ∧ (DS y) f + (DS f) y ≤ 15 * (DS y) y + 1 / 15 * (DS f) f
  rw [DS_s f y, Y3, Y4] at c
  --> c : -(15 * bq nB Ve (mo f) (mo f) + 1 / 15 * (DS f) f) ≤ (PF x) f - (PF x) x + ((PF x) f - (PF x) x) ∧ (PF x) f - (PF x) x + ((PF x) f - (PF x) x) ≤ 15 * bq nB Ve (mo f) (mo f) + 1 / 15 * (DS f) f
  have p0 : 0 ≤ PF (f - x) (f - x) := WF_p _ (fun _ => (Real.exp_pos _).le) _
  have p1 (g) : PF g g ≤ 0.4 * UF 2 g g := by
    rw [PF, UF, WF_ap, WF_ap, ← integral_const_mul]
    --> ⊢ ∫ (x : Space), ga 1.2 (nuc 2) x * (↑g x * ↑g x) ≤ ∫ (a : Space), 0.4 * (‖a - v3 (nuc 2)‖⁻¹ * (↑g a * ↑g a))
    refine integral_mono_ae (wint (ga_tmp q _).wt _ _) ((wint (wtU _) _ _).const_mul _) ((ae_ne (v3 (nuc 2))).mono fun u h => ?_)
    --> u : Space;  h : u ≠ v3 (nuc 2)
    --> ⊢ (fun x => ga 1.2 (nuc 2) x * (↑g x * ↑g x)) u ≤ (fun a => 0.4 * (‖a - v3 (nuc 2)‖⁻¹ * (↑g a * ↑g a))) u
    have r := norm_pos_iff.2 (sub_ne_zero.2 h)
    --> r : 0 < ‖u - v3 (nuc 2)‖
    beta_reduce; rw [← mul_assoc 0.4, ga]; refine mul_le_mul_of_nonneg_right ?_ (mul_self_nonneg _)
    --> ⊢ Real.exp (-1.2 * ‖u - v3 (nuc 2)‖ ^ 2) ≤ 0.4 * ‖u - v3 (nuc 2)‖⁻¹
    generalize ‖u - v3 (nuc 2)‖ = t at r
    --> t : ℝ;  r : 0 < t  ⊢ Real.exp (-1.2 * t ^ 2) ≤ 0.4 * t⁻¹
    rw [neg_mul, Real.exp_neg]
    --> ⊢ (Real.exp (1.2 * t ^ 2))⁻¹ ≤ 0.4 * t⁻¹
    have e1 := Real.add_one_le_exp (1.2 * t ^ 2 - 0.5)
    --> e1 : 1.2 * t ^ 2 - 0.5 + 1 ≤ Real.exp (1.2 * t ^ 2 - 0.5)
    have e2 := Real.quadratic_le_exp_of_nonneg (x := 0.5) (by norm_num)
    --> e2 : 1 + 0.5 + 0.5 ^ 2 / 2 ≤ Real.exp 0.5
    have e3 := mul_le_mul e1 e2 (by norm_num) (Real.exp_pos _).le
    --> e3 : (1.2 * t ^ 2 - 0.5 + 1) * (1 + 0.5 + 0.5 ^ 2 / 2) ≤ Real.exp (1.2 * t ^ 2 - 0.5) * Real.exp 0.5
    rw [← Real.exp_add, sub_add_cancel] at e3
    --> e3 : (1.2 * t ^ 2 - 0.5 + 1) * (1 + 0.5 + 0.5 ^ 2 / 2) ≤ Real.exp (1.2 * t ^ 2)
    have e4 := Real.exp_pos (1.2 * t ^ 2)
    --> e4 : 0 < Real.exp (1.2 * t ^ 2)
    generalize Real.exp (1.2 * t ^ 2) = E at e3 e4
    --> E : ℝ;  e3 : (1.2 * t ^ 2 - 0.5 + 1) * (1 + 0.5 + 0.5 ^ 2 / 2) ≤ E;  e4 : 0 < E  ⊢ E⁻¹ ≤ 0.4 * t⁻¹
    field_simp; /-> ⊢ t ≤ E * 0.4 -/ nlinarith [sq_nonneg (t - 0.641)]
  have p2 : UF 2 (f - x) (f - x) = DU 2 (f - x) (f - x) := by
    simp only [map_sub, LinearMap.sub_apply]; simp only [DU_ap, hx, bq_ml hF, bq_mr hF]; /-> ⊢ ((UF 2) f) f - ((UF 2) (lc nB (mo f) ob)) f - (((UF 2) f) (lc nB (mo f) ob) - ((UF 2) (lc nB (mo f) ob)) (lc nB (mo f) ob)) = ((UF 2) f) f - bq nB (Low 2) (mo f) (mo f) - (((UF 2) (lc nB (mo f) ob)) f - bq nB (Low 2) (mo f) (mo f)) - (((UF 2) f) (lc nB (mo f) ob) - bq nB (Low 2) (mo f) (mo f) - (((UF 2) (lc nB (mo f) ob)) (lc nB (mo f) ob) - bq nB (Low 2) (mo f) (mo f))) -/ ring
  have p3 := p1 (f - x); rw [p2] at p3
  --> p3 : (PF (f - x)) (f - x) ≤ 0.4 * ((DU 2) (f - x)) (f - x)
  have p4 := (abs_le.1 (young _ (DU_p h2) (s := 1 / 4) (by norm_num) f x)).1
  --> p4 : -(1 / 4 * ((DU 2) f) f + 1 / (1 / 4) * ((DU 2) x) x) ≤ ((DU 2) f) x + ((DU 2) x) f
  rw [show bq nB (FM 8) (mo f) (mo f) = PF x x by simp only [hx, lc_B, P_o], show bq nB (FM 2) (mo f) (mo f) - bq nB (Low 2) (mo f) (mo f) = DU 2 x x by rw [DU_ap]; /-> ⊢ bq nB (FM 2) (mo f) (mo f) - bq nB (Low 2) (mo f) (mo f) = ((UF 2) x) x - bq nB (Low 2) (mo x) (mo x) -/ simp only [hx, lc_B, U_o h2, bq_ml hF, bq_mr hF]]
  --> ⊢ (a - b) * (PF x) x - … - b * (((DU 2) f) f / 2 + 2 * ((DU 2) x) x) ≤ (a - b) * (PF f) f
  simp only [map_sub, LinearMap.sub_apply, show PF f x = PF x f from WF_s _ _ _] at p0 p3
  --> p0 : 0 ≤ (PF f) f - (PF x) f - ((PF x) f - (PF x) x)
  --> p3 : (PF f) f - (PF x) f - ((PF x) f - (PF x) x) ≤ 0.4 * (((DU 2) f) f - ((DU 2) x) f - (((DU 2) f) x - ((DU 2) x) x))
  linear_combination a * (c.1 + p0) + b * (c.2 + p3 + 0.4 * p4)
def hL1 (l : ℝ) : BF1 := T1 - (4:ℝ) • UF 0 - (4:ℝ) • UF 1 - UF 2 + l • PF
lemma master (hF : Facts) {c u} (hc : c < 4) (hu : u < 2) (f) : mT c u * DT f f - mS c u * DS f f + bq nB (Hm c u) (mo f) (mo f) ≤ hL1 (Numerics.lp c - lm c) f f := by
  have H := (fact% hF 2) c hc u hu
  --> H : ∀ v < 3, 0 ≤ Numerics.lp c ∧ 0 ≤ lm c ∧ cr c u v < nR ∧ cv (cr c u v) = v
  obtain ⟨a, b, -⟩ := H 0 (by omega)
  --> a : 0 ≤ Numerics.lp c;  b : 0 ≤ lm c
  have K (v) (h : v < 3) : (if v < 2 then 4 else 1 + lm c / 2) * DU v f f ≤ mz c u v * (kT (cr c u v) * (1 + cs (cr c u v)) * DT f f + kS (cr c u v) * DS f f + bq nB (Err (cr c u v)) (mo f) (mo f)) := by
    obtain ⟨-, -, r, e⟩ := H v h
    --> r : cr c u v < nR;  e : cv (cr c u v) = v
    have s := sub_pos.2 ((fact% hF 1) _ r).2.2.2.2.2.1
    --> s : 0 < 1 - cs (cr c u v)
    refine le_of_eq_of_le ?_ (mul_le_mul_of_nonneg_left (cert hF r f) (by unfold mz; /-> ⊢ 0 ≤ (if v < 2 then 4 else 1 + lm c / 2) / (1 - cs (cr c u v)) -/ split_ifs <;> positivity))
    --> ⊢ … = mz c u v * ((1 - cs (cr c u v)) * ((DU (cv (cr c u v))) f) f)
    rw [e, mz]; /-> ⊢ … = (if v < 2 then 4 else 1 + lm c / 2) / (1 - cs (cr c u v)) * ((1 - cs (cr c u v)) * ((DU v) f) f) -/ field_simp
  have k0 := K 0 (by omega); have k1 := K 1 (by omega); have k2 := K 2 (by omega); have p := probe_lo hF a b f
  --> k0 : (if 0 < 2 then 4 else 1 + lm c / 2) * ((DU 0) f) f ≤ mz c u 0 * (kT (cr c u 0) * (1 + cs (cr c u 0)) * (DT f) f + kS (cr c u 0) * (DS f) f + bq nB (Err (cr c u 0)) (mo f) (mo f))
  --> k1 : (if 1 < 2 then 4 else 1 + lm c / 2) * ((DU 1) f) f ≤ mz c u 1 * (kT (cr c u 1) * (1 + cs (cr c u 1)) * (DT f) f + kS (cr c u 1) * (DS f) f + bq nB (Err (cr c u 1)) (mo f) (mo f))
  --> k2 : (if 2 < 2 then 4 else 1 + lm c / 2) * ((DU 2) f) f ≤ mz c u 2 * (kT (cr c u 2) * (1 + cs (cr c u 2)) * (DT f) f + kS (cr c u 2) * (DS f) f + bq nB (Err (cr c u 2)) (mo f) (mo f))
  --> p : (Numerics.lp c - lm c) * bq nB (FM 8) (mo f) (mo f) - (Numerics.lp c + lm c) * (15 * bq nB Ve (mo f) (mo f) + (DS f) f / 15) - lm c * (((DU 2) f) f / 2 + 2 * (bq nB (FM 2) (mo f) (mo f) - bq nB (Low 2) (mo f) (mo f))) ≤ (Numerics.lp c - lm c) * (PF f) f
  rw [if_pos (by omega)] at k0 k1; rw [if_neg (by omega)] at k2
  --> k0 : 4 * ((DU 0) f) f ≤ …;  k1 : 4 * ((DU 1) f) f ≤ …;  k2 : (1 + lm c / 2) * ((DU 2) f) f ≤ …
  unfold Hm; simp only [bq_add, bq_sub, bq_mul, mT, mS, sum_range_succ, sum_range_zero, hL1, LinearMap.add_apply, LinearMap.sub_apply, LinearMap.smul_apply, smul_eq_mul, DU_ap, DT_ap] at k0 k1 k2 p ⊢
  --> k0 : 4 * (((UF 0) f) f - bq nB (Low 0) (mo f) (mo f)) ≤ mz c u 0 * (kT (cr c u 0) * (1 + cs (cr c u 0)) * ((T1 f) f - bq nB (Low 3) (mo f) (mo f)) + kS (cr c u 0) * (DS f) f + …)
  --> k1 : 4 * (((UF 1) f) f - bq nB (Low 1) (mo f) (mo f)) ≤ mz c u 1 * (kT (cr c u 1) * (1 + cs (cr c u 1)) * ((T1 f) f - bq nB (Low 3) (mo f) (mo f)) + kS (cr c u 1) * (DS f) f + …)
  --> k2 : (1 + lm c / 2) * (((UF 2) f) f - bq nB (Low 2) (mo f) (mo f)) ≤ mz c u 2 * (kT (cr c u 2) * (1 + cs (cr c u 2)) * ((T1 f) f - bq nB (Low 3) (mo f) (mo f)) + kS (cr c u 2) * (DS f) f + …)
  --> p : … - lm c * ((((UF 2) f) f - bq nB (Low 2) (mo f) (mo f)) / 2 + …) ≤ (Numerics.lp c - lm c) * (PF f) f
  --> ⊢ (long)
  linarith

end FileN2

section FileG2
abbrev SP := Space × Space
instance : (volume : Measure SP).IsAddHaarMeasure := Measure.prod.instIsAddHaarMeasure _ _
def X2 : Submodule ℝ (SP → ℝ) where
  carrier := {f | Dec f}
  zero_mem' := Dec.zero
  add_mem' a b := Dec.add a b
  smul_mem' c _ a := Dec.cmul a c
lemma dec2 (f : X2) : Dec f.1 := f.2
lemma Dec.tp {f g : Space → ℝ} (a : Dec f) (b : Dec g) : Dec fun z : SP => f z.1 * g z.2 := by
  refine ⟨a.1.fst'.mul b.1.snd', fun n => ?_⟩
  --> n : ℕ  ⊢ ∃ C, ∀ (x : SP), (1 + ‖x‖) ^ n * |(fun z => f z.1 * g z.2) x| ≤ C
  obtain ⟨C, p⟩ := a.2 n; obtain ⟨K, q⟩ := b.2 n
  --> C : ℝ;  p : ∀ (x : Space), (1 + ‖x‖) ^ n * |f x| ≤ C;  K : ℝ
  --> q : ∀ (x : Space), (1 + ‖x‖) ^ n * |g x| ≤ K
  refine ⟨C * K, fun z => le_trans ?_ (mul_le_mul (p z.1) (q z.2) (by positivity) (le_trans (by positivity) (p 0)))⟩
  --> z : SP
  --> ⊢ (1 + ‖z‖) ^ n * |(fun z => f z.1 * g z.2) z| ≤ (1 + ‖z.1‖) ^ n * |f z.1| * ((1 + ‖z.2‖) ^ n * |g z.2|)
  rw [mul_mul_mul_comm, ← mul_pow, abs_mul]; gcongr
  --> ⊢ 1 + ‖z‖ ≤ (1 + ‖z.1‖) * (1 + ‖z.2‖)
  have := norm_nonneg z.1; have := norm_nonneg z.2
  --> this✝ : 0 ≤ ‖z.1‖;  this : 0 ≤ ‖z.2‖
  rw [Prod.norm_def]; /-> ⊢ 1 + max ‖z.1‖ ‖z.2‖ ≤ (1 + ‖z.1‖) * (1 + ‖z.2‖) -/ rcases max_choice ‖z.1‖ ‖z.2‖ with h | h <;> rw [h] <;> nlinarith
def tp : X1 →ₗ[ℝ] X1 →ₗ[ℝ] X2 := LinearMap.mk₂ ℝ (fun f g => ⟨_, (dec f).tp (dec g)⟩) (fun _ _ _ => by ext; exact add_mul _ _ _) (fun _ _ _ => by ext; exact mul_assoc _ _ _) (fun _ _ _ => by ext; exact mul_add _ _ _) (fun _ _ _ => by ext; /-> x✝ : SP  ⊢ ↑⟨fun z => ↑x✝² z.1 * ↑(x✝³ • x✝¹) z.2, ⋯⟩ x✝ = ↑(x✝³ • ⟨fun z => ↑x✝² z.1 * ↑x✝¹ z.2, ⋯⟩) x✝ -/ exact mul_left_comm _ _ _)
lemma tp_ap (f g z) : (tp f g).1 z = f.1 z.1 * g.1 z.2 := rfl
def sw : X2 →ₗ[ℝ] X2 := ⟨⟨fun f => ⟨fun z => f.1 z.swap, (dec2 f).1.comp continuous_swap, fun n => ((dec2 f).2 n).imp fun C h z => by have := h z.swap; rwa [Prod.norm_def, max_comm] at this⟩, fun _ _ => rfl⟩, fun _ _ => rfl⟩
lemma sw_ap (f z) : (sw f).1 z = f.1 z.swap := rfl
lemma sw_sw (f) : sw (sw f) = f := rfl
lemma sw_tp (f g) : sw (tp f g) = tp g f := by ext; /-> x✝ : SP  ⊢ ↑(sw ((tp f) g)) x✝ = ↑((tp g) f) x✝ -/ exact mul_comm _ _
abbrev BF2 := X2 →ₗ[ℝ] X2 →ₗ[ℝ] ℝ
def W2 (w : ℝ → ℝ) (h : Wt fun z : SP => w ‖z.1 - z.2‖) : BF2 := mkB (fun f g => ∫ z : SP, w ‖z.1 - z.2‖ * (f.1 z * g.1 z)) (fun f g => icg fun x => by ring) (fun f g k => by rw [← integral_add (h _ ((dec2 f).mul (dec2 k))) (h _ ((dec2 g).mul (dec2 k)))]; exact icg fun x => by simp; ring) (fun c f g => by rw [← integral_const_mul]; /-> ⊢ ∫ (z : SP), w ‖z.1 - z.2‖ * (↑(c • f) z * ↑g z) = ∫ (a : SP), c * (w ‖a.1 - a.2‖ * (↑f a * ↑g a)) -/ exact icg fun x => by simp; /-> x : SP  ⊢ w ‖x.1 - x.2‖ * (c * ↑f x * ↑g x) = c * (w ‖x.1 - x.2‖ * (↑f x * ↑g x)) -/ ring)
lemma W2_ap (w h f g) : W2 w h f g = ∫ z : SP, w ‖z.1 - z.2‖ * (f.1 z * g.1 z) := rfl
lemma W2_s (w h f g) : W2 w h f g = W2 w h g f := icg fun x => by ring
lemma W2_sw (w h f g) : W2 w h (sw f) g = W2 w h f (sw g) := by
  rw [W2_ap, W2_ap, Measure.volume_eq_prod, ← integral_prod_swap]; /-> ⊢ ∫ (z : Space × Space), w ‖z.swap.1 - z.swap.2‖ * (↑(sw f) z.swap * ↑g z.swap) ∂volume.prod volume = ∫ (z : SP), w ‖z.1 - z.2‖ * (↑f z * ↑(sw g) z) ∂volume.prod volume -/ exact icg fun z => by rw [norm_sub_rev]; /-> z : Space × Space  ⊢ w ‖z.swap.2 - z.swap.1‖ * (↑(sw f) z.swap * ↑g z.swap) = w ‖z.1 - z.2‖ * (↑f z * ↑(sw g) z) -/ rfl
lemma wtV : Wt fun z : SP => ‖z.1 - z.2‖⁻¹ := …  -- left out, as it's proved elsewhere
lemma wtR : Wt fun z : SP => ‖z.1 - z.2‖ := (Tmp.lip (lipschitzWith_one_norm.comp (LipschitzWith.prod_fst.sub LipschitzWith.prod_snd))).wt
def S2 : BF2 := W2 (fun _ => 1) (Tmp.const 1).wt
def R2 : BF2 := W2 (fun r => r) wtR
def V2 : BF2 := W2 (fun r => r⁻¹) wtV
lemma S2_s (f g) : S2 f g = S2 g f := W2_s _ _ _ _
lemma R2_s (f g) : R2 f g = R2 g f := W2_s _ _ _ _
lemma V2_s (f g) : V2 f g = V2 g f := W2_s _ _ _ _
lemma S2_sw (f g) : S2 (sw f) g = S2 f (sw g) := W2_sw _ _ _ _
lemma R2_sw (f g) : R2 (sw f) g = R2 f (sw g) := W2_sw _ _ _ _
lemma V2_sw (f g) : V2 (sw f) g = V2 f (sw g) := W2_sw _ _ _ _
lemma S2_p (f) : 0 ≤ S2 f f := integral_nonneg fun _ => mul_nonneg zero_le_one (mul_self_nonneg _)
lemma S2_tp (a b c d) : S2 (tp a b) (tp c d) = SF a c * SF b d := by
  rw [SF_ap, SF_ap, ← integral_prod_mul]; /-> ⊢ (S2 ((tp a) b)) ((tp c) d) = ∫ (z : Space × Space), ↑a z.1 * ↑c z.1 * (↑b z.2 * ↑d z.2) ∂volume.prod volume -/ exact icg fun z => by simp only [tp_ap]; /-> z : SP  ⊢ 1 * (↑a z.1 * ↑b z.2 * (↑c z.1 * ↑d z.2)) = ↑a z.1 * ↑c z.1 * (↑b z.2 * ↑d z.2) -/ ring
lemma V_dual (u f) : 2 * S2 u f ≤ V2 f f + R2 u u := by
  have a := wtV _ ((dec2 f).mul (dec2 f)); have b := wtR _ ((dec2 u).mul (dec2 u))
  --> a : Integrable (fun x => (fun z => ‖z.1 - z.2‖⁻¹) x * (↑f x * ↑f x)) volume
  --> b : Integrable (fun x => (fun z => ‖z.1 - z.2‖) x * (↑u x * ↑u x)) volume
  simp only [S2, V2, R2, W2_ap]; rw [← integral_add a b, ← integral_const_mul]
  --> ⊢ ∫ (a : SP), 2 * (1 * (↑u a * ↑f a)) ≤ ∫ (a : SP), (fun z => ‖z.1 - z.2‖⁻¹) a * (↑f a * ↑f a) + (fun z => ‖z.1 - z.2‖) a * (↑u a * ↑u a)
  refine integral_mono_ae ((((dec2 u).mul (dec2 f)).cmul 1).cmul 2).int (a.add b) ?_
  --> ⊢ (fun a => 2 * (1 * (↑u a * ↑f a))) ≤ᵐ[volume] fun a => …
  have : ∀ᵐ z : SP, z.1 ≠ z.2 := (Measure.ae_prod_iff_ae_ae (measurableSet_eq_fun measurable_fst measurable_snd).compl).2 (.of_forall fun x => by simp [ae_iff])
  filter_upwards [this] with z h
  --> z : SP;  h : z.1 ≠ z.2
  --> ⊢ 2 * (1 * (↑u z * ↑f z)) ≤ ‖z.1 - z.2‖⁻¹ * (↑f z * ↑f z) + ‖z.1 - z.2‖ * (↑u z * ↑u z)
  have p : 0 < ‖z.1 - z.2‖ := norm_pos_iff.2 (sub_ne_zero.2 h)
  generalize ‖z.1 - z.2‖ = r at p ⊢
  --> r : ℝ;  p : 0 < r  ⊢ 2 * (1 * (↑u z * ↑f z)) ≤ r⁻¹ * (↑f z * ↑f z) + r * (↑u z * ↑u z)
  field_simp; /-> ⊢ 2 * ↑u z * ↑f z * r ≤ ↑f z ^ 2 + ↑u z ^ 2 * r ^ 2 -/ nlinarith [sq_nonneg (f.1 z - r * u.1 z)]
lemma int_rel {s t} (hs : 0 < s) (ht : 0 < t) (P Q : Space) (w : Space → ℝ) (h : Wt fun z : SP => w (z.1 - z.2)) : ∫ z : SP, w (z.1 - z.2) * (NN s (‖z.1 - P‖ ^ 2) * NN t (‖z.2 - Q‖ ^ 2)) = ∫ u, w u * NN (s + t) (‖u - (P - Q)‖ ^ 2) := by
  have i := h _ ((NN_dec hs P).tp (NN_dec ht Q))
  --> i : Integrable (fun x => (fun z => w (z.1 - z.2)) x * (NN s (‖x.1 - P‖ ^ 2) * NN t (‖x.2 - Q‖ ^ 2))) volume
  have m := measurePreserving_add_prod (volume : Measure Space) volume
  --> m : MeasurePreserving (fun z => (z.1 + z.2, z.2)) (volume.prod volume) (volume.prod volume)
  rw [Measure.volume_eq_prod, ← m.map_eq, integral_map m.aemeasurable (by rw [m.map_eq]; /-> ⊢ AEStronglyMeasurable (fun z => …) (volume.prod volume) -/ exact i.1)]
  --> ⊢ ∫ (x : Space × Space), w ((x.1 + x.2, x.2).1 - (x.1 + x.2, x.2).2) * (NN s (‖(x.1 + x.2, x.2).1 - P‖ ^ 2) * NN t (‖(x.1 + x.2, x.2).2 - Q‖ ^ 2)) ∂volume.prod volume = …
  refine (integral_prod _ (m.integrable_comp_of_integrable i)).trans (icg fun u => ?_)
  --> u : Space
  --> ⊢ ∫ (y : Space), ((fun x => (fun z => w (z.1 - z.2)) x * (NN s (‖x.1 - P‖ ^ 2) * NN t (‖x.2 - Q‖ ^ 2))) ∘ fun z => (z.1 + z.2, z.2)) (u, y) = …
  rw [norm_sub_rev u, sub_right_comm, ← NN_cv hs ht, ← integral_const_mul]
  --> ⊢ … = ∫ (a : Space), w u * (NN s (‖a - (P - u)‖ ^ 2) * NN t (‖a - Q‖ ^ 2))
  exact icg fun y => by simp only [Function.comp, add_sub_cancel_right]; /-> y : Space  ⊢ w u * (NN s (‖u + y - P‖ ^ 2) * NN t (‖y - Q‖ ^ 2)) = w u * (NN s (‖y - (P - u)‖ ^ 2) * NN t (‖y - Q‖ ^ 2)) -/ rw [show u + y - P = y - (P - u) by abel]
lemma tmpG (g : ℝ) (h : 0 ≤ g) : Tmp fun z : SP => Real.exp (-g * ‖z.1 - z.2‖ ^ 2) := Tmp.bdd (by fun_prop) 1 fun z => by simp; /-> ⊢ 0 ≤ g * ‖z.1 - z.2‖ ^ 2 -/ positivity
def ec (a b : ℕ) (g : ℝ) (h : 0 ≤ g) : X2 := ⟨_, tmpG g h _ (dec2 (tp (gX a) (gX b)))⟩
lemma ec_ap (a b g h z) : (ec a b g h).1 z = Real.exp (-g * ‖z.1 - z.2‖ ^ 2) * ((gX a).1 z.1 * (gX b).1 z.2) := rfl
lemma tp_ec (a b) : tp (gX a) (gX b) = ec a b 0 le_rfl := by ext; /-> x✝ : SP  ⊢ ↑((tp (gX a)) (gX b)) x✝ = ↑(ec a b 0 ⋯) x✝ -/ simp [ec_ap, tp_ap]
lemma W2_ec (w h a b c d g k p q) : W2 w h (ec a b g p) (ec c d k q) = ov a c * ov b d * (SS (ps a c + ps b d) (dp a c b d) (g + k) * ∫ u : Space, w ‖u - 0‖ * NN ((ps a c + ps b d) / (1 + (g + k) * (ps a c + ps b d))) (‖u - (1 + (g + k) * (ps a c + ps b d))⁻¹ • (v3 (pc a c) - v3 (pc b d))‖ ^ 2)) := by
  have := int_rel (ps_p a c) (ps_p b d) (v3 (pc a c)) (v3 (pc b d)) (fun u => w ‖u‖ * Real.exp (-(g + k) * ‖u‖ ^ 2)) (h.mul (tmpG _ (add_nonneg p q)))
  --> this : ∫ (z : SP), w ‖z.1 - z.2‖ * Real.exp (-(g + k) * ‖z.1 - z.2‖ ^ 2) * (NN (ps a c) (‖z.1 - v3 (pc a c)‖ ^ 2) * NN (ps b d) (‖z.2 - v3 (pc b d)‖ ^ 2)) = ∫ (u : Space), w ‖u‖ * Real.exp (-(g + k) * ‖u‖ ^ 2) * NN (ps a c + ps b d) (‖u - (v3 (pc a c) - v3 (pc b d))‖ ^ 2)
  refine Eq.trans ?_ (congrArg _ (this.trans ?_)) <;> rw [← integral_const_mul] <;> refine icg fun z => ?_
  --> z : SP
  --> ⊢ w ‖z.1 - z.2‖ * (↑(ec a b g p) z * ↑(ec c d k q) z) = ov a c * ov b d * (w ‖z.1 - z.2‖ * Real.exp (-(g + k) * ‖z.1 - z.2‖ ^ 2) * (NN (ps a c) (‖z.1 - v3 (pc a c)‖ ^ 2) * NN (ps b d) (‖z.2 - v3 (pc b d)‖ ^ 2)))
  · simp only [ec_ap]; rw [neg_add, add_mul, Real.exp_add]
    --> ⊢ w ‖z.1 - z.2‖ * (Real.exp (-g * ‖z.1 - z.2‖ ^ 2) * (↑(gX a) z.1 * ↑(gX b) z.2) * (Real.exp (-k * ‖z.1 - z.2‖ ^ 2) * (↑(gX c) z.1 * ↑(gX d) z.2))) = ov a c * ov b d * (w ‖z.1 - z.2‖ * (Real.exp (-g * ‖z.1 - z.2‖ ^ 2) * Real.exp (-k * ‖z.1 - z.2‖ ^ 2)) * …)
    linear_combination w ‖z.1 - z.2‖ * Real.exp (-g * ‖z.1 - z.2‖ ^ 2) * Real.exp (-k * ‖z.1 - z.2‖ ^ 2) * congrArg₂ (· * ·) (gX_mul a c z.1) (gX_mul b d z.2)
  --> z : Space
  --> ⊢ w ‖z‖ * Real.exp (-(g + k) * ‖z‖ ^ 2) * NN (ps a c + ps b d) (‖z - (v3 (pc a c) - v3 (pc b d))‖ ^ 2) = … * (w ‖z - 0‖ * NN … (‖z - …‖ ^ 2))
  · have := NN_exp (add_pos (ps_p a c) (ps_p b d)) (add_nonneg p q) (v3 (pc a c) - v3 (pc b d)) 0 z
    --> this : Real.exp (-(g + k) * ‖z - 0‖ ^ 2) * NN (ps a c + ps b d) (‖z - (v3 (pc a c) - v3 (pc b d))‖ ^ 2) = SS (ps a c + ps b d) (‖v3 (pc a c) - v3 (pc b d) - 0‖ ^ 2) (g + k) * NN ((ps a c + ps b d) / (1 + (g + k) * (ps a c + ps b d))) (‖z - (1 + (g + k) * (ps a c + ps b d))⁻¹ • (v3 (pc a c) - v3 (pc b d) + ((g + k) * (ps a c + ps b d)) • 0)‖ ^ 2)
    simp only [sub_zero, smul_zero, add_zero, v3_d, dp] at this ⊢; rw [mul_assoc, this]; ring
lemma dp_v (a b c d) : ‖v3 (pc a b) - v3 (pc c d)‖ ^ 2 = dp a b c d := v3_d _ _
lemma SS_0 (s d) : SS s d 0 = 1 := by simp [SS]
lemma S_ec (a b c d g k p q) : S2 (ec a b g p) (ec c d k q) = ov a c * ov b d * SS (ps a c + ps b d) (dp a c b d) (g + k) := by
  have := ps_p a c; have := ps_p b d
  --> this✝ : 0 < ps a c;  this : 0 < ps b d
  simp only [S2, W2_ec, one_mul]; /-> ⊢ ov a c * ov b d * (… * ∫ (u : Space), NN ((ps a c + ps b d) / (1 + (g + k) * (ps a c + ps b d))) (‖u - (1 + (g + k) * (ps a c + ps b d))⁻¹ • (v3 (pc a c) - v3 (pc b d))‖ ^ 2)) = ov a c * ov b d * SS (ps a c + ps b d) (dp a c b d) (g + k) -/ rw [NN_int (by positivity), mul_one]
lemma R_ec (a b c d g k p q) : R2 (ec a b g p) (ec c d k q) = R5 a c b d (g + k) := by
  have := ps_p a c; have := ps_p b d
  --> this✝ : 0 < ps a c;  this : 0 < ps b d
  rw [R2, W2_ec, int_Psi (by positivity), sub_zero, norm_smul, mul_pow, dp_v, Real.norm_eq_abs, sq_abs, inv_pow, inv_mul_eq_div]; /-> ⊢ ov a c * ov b d * (SS (ps a c + ps b d) (dp a c b d) (g + k) * Psi ((ps a c + ps b d) / (1 + (g + k) * (ps a c + ps b d))) (dp a c b d / (1 + (g + k) * (ps a c + ps b d)) ^ 2)) = R5 a c b d (g + k) -/ simp [R5, RR]
lemma R_gg (a b c d) : R2 (tp (gX a) (gX b)) (tp (gX c) (gX d)) = R4 a c b d := by
  simp [tp_ec, R_ec, R5, R4, RR, SS_0]
lemma V_g (a b c d) : V2 (tp (gX a) (gX b)) (tp (gX c) (gX d)) = ov a c * ov b d * Phi (ps a c + ps b d) (dp a c b d) := by
  have := ps_p a c; have := ps_p b d
  --> this✝ : 0 < ps a c;  this : 0 < ps b d
  rw [tp_ec, tp_ec, V2, W2_ec, int_Phi (by positivity)]; /-> ⊢ ov a c * ov b d * (SS (ps a c + ps b d) (dp a c b d) (0 + 0) * Phi ((ps a c + ps b d) / (1 + (0 + 0) * (ps a c + ps b d))) (‖(1 + (0 + 0) * (ps a c + ps b d))⁻¹ • (v3 (pc a c) - v3 (pc b d)) - 0‖ ^ 2)) = … -/ simp [SS_0, dp_v]
lemma nle (hF : Facts) : 2 ≤ nC ∧ nC ≤ nW ∧ nW ≤ nB := by obtain ⟨a, b, c, -⟩ := fact% hF 0; /-> a : 2 ≤ nC;  b : nC ≤ nW;  c : nW ≤ nB -/ exact ⟨a, b, c⟩
lemma ob_C (hF : Facts) {i} (h : i < 2) : ob i = lc nC (OB i) gX := by
  obtain ⟨a, b, c, -, d, -⟩ := fact% hF 0; /-> a : 2 ≤ nC;  b : nC ≤ nW;  c : nW ≤ nB;  d : ∀ j < 2, ∀ a < nB, a < nC ∨ OB j a = 0 -/ exact lc_cut _ (b.trans c) (by simpa using d i h)
lemma ob_W (hF : Facts) {i} (h : i < nW) : ob i = lc nW (OB i) gX := by
  obtain ⟨a, b, c, -, -, d⟩ := fact% hF 0; /-> a : 2 ≤ nC;  b : nC ≤ nW;  c : nW ≤ nB;  d : ∀ j < nW, ∀ a < nB, a < nW ∨ OB j a = 0 -/ exact lc_cut _ c (by simpa using d i h)
lemma gam_p (g l) : 0 ≤ gam g l := abs_nonneg _
def el (g l : ℕ) : X2 := ec (ia g l) (ib g l) (gam g l) (gam_p g l)
def WW (g k s : ℕ) : X2 := lc (nl g) (wc g k s) (el g)
def sws (s : ℕ) : X2 →ₗ[ℝ] X2 := if s = 0 then .id else sw
lemma WW_s (g k s) : WW g k s = sws s (WW g k 0) := by
  unfold sws; split_ifs with h; rw [h]; /-> h : s = 0  ⊢ WW g k 0 = LinearMap.id (WW g k 0) -/ rfl
  --> h : ¬s = 0  ⊢ WW g k s = sw (WW g k 0)
  simp only [WW, lc, map_sum, map_smul]; rw [← sum_range_reflect]; refine sum_congr rfl fun l m => ?_
  --> l : ℕ;  m : l ∈ range (nl g)
  --> ⊢ wc g k s (nl g - 1 - l) • el g (nl g - 1 - l) = wc g k 0 l • sw (el g l)
  have : nl g - 1 - (nl g - 1 - l) = l := by have := mem_range.1 m; /-> this : l < nl g -/ omega
  simp only [wc, h, if_true, if_false, this]; congr 1; ext z
  --> z : SP  ⊢ ↑(el g (nl g - 1 - l)) z = ↑(sw (el g l)) z
  simp only [sw_ap, el, ec_ap, gam, ia, ib, this, Prod.swap]; rw [norm_sub_rev, add_comm (gd _ _)]; /-> ⊢ Real.exp (-|gd g l + gd g (nl g - 1 - l)| * ‖z.2 - z.1‖ ^ 2) * (↑(gX (eo g + (nl g - 1 - l))) z.1 * ↑(gX (eo g + l)) z.2) = Real.exp (-|gd g l + gd g (nl g - 1 - l)| * ‖z.2 - z.1‖ ^ 2) * (↑(gX (eo g + l)) z.2 * ↑(gX (eo g + (nl g - 1 - l))) z.1) -/ ring
lemma wc0 (g k) : wc g k 0 = wd g k := by ext; /-> ⊢ wc g k 0 x✝ = wd g k x✝ -/ simp [wc]
lemma Rww_eq (g k j) : Rww g k j = R2 (WW g k 0) (WW g j 0) := by
  simp only [WW, lc_B, wc0, Rww, bq_n]; /-> ⊢ bq (nl g) (Rll g) (wd g k) (wd g j) = bq (nl g) (fun i j => (R2 (el g i)) (el g j)) (wd g k) (wd g j) -/ exact bq_cg (fun l a m b => by simp [Rll, a, b, el, R_ec]) (fun _ _ => rfl) fun _ _ => rfl
lemma Sww_eq (g k j) : Sww g k j = S2 (WW g k 0) (WW g j 0) := by
  rw [WW, lc_l]; /-> ⊢ Sww g k j = ∑ i ∈ range (nl g), wc g k 0 i * (S2 (el g i)) (WW g j 0) -/ simp only [WW, lc_r, wc0, el, S_ec, Sww]
def Jf (i r : ℕ) : X1 := lc nW (Jd i r) ob
lemma Jf_eq (hF : Facts) (i r) : Jf i r = lc nW (JP i r) gX :=
  Eq.trans (by unfold Jf lc; exact sum_congr rfl fun j h => by rw [ob_W hF (mem_range.1 h)]; rfl) (lc_lc nW nW (Jd i r) OB gX)
lemma L_e (hF : Facts) {i} (h : i < 2) (r) (L : X2 →ₗ[ℝ] ℝ) : L (tp (ob i) (Jf i r)) = ∑ a ∈ range nW, JP i r a * L (tp (ob i) (gX a)) := by
  rw [Jf_eq hF]; /-> ⊢ L ((tp (ob i)) (lc nW (JP i r) gX)) = ∑ a ∈ range nW, JP i r a * L ((tp (ob i)) (gX a)) -/ exact lc_r (L ∘ₗ tp _) _ _ _
lemma L_c (hF : Facts) {i} (h : i < 2) (f) (L : X2 →ₗ[ℝ] ℝ) : L (tp (ob i) f) = ∑ p ∈ range nC, OB i p * L (tp (gX p) f) := by
  rw [ob_C hF h]; /-> ⊢ L ((tp (lc nC (OB i) gX)) f) = ∑ p ∈ range nC, OB i p * L ((tp (gX p)) f) -/ exact lc_r (L ∘ₗ tp.flip _) _ _ _
lemma R2_sws (s f g) : R2 (sws s f) g = R2 f (sws s g) := by unfold sws; split_ifs; rfl; /-> h✝ : ¬s = 0  ⊢ (R2 (sw f)) g = (R2 f) (sw g) -/ exact R2_sw _ _
lemma Ree_eq (hF : Facts) {i j} (hi : i < 2) (hj : j < 2) (s r t) : Ree s i j r t = R2 (tp (ob i) (Jf i r)) (sws s (tp (ob j) (Jf j t))) := by
  symm
  --> ⊢ (R2 ((tp (ob i)) (Jf i r))) ((sws s) ((tp (ob j)) (Jf j t))) = Ree s i j r t
  refine (L_e hF hi r (R2.flip _)).trans (sum_congr rfl fun a _ => congrArg _ ?_)
  --> a : ℕ;  x✝ : a ∈ range nW
  --> ⊢ ((LinearMap.flip R2) ((sws s) ((tp (ob j)) (Jf j t)))) ((tp (ob i)) (gX a)) = Rh s i j t a
  refine (L_e hF hj t (R2 _ ∘ₗ sws s)).trans (sum_congr rfl fun b _ => congrArg _ ?_)
  --> b : ℕ;  x✝ : b ∈ range nW  ⊢ (R2 ((tp (ob i)) (gX a)) ∘ₗ sws s) ((tp (ob j)) (gX b)) = Rc s i j a b
  refine (L_c hF hi _ (R2.flip _)).trans (sum_congr rfl fun p _ => congrArg _ ?_)
  --> p : ℕ;  x✝ : p ∈ range nC
  --> ⊢ ((LinearMap.flip R2) ((sws s) ((tp (ob j)) (gX b)))) ((tp (gX p)) (gX a)) = ∑ q ∈ range nC, OB j q * if a < b then Rt s b a q p else Rt s a b p q
  refine (L_c hF hj _ (R2 _ ∘ₗ sws s)).trans (sum_congr rfl fun q _ => congrArg _ ?_)
  --> q : ℕ;  x✝ : q ∈ range nC
  --> ⊢ (R2 ((tp (gX p)) (gX a)) ∘ₗ sws s) ((tp (gX q)) (gX b)) = if a < b then Rt s b a q p else Rt s a b p q
  have e (a b p q) (h : ¬ a < b) : Rt s a b p q = R2 (tp (gX p) (gX a)) (sws s (tp (gX q) (gX b))) := by
    by_cases z : s = 0 <;> simp [Rt, h, sws, z, sw_tp, R_gg]
  split_ifs with h
  --> h : a < b  ⊢ (R2 ((tp (gX p)) (gX a)) ∘ₗ sws s) ((tp (gX q)) (gX b)) = Rt s b a q p
  · rw [e _ _ _ _ (by omega), R2_s, R2_sws]; /-> ⊢ … = (R2 ((tp (gX p)) (gX a))) ((sws s) ((tp (gX q)) (gX b))) -/ rfl
  --> h : ¬a < b  ⊢ (R2 ((tp (gX p)) (gX a)) ∘ₗ sws s) ((tp (gX q)) (gX b)) = Rt s a b p q
  · rw [e _ _ _ _ h]; rfl
lemma Rew_eq (hF : Facts) {i} (hi : i < 2) (g k s r) : Rew g k s i r = R2 (sws s (tp (ob i) (Jf i r))) (WW g k 0) := by
  rw [R2_sws, ← WW_s]; symm
  --> ⊢ (R2 ((tp (ob i)) (Jf i r))) (WW g k s) = Rew g k s i r
  refine (L_e hF hi r (R2.flip _)).trans (sum_congr rfl fun a _ => congrArg _ ?_)
  --> a : ℕ;  x✝ : a ∈ range nW  ⊢ ((LinearMap.flip R2) (WW g k s)) ((tp (ob i)) (gX a)) = Rm g k s i a
  refine (lc_r (R2 _) _ _ _).trans (sum_congr rfl fun l h => congrArg _ ?_)
  --> l : ℕ;  h : l ∈ range (nl g)  ⊢ (R2 ((tp (ob i)) (gX a))) (el g l) = Rl g i a l
  rw [Rl, if_pos (mem_range.1 h)]
  --> ⊢ (R2 ((tp (ob i)) (gX a))) (el g l) = ∑ p ∈ range nC, OB i p * R5 p (ia g l) a (ib g l) (gam g l)
  refine (L_c hF hi _ (R2.flip _)).trans ?_
  --> ⊢ ∑ p ∈ range nC, OB i p * ((LinearMap.flip R2) (el g l)) ((tp (gX p)) (gX a)) = …
  simp [tp_ec, el, R_ec]
def rG (g l p : ℕ) : X1 := rk g l p • gY (re g l p) (rc g l p)
lemma re_p (g l p) : 0 < re g l p := by
  have := gam_p g l; have := ps_p p (ia g l); have := al_p (ib g l); unfold re ru; /-> this✝¹ : 0 ≤ gam g l;  this✝ : 0 < ps p (ia g l);  this : 0 < al (ib g l)  ⊢ 0 < gam g l / (1 + gam g l * ps p (ia g l)) + al (ib g l) -/ positivity
lemma rG_eq (g l p f) : S2 (el g l) (tp (gX p) f) = SF (rG g l p) f := by
  rw [SF_ap]
  --> ⊢ (S2 (el g l)) ((tp (gX p)) f) = ∫ (x : Space), ↑(rG g l p) x * ↑f x
  refine (integral_prod_symm _ (((dec2 (el g l)).mul (dec2 (tp (gX p) f))).cmul 1).int).trans (icg fun y => ?_)
  --> y : Space  ⊢ ∫ (x : Space), 1 * (↑(el g l) (x, y) * ↑((tp (gX p)) f) (x, y)) = ↑(rG g l p) y * ↑f y
  trans ov p (ia g l) * (gX (ib g l)).1 y * f.1 y * SS (ps p (ia g l)) (‖v3 (pc p (ia g l)) - y‖ ^ 2) (gam g l)
  --> ⊢ … = ov p (ia g l) * ↑(gX (ib g l)) y * ↑f y * SS (ps p (ia g l)) (‖v3 (pc p (ia g l)) - y‖ ^ 2) (gam g l)
  · rw [← int_SS (ps_p _ _) (gam_p _ _), ← integral_const_mul]; refine icg fun x => ?_
    --> x : Space
    --> ⊢ … = … * (Real.exp (-gam g l * ‖x - y‖ ^ 2) * NN (ps p (ia g l)) (‖x - v3 (pc p (ia g l))‖ ^ 2))
    simp only [el, ec_ap, tp_ap]; /-> ⊢ 1 * (Real.exp (-gam g l * ‖x - y‖ ^ 2) * (↑(gX (ia g l)) x * ↑(gX (ib g l)) y) * (↑(gX p) x * ↑f y)) = … -/ linear_combination (gX (ib g l)).1 y * f.1 y * Real.exp (-gam g l * ‖x - y‖ ^ 2) * gX_mul p (ia g l) x
  --> ⊢ ov p (ia g l) * ↑(gX (ib g l)) y * ↑f y * SS (ps p (ia g l)) (‖v3 (pc p (ia g l)) - y‖ ^ 2) (gam g l) = ↑(rG g l p) y * ↑f y
  have a : SS (ps p (ia g l)) (‖v3 (pc p (ia g l)) - y‖ ^ 2) (gam g l) = SS (ps p (ia g l)) 0 (gam g l) * ga (ru g l p) (pc p (ia g l)) y := by
    rw [norm_sub_rev]; simp [SS, ga, ru]; rw [div_eq_inv_mul, mul_inv, mul_comm (_⁻¹) (_⁻¹)]; congr 2; /-> ⊢ -(gam g l * ‖y - v3 (pc p (ia g l))‖ ^ 2 / (1 + gam g l * ps p (ia g l))) = -(gam g l / (1 + gam g l * ps p (ia g l)) * ‖y - v3 (pc p (ia g l))‖ ^ 2) -/ ring
  have b : _ = _ * ga (re g l p) (rc g l p) y := ga_mul (re_p g l p) (pc p (ia g l)) (ce (ib g l)) y
  --> b : ga (ru g l p) (pc p (ia g l)) y * ga (al (ib g l)) (ce (ib g l)) y = Real.exp (-(ru g l p * al (ib g l) / (ru g l p + al (ib g l)) * ∑ x ∈ range 3, (pc p (ia g l) x - ce (ib g l) x) ^ 2)) * ga (re g l p) (rc g l p) y
  show _ = rk g l p * (gY _ _).1 y * _
  --> ⊢ … = rk g l p * ↑(gY (re g l p) (rc g l p)) y * ↑f y
  rw [a, gY_ap (re_p _ _ _), gX_ap, rk]; simp only [re] at b ⊢; push_cast
  --> b : … = … * ga (ru g l p + al (ib g l)) (rc g l p) y
  --> ⊢ ov p (ia g l) * ga (al (ib g l)) (ce (ib g l)) y * ↑f y * (SS (ps p (ia g l)) 0 (gam g l) * ga (ru g l p) (pc p (ia g l)) y) = ov p (ia g l) * SS (ps p (ia g l)) 0 (gam g l) * Real.exp (-(ru g l p * al (ib g l) / (ru g l p + al (ib g l)) * ∑ x ∈ range 3, (pc p (ia g l) x - ce (ib g l) x) ^ 2)) * ga (ru g l p + al (ib g l)) (rc g l p) y * ↑f y
  linear_combination ov p (ia g l) * f.1 y * SS (ps p (ia g l)) 0 (gam g l) * b
def rF (g i l : ℕ) : X1 := lc nC (OB i) (rG g l)
def RW (g k s i : ℕ) : X1 := lc (nl g) (wc g k s) (rF g i)
lemma RW_eq (hF : Facts) {i} (hi : i < 2) (g k s f) : S2 (WW g k s) (tp (ob i) f) = SF (RW g k s i) f := by
  simp only [WW, RW, rF, lc_l]; /-> ⊢ ∑ i_1 ∈ range (nl g), wc g k s i_1 * (S2 (el g i_1)) ((tp (ob i)) f) = ∑ x ∈ range (nl g), wc g k s x * ∑ i_1 ∈ range nC, OB i i_1 * (SF (rG g x i_1)) f -/ simp only [L_c hF hi, rG_eq]
lemma rho_eq (g k s i j) : rho g k s i j = SF (ob j) (RW g k s i) := by
  rw [SF_s, ob, lc_r]; refine sum_congr rfl fun a _ => congrArg _ ?_
  --> a : ℕ;  x✝ : a ∈ range nB  ⊢ r2 g k s i a = (SF (RW g k s i)) (gX a)
  rw [RW, lc_l]; refine sum_congr rfl fun l h => congrArg _ ?_
  --> l : ℕ;  h : l ∈ range (nl g)  ⊢ r1 g i a l = (SF (rF g i l)) (gX a)
  simp [rF, lc_l, r1, ro, mem_range.1 h, rG, gX, gY_S (re_p _ _ _) (al_p _)]
lemma RE_eq (g s k j) : RE g s k j = ∑ i ∈ range 2, (SF (RW g k s i) (RW g j s i) - ∑ a ∈ range nB, rho g k s i a * rho g j s i a) := by
  have e (l m) (a : l < nl g) (b : m ≤ l) : PG g l m = ∑ i ∈ range 2, SF (rF g i l) (rF g i m) := by
    rw [PG, if_pos ⟨a, b⟩]; simp only [rF, lc_B, bq]; simp only [sum_comm (s := range 2), den, sum_mul]; sc
    --> x✝⁴ : x✝⁵ ∈ range nC;  x✝² : x✝³ ∈ range nC;  x✝ : x✝¹ ∈ range 2
    --> ⊢ OB x✝¹ x✝⁵ * OB x✝¹ x✝³ * (rk g l x✝⁵ * rk g m x✝³ * ovl (re g l x✝⁵) (re g m x✝³) (∑ x ∈ range 3, (rc g l x✝⁵ x - rc g m x✝³ x) ^ 2)) = OB x✝¹ x✝⁵ * (SF (rG g l x✝⁵)) (rG g m x✝³) * OB x✝¹ x✝³
    simp [rG, gY_S (re_p _ _ _) (re_p _ _ _)]; /-> ⊢ … = OB x✝¹ x✝⁵ * (rk g m x✝³ * (rk g l x✝⁵ * ovl (re g l x✝⁵) (re g m x✝³) (∑ x ∈ range 3, (rc g l x✝⁵ x - rc g m x✝³ x) ^ 2))) * OB x✝¹ x✝³ -/ ring
  rw [RE, sum_sub_distrib]; congr 1
  --> ⊢ (∑ l ∈ range (nl g), wc g k s l * ∑ m ∈ range (nl g), wc g j s m * if l < m then PG g m l else PG g l m) = ∑ x ∈ range 2, (SF (RW g k s x)) (RW g j s x)
  simp only [RW, lc_B, ← bq_sum, bq_n]; refine bq_cg (fun l a m b => ?_) (fun _ _ => rfl) fun _ _ => rfl
  --> l : ℕ;  a : l < nl g;  m : ℕ;  b : m < nl g
  --> ⊢ (if l < m then PG g m l else PG g l m) = ∑ k ∈ range 2, (SF (rF g k l)) (rF g k m)
  split_ifs with h
  --> h : l < m  ⊢ PG g m l = ∑ k ∈ range 2, (SF (rF g k l)) (rF g k m)
  · rw [e _ _ b h.le]; sc; /-> x✝ : x✝¹ ∈ range 2  ⊢ (SF (rF g x✝¹ m)) (rF g x✝¹ l) = (SF (rF g x✝¹ l)) (rF g x✝¹ m) -/ exact SF_s _ _
  --> h : ¬l < m  ⊢ PG g l m = ∑ k ∈ range 2, (SF (rF g k l)) (rF g k m)
  · exact e _ _ a (by omega)

end FileG2

section FileG3
def Du (n : ℕ) (d : ℕ → ℝ) (A : ℝ) (C : ℕ → ℕ → ℝ) : Prop := ∀ t, 2 * ∑ k ∈ range n, t k * d k ≤ A + bq n C t t
section
variable {n : ℕ} {d e : ℕ → ℝ} {A B : ℝ} {C K : ℕ → ℕ → ℝ}
lemma Du.cg (h : Du n d A C) (a : ∀ k < n, e k = d k) (b : A ≤ B) (c : ∀ k < n, ∀ j < n, K k j = C k j) : Du n e B K := fun t => by
  --> ⊢ 2 * ∑ k ∈ range n, t k * e k ≤ B + bq n K t t
  rw [bq_cg c (fun _ _ => rfl) fun _ _ => rfl, sum_congr rfl fun k h => by rw [a k (mem_range.1 h)]]; /-> ⊢ 2 * ∑ k ∈ range n, t k * d k ≤ B + bq n C t t -/ linarith [h t]
lemma Du.add (h : Du n d A C) (g : Du n e B K) : Du n (fun k => d k + e k) (A + B) fun k j => C k j + K k j := fun t => by
  --> ⊢ 2 * ∑ k ∈ range n, t k * (fun k => d k + e k) k ≤ A + B + bq n (fun k j => C k j + K k j) t t
  simp only [bq_add, mul_add, sum_add_distrib]; /-> ⊢ 2 * ∑ x ∈ range n, t x * d x + 2 * ∑ x ∈ range n, t x * e x ≤ A + B + (bq n C t t + bq n K t t) -/ linarith [h t, g t]
lemma Du.sm (h : Du n d A C) (l : ℝ) (t) : l * (2 * ∑ k ∈ range n, t k * d k) ≤ A + l ^ 2 * bq n C t t := by
  refine le_trans (le_of_eq ?_) ((h fun k => l * t k).trans (le_of_eq (congrArg _ ?_))) <;> simp only [bq, mul_sum] <;> sc <;> ring
lemma Du.neg (h : Du n d A C) {l : ℝ} (p : 0 < l) : Du n (fun k => -d k) (A / l) fun k j => l * C k j := fun t => by
  --> ⊢ 2 * ∑ k ∈ range n, t k * (fun k => -d k) k ≤ A / l + bq n (fun k j => l * C k j) t t
  have := h.sm (-l) t
  --> this : -l * (2 * ∑ k ∈ range n, t k * d k) ≤ A + (-l) ^ 2 * bq n C t t
  simp only [bq_mul, mul_neg, sum_neg_distrib]; rw [← sub_le_iff_le_add, le_div_iff₀ p]; /-> ⊢ (-(2 * ∑ x ∈ range n, t x * d x) - l * bq n C t t) * l ≤ A -/ linarith
lemma Du.sum (s : Finset ℕ) {d : ℕ → ℕ → ℝ} {A : ℕ → ℝ} {C : ℕ → ℕ → ℕ → ℝ} (h : ∀ i, Du n (d i) (A i) (C i)) : Du n (fun k => ∑ i ∈ s, d i k) (∑ i ∈ s, A i) fun k j => ∑ i ∈ s, C i k j := by
  induction s using Finset.induction with
  --> ⊢ Du n (fun k => ∑ i ∈ ∅, d i k) (∑ i ∈ ∅, A i) fun k j => ∑ i ∈ ∅, C i k j
  | empty => simp [Du, bq]
  --> a : ℕ;  m : a ∉ s;  ih : Du n (fun k => ∑ i ∈ s, d i k) (∑ i ∈ s, A i) fun k j => ∑ i ∈ s, C i k j
  --> ⊢ Du n (fun k => ∑ i ∈ insert a s, d i k) (∑ i ∈ insert a s, A i) fun k j => ∑ i ∈ insert a s, C i k j
  | insert a s m ih => simp only [sum_insert m]; /-> ⊢ Du n (fun k => d a k + ∑ i ∈ s, d i k) (A a + ∑ i ∈ s, A i) fun k j => C a k j + ∑ i ∈ s, C i k j -/ exact (h a).add ih
lemma Du.form {X : Type} [AddCommGroup X] [Module ℝ X] (B : X →ₗ[ℝ] X →ₗ[ℝ] ℝ) (s : ∀ f g, B f g = B g f) (p : ∀ f, 0 ≤ B f f) (n) (w : ℕ → X) (f) : Du n (fun k => B (w k) f) (B f f) fun k j => B (w k) (w j) := fun t => by
  --> ⊢ 2 * ∑ k ∈ range n, t k * (fun k => (B (w k)) f) k ≤ (B f) f + bq n (fun k j => (B (w k)) (w j)) t t
  have := p (f - lc n t w); simp only [map_sub, LinearMap.sub_apply, s f (lc _ _ _)] at this; rw [lc_B, lc_l] at this; /-> this : 0 ≤ (B f) f - ∑ i ∈ range n, t i * (B (w i)) f - (∑ i ∈ range n, t i * (B (w i)) f - bq n (fun i j => (B (w i)) (w j)) t t) -/ linarith
lemma Du.one (n) (a : ℕ → ℝ) (m : ℝ) : Du n (fun k => a k * m) (m * m) fun k j => a k * a j := Du.form (LinearMap.mul ℝ ℝ) mul_comm mul_self_nonneg n a m
end
structure SG where
  (k a b h : ℝ)
  (P Q : ℕ → ℝ)
  ha : 0 < a
  hb : 0 < b
  e : X2
  eq : ∀ x (y : ℕ → ℝ), e.1 (x, v3 y) = k * ga b Q (v3 y) * ga a (fun n => P n + h * y n) x
def SG.G (d e : SG) : ℝ := d.k * e.k * ovl d.b e.b (∑ x ∈ range 3, (d.Q x - e.Q x) ^ 2) * mass d.a * mass e.a / (2 * Real.pi) * Phi (1 / d.a + 1 / e.a + (d.h - e.h) ^ 2 / (d.b + e.b)) (∑ x ∈ range 3, (d.P x - e.P x + (d.h - e.h) * ((d.b * d.Q x + e.b * e.Q x) / (d.b + e.b))) ^ 2)
def SG.K (d e : SG) (y : Space) : ℝ := d.k * e.k * (ga d.b d.Q y * ga e.b e.Q y) * mass d.a * mass e.a / (2 * Real.pi) * Phi (1 / d.a + 1 / e.a) (‖v3 d.P + d.h • y - (v3 e.P + e.h • y)‖ ^ 2)
lemma v3_l (P y : ℕ → ℝ) (h : ℝ) : v3 (fun n => P n + h * y n) = v3 P + h • v3 y := by ext k; /-> k : Fin 3  ⊢ (v3 fun n => P n + h * y n).ofLp k = (v3 P + h • v3 y).ofLp k -/ simp [v3_ap]
lemma SG.int (d e : SG) : Integrable (d.K e) ∧ ∫ y, d.K e y = d.G e := by
  have := d.ha; have := e.ha; have b := add_pos d.hb e.hb
  --> this✝ : 0 < d.a;  this : 0 < e.a;  b : 0 < d.b + e.b
  obtain ⟨i, q⟩ := int_Phi2 (one_div_pos.2 b) (t := 1 / d.a + 1 / e.a) (by positivity) (d.h - e.h) (v3 fun x => d.P x - e.P x) (v3 fun x => (d.b * d.Q x + e.b * e.Q x) / (d.b + e.b))
  --> i : Integrable (fun x => NN (1 / (d.b + e.b)) (‖x - v3 fun x => (d.b * d.Q x + e.b * e.Q x) / (d.b + e.b)‖ ^ 2) * Phi (1 / d.a + 1 / e.a) (‖(v3 fun x => d.P x - e.P x) + (d.h - e.h) • x‖ ^ 2)) volume
  --> q : ∫ (x : Space), NN (1 / (d.b + e.b)) (‖x - v3 fun x => (d.b * d.Q x + e.b * e.Q x) / (d.b + e.b)‖ ^ 2) * Phi (1 / d.a + 1 / e.a) (‖(v3 fun x => d.P x - e.P x) + (d.h - e.h) • x‖ ^ 2) = Phi (1 / d.a + 1 / e.a + (d.h - e.h) ^ 2 * (1 / (d.b + e.b))) (‖(v3 fun x => d.P x - e.P x) + (d.h - e.h) • v3 fun x => (d.b * d.Q x + e.b * e.Q x) / (d.b + e.b)‖ ^ 2)
  have v (y : Space) : v3 d.P + d.h • y - (v3 e.P + e.h • y) = (v3 fun x => d.P x - e.P x) + (d.h - e.h) • y := by ext k; simp [v3_ap]; /-> k : Fin 3  ⊢ d.P ↑k + d.h * y.ofLp k - (e.P ↑k + e.h * y.ofLp k) = d.P ↑k - e.P ↑k + (d.h - e.h) * y.ofLp k -/ ring
  rw [← v3_l, v3_n, mul_one_div] at q
  --> q : … = Phi (1 / d.a + 1 / e.a + (d.h - e.h) ^ 2 / (d.b + e.b)) (∑ x ∈ range 3, (d.P x - e.P x + (d.h - e.h) * ((d.b * d.Q x + e.b * e.Q x) / (d.b + e.b))) ^ 2)
  constructor
  --> ⊢ Integrable (d.K e) volume
  · exact (i.const_mul (d.k * e.k * ovl d.b e.b (∑ x ∈ range 3, (d.Q x - e.Q x) ^ 2) * mass d.a * mass e.a / (2 * Real.pi))).ofe fun y => by rw [K, v, ga_ovl b]; /-> y : Space  ⊢ (long) -/ ring
  --> ⊢ ∫ (y : Space), d.K e y = d.G e
  · rw [G, ← q, ← integral_const_mul]; /-> ⊢ ∫ (y : Space), d.K e y = ∫ (a : Space), d.k * e.k * ovl d.b e.b (∑ x ∈ range 3, (d.Q x - e.Q x) ^ 2) * mass d.a * mass e.a / (2 * Real.pi) * (NN (1 / (d.b + e.b)) (‖a - v3 fun x => (d.b * d.Q x + e.b * e.Q x) / (d.b + e.b)‖ ^ 2) * Phi (1 / d.a + 1 / e.a) (‖(v3 fun x => d.P x - e.P x) + (d.h - e.h) • a‖ ^ 2)) -/ exact icg fun y => by rw [K, v, ga_ovl b]; ring
lemma SG.G_s (d e : SG) : d.G e = e.G d := by
  rw [← (d.int e).2, ← (e.int d).2]; /-> ⊢ ∫ (y : Space), d.K e y = ∫ (y : Space), e.K d y -/ exact icg fun y => by rw [K, K, norm_sub_rev, add_comm (1 / _)]; /-> y : Space  ⊢ d.k * e.k * (ga d.b d.Q y * ga e.b e.Q y) * mass d.a * mass e.a / (2 * Real.pi) * Phi (1 / e.a + 1 / d.a) (‖v3 e.P + e.h • y - (v3 d.P + d.h • y)‖ ^ 2) = e.k * d.k * (ga e.b e.Q y * ga d.b d.Q y) * mass e.a * mass d.a / (2 * Real.pi) * Phi (1 / e.a + 1 / d.a) (‖v3 e.P + e.h • y - (v3 d.P + d.h • y)‖ ^ 2) -/ ring
lemma SG.dual (I : Finset SG) (w : SG → ℝ) (N) (o f : ℕ → X1) : 2 * S2 (∑ d ∈ I, w d • d.e) (∑ q ∈ range N, tp (f q) (o q)) ≤ ∑ p ∈ range N, ∑ q ∈ range N, T1 (f p) (f q) * SF (o p) (o q) + ∑ d ∈ I, ∑ e ∈ I, w d * w e * d.G e := by
  have S {ι : Type} (I : Finset ι) (c : ι → ι → ℝ) {F : ι → ι → Space → ℝ} {G : ι → ι → ℝ} (h : ∀ i j, Integrable (F i j) ∧ ∫ y, F i j y = G i j) : Integrable (fun y => ∑ i ∈ I, ∑ j ∈ I, c i j * F i j y) ∧ ∫ y, ∑ i ∈ I, ∑ j ∈ I, c i j * F i j y = ∑ i ∈ I, ∑ j ∈ I, c i j * G i j := by
    have a (i j) (_ : j ∈ I) := (h i j).1.const_mul (c i j)
    --> a : ∀ (i j : ι), j ∈ I → Integrable (fun x => c i j * F i j x) volume
    have b (i) (_ : i ∈ I) := integrable_finset_sum I (a i)
    --> b : ∀ i ∈ I, Integrable (fun a => ∑ i_1 ∈ I, c i i_1 * F i i_1 a) volume
    refine ⟨integrable_finset_sum I b, ?_⟩
    --> ⊢ ∫ (y : Space), ∑ i ∈ I, ∑ j ∈ I, c i j * F i j y = ∑ i ∈ I, ∑ j ∈ I, c i j * G i j
    rw [integral_finset_sum I b]; sc; rw [integral_finset_sum I (a _)]; sc; /-> x✝³ : ι;  x✝² : x✝³ ∈ I;  x✝¹ : ι;  x✝ : x✝¹ ∈ I  ⊢ ∫ (a : Space), c x✝³ x✝¹ * F x✝³ x✝¹ a ∂volume = c x✝³ x✝¹ * G x✝³ x✝¹ -/ rw [integral_const_mul, (h _ _).2]
  have a := S I (fun d e => w d * w e) SG.int
  --> a : Integrable (fun y => ∑ i ∈ I, ∑ j ∈ I, w i * w j * i.K j y) volume ∧ ∫ (y : Space), ∑ i ∈ I, ∑ j ∈ I, w i * w j * i.K j y = ∑ i ∈ I, ∑ j ∈ I, w i * w j * i.G j
  have b := S (range N) (fun p q => T1 (f p) (f q)) fun p q => ⟨((dec (o p)).mul (dec (o q))).int, (SF_ap _ _).symm⟩
  --> b : Integrable (fun y => ∑ i ∈ range N, ∑ j ∈ range N, (T1 (f i)) (f j) * (↑(o i) y * ↑(o j) y)) volume ∧ ∫ (y : Space), ∑ i ∈ range N, ∑ j ∈ range N, (T1 (f i)) (f j) * (↑(o i) y * ↑(o j) y) = ∑ i ∈ range N, ∑ j ∈ range N, (T1 (f i)) (f j) * (SF (o i)) (o j)
  have c := (((dec2 (∑ d ∈ I, w d • d.e)).mul (dec2 (∑ q ∈ range N, tp (f q) (o q)))).cmul 1).int
  --> c : Integrable (fun x => 1 * (↑(∑ d ∈ I, w d • d.e) x * ↑(∑ q ∈ range N, (tp (f q)) (o q)) x)) volume
  rw [← a.2, ← b.2, ← integral_add b.1 a.1, S2, W2_ap, Measure.volume_eq_prod, integral_prod_symm _ c, ← integral_const_mul]
  --> ⊢ ∫ (a : Space), 2 * ∫ (x : Space), 1 * (↑(∑ d ∈ I, w d • d.e) (x, a) * ↑(∑ q ∈ range N, (tp (f q)) (o q)) (x, a)) ≤ ∫ (a : Space), ∑ i ∈ range N, ∑ j ∈ range N, (T1 (f i)) (f j) * (↑(o i) a * ↑(o j) a) + ∑ i ∈ I, ∑ j ∈ I, w i * w j * i.K j a
  refine integral_mono ((Integrable.integral_prod_right c).const_mul 2) (b.1.add a.1) fun y => ?_
  --> y : Space
  --> ⊢ 2 * ∫ (x : Space), 1 * (↑(∑ d ∈ I, w d • d.e) (x, y) * ↑(∑ q ∈ range N, (tp (f q)) (o q)) (x, y)) ≤ ∑ i ∈ range N, ∑ j ∈ range N, (T1 (f i)) (f j) * (↑(o i) y * ↑(o j) y) + ∑ i ∈ I, ∑ j ∈ I, w i * w j * i.K j y
  obtain ⟨y, rfl⟩ : ∃ z, v3 z = y := ⟨fun n => y (Fin.ofNat 3 n), by ext k; /-> k : Fin 3  ⊢ (v3 fun n => y.ofLp (Fin.ofNat 3 n)).ofLp k = y.ofLp k -/ simp [v3_ap]⟩
  --> ⊢ 2 * ∫ (x : Space), 1 * (↑(∑ d ∈ I, w d • d.e) (x, v3 y) * ↑(∑ q ∈ range N, (tp (f q)) (o q)) (x, v3 y)) ≤ ∑ i ∈ range N, ∑ j ∈ range N, (T1 (f i)) (f j) * (↑(o i) (v3 y) * ↑(o j) (v3 y)) + ∑ i ∈ I, ∑ j ∈ I, w i * w j * i.K j (v3 y)
  have := gY_dual I (fun d => w d * d.k * ga d.b d.Q (v3 y)) SG.a (fun d n => d.P n + d.h * y n) SG.ha (lc N (fun q => (o q).1 (v3 y)) f)
  --> this : 2 * ∑ i ∈ I, w i * i.k * ga i.b i.Q (v3 y) * (SF (gY i.a fun n => i.P n + i.h * y n)) (lc N (fun q => ↑(o q) (v3 y)) f) ≤ (T1 (lc N (fun q => ↑(o q) (v3 y)) f)) (lc N (fun q => ↑(o q) (v3 y)) f) + ∑ i ∈ I, ∑ j ∈ I, w i * i.k * ga i.b i.Q (v3 y) * (mass i.a * mass j.a * Phi (1 / i.a + 1 / j.a) (‖(v3 fun n => i.P n + i.h * y n) - v3 fun n => j.P n + j.h * y n‖ ^ 2) / (2 * Real.pi)) * (w j * j.k * ga j.b j.Q (v3 y))
  refine le_trans (le_of_eq (congrArg _ ?_)) (this.trans (le_of_eq (congrArg₂ _ ?_ ?_)))
  --> ⊢ … = ∑ i ∈ I, w i * i.k * ga i.b i.Q (v3 y) * (SF (gY i.a fun n => i.P n + i.h * y n)) (lc N (fun q => ↑(o q) (v3 y)) f)
  · trans SF (∑ d ∈ I, (w d * d.k * ga d.b d.Q (v3 y)) • gY d.a fun n => d.P n + d.h * y n) (lc N (fun q => (o q).1 (v3 y)) f)
    swap; /-> ⊢ (SF (∑ d ∈ I, (w d * d.k * ga d.b d.Q (v3 y)) • gY d.a fun n => d.P n + d.h * y n)) (lc N (fun q => ↑(o q) (v3 y)) f) = … -/ simp
    --> ⊢ … = (SF (∑ d ∈ I, (w d * d.k * ga d.b d.Q (v3 y)) • gY d.a fun n => d.P n + d.h * y n)) (lc N (fun q => ↑(o q) (v3 y)) f)
    rw [SF_ap]; refine icg fun x => ?_
    --> x : Space  ⊢ … = ↑… x * ↑(lc N (fun q => ↑(o q) (v3 y)) f) x
    simp only [lc, Submodule.coe_sum, Finset.sum_apply, Submodule.coe_smul, Pi.smul_apply, smul_eq_mul, tp_ap, SG.eq, gY_ap (SG.ha _), one_mul]; /-> ⊢ (∑ x_1 ∈ I, w x_1 * (x_1.k * ga x_1.b x_1.Q (v3 y) * ga x_1.a (fun n => x_1.P n + x_1.h * y n) x)) * ∑ c ∈ range N, ↑(f c) x * ↑(o c) (v3 y) = (∑ x_1 ∈ I, w x_1 * x_1.k * ga x_1.b x_1.Q (v3 y) * ga x_1.a (fun n => x_1.P n + x_1.h * y n) x) * ∑ x_1 ∈ range N, ↑(o x_1) (v3 y) * ↑(f x_1) x -/ congr 1 <;> sc <;> ring
  --> ⊢ (T1 (lc N (fun q => ↑(o q) (v3 y)) f)) (lc N (fun q => ↑(o q) (v3 y)) f) = …
  · rw [lc_B, bq]; sc; /-> x✝² : x✝³ ∈ range N;  x✝ : x✝¹ ∈ range N  ⊢ ↑(o x✝³) (v3 y) * (T1 (f x✝³)) (f x✝¹) * ↑(o x✝¹) (v3 y) = (T1 (f x✝³)) (f x✝¹) * (↑(o x✝³) (v3 y) * ↑(o x✝¹) (v3 y)) -/ ring
  --> ⊢ ∑ i ∈ I, ∑ j ∈ I, w i * i.k * ga i.b i.Q (v3 y) * (mass i.a * mass j.a * Phi (1 / i.a + 1 / j.a) (‖(v3 fun n => i.P n + i.h * y n) - v3 fun n => j.P n + j.h * y n‖ ^ 2) / (2 * Real.pi)) * (w j * j.k * ga j.b j.Q (v3 y)) = …
  · sc; simp only [K, v3_l]; /-> x✝³ : SG;  x✝² : x✝³ ∈ I;  x✝¹ : SG;  x✝ : x✝¹ ∈ I  ⊢ (long) -/ ring
def GB : (SG →₀ ℝ) →ₗ[ℝ] (SG →₀ ℝ) →ₗ[ℝ] ℝ := Finsupp.linearCombination ℝ fun d => Finsupp.linearCombination ℝ d.G
def GE2 : (SG →₀ ℝ) →ₗ[ℝ] X2 := Finsupp.linearCombination ℝ SG.e
def SG.d (d : SG) : SG →₀ ℝ := Finsupp.single d 1
lemma GB_d (d e : SG) : GB d.d e.d = d.G e := by simp [GB, SG.d]
lemma GE_d (d : SG) : GE2 d.d = d.e := by simp [GE2, SG.d]
lemma GB_ap (u v) : GB u v = ∑ d ∈ u.support, ∑ e ∈ v.support, u d * v e * d.G e := by
  simp [GB, Finsupp.linearCombination_apply, Finsupp.sum, mul_sum, mul_assoc]
lemma GB_s (u v) : GB u v = GB v u := by rw [GB_ap, GB_ap, sum_comm]; sc; rw [SG.G_s]; /-> x✝³ : SG;  x✝² : x✝³ ∈ v.support;  x✝¹ : SG;  x✝ : x✝¹ ∈ u.support  ⊢ u x✝¹ * v x✝³ * x✝³.G x✝¹ = v x✝³ * u x✝¹ * x✝³.G x✝¹ -/ ring
def sgP (a b : ℕ) : SG := ⟨1, al a, al b, 0, ce a, ce b, al_p a, al_p b, tp (gX a) (gX b), fun x y => by simp [tp_ap, gX_ap, mul_comm]⟩
lemma sa_p (g l) : 0 < sa g l := add_pos_of_pos_of_nonneg (al_p _) (gam_p _ _)
lemma sb_p (g l) : 0 < sb g l := add_pos_of_nonneg_of_pos (mul_nonneg (al_p _).le (div_nonneg (gam_p _ _) (sa_p _ _).le)) (al_p _)
def sgL (g l : ℕ) : SG := ⟨sk g l, sa g l, sb g l, sh g l, sP g l, sQ g l, sa_p g l, sb_p g l, el g l, fun x y => by
  --> ⊢ ↑(el g l) (x, v3 y) = sk g l * ga (sb g l) (sQ g l) (v3 y) * ga (sa g l) (fun n => sP g l n + sh g l * y n) x
  have a : _ = sk g l * ga (sb g l) (sQ g l) (v3 y) := ga_mul (sb_p g l) (ce (ia g l)) (ce (ib g l)) (v3 y)
  --> a : ga (al (ia g l) * sh g l) (ce (ia g l)) (v3 y) * ga (al (ib g l)) (ce (ib g l)) (v3 y) = sk g l * ga (sb g l) (sQ g l) (v3 y)
  have b := ga_mul (sa_p g l) (ce (ia g l)) y x
  --> b : ga (al (ia g l)) (ce (ia g l)) x * ga (gam g l) y x = Real.exp (-(al (ia g l) * gam g l / (al (ia g l) + gam g l) * ∑ x ∈ range 3, (ce (ia g l) x - y x) ^ 2)) * ga (al (ia g l) + gam g l) (fun k => (al (ia g l) * ce (ia g l) k + gam g l * y k) / (al (ia g l) + gam g l)) x
  rw [← a, mul_right_comm]
  --> ⊢ ↑(el g l) (x, v3 y) = ga (al (ia g l) * sh g l) (ce (ia g l)) (v3 y) * … * ga (al (ib g l)) (ce (ib g l)) (v3 y)
  trans ga (al (ia g l)) (ce (ia g l)) x * ga (gam g l) y x * ga (al (ib g l)) (ce (ib g l)) (v3 y)
  --> ⊢ ↑(el g l) (x, v3 y) = ga (al (ia g l)) (ce (ia g l)) x * ga (gam g l) y x * …
  · simp only [el, ec_ap, gX_ap, ga]; /-> ⊢ Real.exp (-gam g l * ‖x - v3 y‖ ^ 2) * (Real.exp (-al (ia g l) * ‖x - v3 (ce (ia g l))‖ ^ 2) * Real.exp (-al (ib g l) * ‖v3 y - v3 (ce (ib g l))‖ ^ 2)) = Real.exp (-al (ia g l) * ‖x - v3 (ce (ia g l))‖ ^ 2) * Real.exp (-gam g l * ‖x - v3 y‖ ^ 2) * Real.exp (-al (ib g l) * ‖v3 y - v3 (ce (ib g l))‖ ^ 2) -/ ring
  --> ⊢ ga (al (ia g l)) (ce (ia g l)) x * ga (gam g l) y x * … = ga (al (ia g l) * sh g l) (ce (ia g l)) (v3 y) * ga (sa g l) (fun n => sP g l n + sh g l * y n) x * ga (al (ib g l)) (ce (ib g l)) (v3 y)
  rw [b]; congr 2
  --> ⊢ Real.exp (-(al (ia g l) * gam g l / (al (ia g l) + gam g l) * ∑ x ∈ range 3, (ce (ia g l) x - y x) ^ 2)) = …
  · rw [ga, norm_sub_rev, v3_d, sh, sa]; congr 1; /-> ⊢ -… = -(al (ia g l) * (gam g l / (al (ia g l) + gam g l))) * ∑ x ∈ range 3, (ce (ia g l) x - y x) ^ 2 -/ ring
  --> ⊢ ga (al (ia g l) + gam g l) (fun k => (al (ia g l) * ce (ia g l) k + gam g l * y k) / (al (ia g l) + gam g l)) x = …
  · congr 1; ext k; rw [sP, sh, sa]; /-> k : ℕ  ⊢ … = al (ia g l) * ce (ia g l) k / (al (ia g l) + gam g l) + gam g l / (al (ia g l) + gam g l) * y k -/ ring⟩
def tauG (q p : ℕ) := lc nW (OB p) fun a => lc nW (OB q) fun b => (sgP a b).d
lemma tauG_E (hF : Facts) {q p} (a : q < nW) (b : p < nW) : GE2 (tauG q p) = tp (ob p) (ob q) := by
  rw [ob_W hF b]; simp only [tauG, lc, map_sum, map_smul, LinearMap.sum_apply, LinearMap.smul_apply]
  --> ⊢ ∑ x ∈ range nW, OB p x • ∑ x_1 ∈ range nW, OB q x_1 • GE2 (sgP x x_1).d = ∑ x ∈ range nW, OB p x • (tp (gX x)) (ob q)
  simp only [ob_W hF a, lc, map_sum, map_smul, GE_d, sgP]
lemma tauG_B (hF : Facts) {q p r s} (a : q < nW) (b : p < nW) (c : r < nW) (d : s < nW) : GB (tauG q p) (tauG r s) = kd q r * FM 7 p s := by
  obtain ⟨-, -, l, -, -, z⟩ := fact% hF 0
  --> l : nW ≤ nB;  z : ∀ j < nW, ∀ a < nB, a < nW ∨ OB j a = 0
  have e {p} (h : p < nW) (f : ℕ → ℝ) : ∑ a ∈ range nB, OB p a * f a = ∑ a ∈ range nW, OB p a * f a := lc_cut f l (by simpa using z p h)
  have g (a b c d) : (sgP a b).G (sgP c d) = ov b d * prim 7 a c := by
    rw [prim7, v3_d]; simp [SG.G, sgP, ov, dd]; /-> ⊢ ovl (al b) (al d) (∑ x ∈ range 3, (ce b x - ce d x) ^ 2) * mass (al a) * mass (al c) / (2 * Real.pi) * Phi ((al a)⁻¹ + (al c)⁻¹) (∑ x ∈ range 3, (ce a x - ce c x) ^ 2) = ovl (al b) (al d) (∑ x ∈ range 3, (ce b x - ce d x) ^ 2) * (mass (al a) * mass (al c) * Phi ((al a)⁻¹ + (al c)⁻¹) (∑ x ∈ range 3, (ce a x - ce c x) ^ 2) / (2 * Real.pi)) -/ ring
  rw [← S_o hF (a.trans_le l) (c.trans_le l), ob_W hF a, ob_W hF c, lc_B, FM_eq prim7_s, ← bq_n nB]; simp only [e b, e d]
  --> ⊢ (GB (tauG q p)) (tauG r s) = bq nW (fun i j => (SF (gX i)) (gX j)) (OB q) (OB r) * ∑ a ∈ range nW, OB p a * ∑ b ∈ range nW, OB s b * prim 7 a b
  rw [bq_n, ← bq_mul, tauG, tauG, lc_B]; congr 1; ext x y
  --> x y : ℕ
  --> ⊢ (GB (lc nW (OB q) fun b => (sgP x b).d)) (lc nW (OB r) fun b => (sgP y b).d) = … * prim 7 x y
  rw [lc_B, mul_comm, ← bq_mul]; /-> ⊢ bq nW (fun i j => (GB (sgP x i).d) (sgP y j).d) (OB q) (OB r) = bq nW (fun i j => prim 7 x y * (SF (gX i)) (gX j)) (OB q) (OB r) -/ simp only [GB_d, g, S_g, mul_comm]
lemma tauG_W {g k} (h : k < nk g) (s q p) : GB (tauG q p) (lc (nl g) (wc g k s) fun l => (sgL g l).d) = GW g k s q p := by
  simp only [tauG, lc_l, GW, Gh, Gp, h, if_true]
  --> ⊢ ∑ x ∈ range nW, OB p x * ∑ i ∈ range nW, OB q i * (GB (sgP x i).d) … = ∑ x ∈ range nW, OB p x * ∑ x_1 ∈ range nW, OB q x_1 * (mass (al x) * ∑ l ∈ range (nl g), wc g k s l * Gx g x_1 x l)
  refine sum_congr rfl fun a _ => congrArg _ (sum_congr rfl fun b _ => congrArg _ ?_)
  --> a : ℕ;  x✝¹ : a ∈ range nW;  b : ℕ;  x✝ : b ∈ range nW
  --> ⊢ (GB (sgP a b).d) … = mass (al a) * ∑ l ∈ range (nl g), wc g k s l * Gx g b a l
  rw [GB_s, lc_l, mul_sum]; refine sum_congr rfl fun l m => ?_
  --> l : ℕ;  m : l ∈ range (nl g)
  --> ⊢ wc g k s l * (GB (sgL g l).d) (sgP a b).d = mass (al a) * (wc g k s l * Gx g b a l)
  simp only [GB_d, Gx, mem_range.1 m, if_true, SG.G, sgL, sgP, sub_zero, Gk, Gs, Gc, sub_add_eq_add_sub]; rw [add_right_comm]; push_cast; ring
lemma T_du (hF : Facts) (g s N) (o f : ℕ → X1) : Du (nk g) (fun k => S2 ((1 / 2 : ℝ) • WW g k s - ∑ q ∈ range nW, ∑ p ∈ range nW, Om g k s q p • tp (ob p) (ob q)) (∑ q ∈ range N, tp (f q) (o q))) (∑ p ∈ range N, ∑ q ∈ range N, T1 (f p) (f q) * SF (o p) (o q)) (CG g s) := by
  let w (k) := lc (nl g) (wc g k s) fun l => (sgL g l).d
  let O (k) := ∑ q ∈ range nW, lc nW (Om g k s q) (tauG q)
  have OL (k u) : GB (O k) u = ∑ q ∈ range nW, ∑ p ∈ range nW, Om g k s q p * GB (tauG q p) u := by simp only [O, map_sum, LinearMap.sum_apply, lc_l]
  let L := S2.flip (∑ q ∈ range N, tp (f q) (o q)) ∘ₗ GE2
  refine Du.cg (d := fun k => L ((1 / 2 : ℝ) • w k - O k)) (C := fun k j => 1 / 4 * GB (w k) (w j) + (GB (O k) (O j) - GB (O k) (w j))) (fun t => ?_) (fun k _ => ?_) le_rfl fun k _ j h => ?_
  --> t : ℕ → ℝ
  --> ⊢ 2 * ∑ k ∈ range (nk g), t k * (fun k => L ((1 / 2) • w k - O k)) k ≤ ∑ p ∈ range N, … + bq (nk g) (fun k j => 1 / 4 * (GB (w k)) (w j) + ((GB (O k)) (O j) - (GB (O k)) (w j))) t t
  · have e : lc (nk g) t (fun k => (1 / 2 : ℝ) • w k - O k) = (1 / 2 : ℝ) • lc (nk g) t w - lc (nk g) t O := by
      simp only [lc, smul_sub, sum_sub_distrib, smul_sum, smul_comm (t _)]
    rw [← lc_r, e, bq_add, bq_sub, bq_mul, ← lc_B, ← lc_B, ← lc_B]
    --> ⊢ 2 * L ((1 / 2) • lc (nk g) t w - lc (nk g) t O) ≤ … + (1 / 4 * (GB (lc (nk g) t w)) (lc (nk g) t w) + ((GB (lc (nk g) t O)) (lc (nk g) t O) - (GB (lc (nk g) t O)) (lc (nk g) t w)))
    generalize lc (nk g) t w = a, lc (nk g) t O = b
    --> a b : SG →₀ ℝ  ⊢ 2 * L ((1 / 2) • a - b) ≤ … + (1 / 4 * (GB a) a + ((GB b) b - (GB b) a))
    refine (SG.dual _ _ N o f).trans (le_of_eq (congrArg _ ((GB_ap ((1 / 2 : ℝ) • a - b) ((1 / 2 : ℝ) • a - b)).symm.trans ?_)))
    --> ⊢ (GB ((1 / 2) • a - b)) ((1 / 2) • a - b) = 1 / 4 * (GB a) a + ((GB b) b - (GB b) a)
    simp [GB_s a b]; /-> ⊢ 2⁻¹ * (2⁻¹ * (GB a) a - (GB b) a) - (2⁻¹ * (GB b) a - (GB b) b) = 4⁻¹ * (GB a) a + ((GB b) b - (GB b) a) -/ ring
  --> k : ℕ;  x✝ : k < nk g  ⊢ … = L ((1 / 2) • w k - O k)
  · refine congrArg (S2 · _) ?_
    --> ⊢ (1 / 2) • WW g k s - … = GE2 ((1 / 2) • w k - O k)
    simp only [map_sub, map_smul, w, O, lc, map_sum, GE_d]; congr 1
    --> ⊢ … = ∑ x ∈ range nW, ∑ x_1 ∈ range nW, Om g k s x x_1 • GE2 (tauG x x_1)
    exact sum_congr rfl fun q a => sum_congr rfl fun p b => by rw [tauG_E hF (mem_range.1 a) (mem_range.1 b)]
  --> k : ℕ;  x✝ : k < nk g;  j : ℕ;  h : j < nk g
  --> ⊢ CG g s k j = 1 / 4 * (GB (w k)) (w j) + ((GB (O k)) (O j) - (GB (O k)) (w j))
  rw [CG]; congr 1
  --> ⊢ (∑ l ∈ range (nl g), wc g k s l * ∑ m ∈ range (nl g), wc g j s m * Gll g l m) / 4 = 1 / 4 * (GB (w k)) (w j)
  · simp only [w, lc_B, bq_n, GB_d]; rw [one_div_mul_eq_div]; /-> ⊢ bq (nl g) (Gll g) (wc g k s) (wc g j s) / 4 = bq (nl g) (fun i j => (sgL g i).G (sgL g j)) (wc g k s) (wc g j s) / 4 -/ rfl
  --> ⊢ ∑ q ∈ range nW, ∑ p ∈ range nW, Om g k s q p * GO g j s q p = (GB (O k)) (O j) - (GB (O k)) (w j)
  rw [← map_sub, OL]; refine sum_congr rfl fun q a => sum_congr rfl fun p b => congrArg _ ?_
  --> q : ℕ;  a : q ∈ range nW;  p : ℕ;  b : p ∈ range nW  ⊢ GO g j s q p = (GB (tauG q p)) (O j - w j)
  rw [GO, if_pos h, map_sub, tauG_W h, ← sum_kd (mem_range.1 a) fun q => ∑ a ∈ range nW, FM 7 p a * Om g j s q a]; congr 1
  --> ⊢ ∑ j_1 ∈ range nW, kd q j_1 * ∑ a ∈ range nW, FM 7 p a * Om g j s j_1 a = (GB (tauG q p)) (O j)
  simp only [O, map_sum, lc_r, mul_sum]; refine sum_congr rfl fun r c => sum_congr rfl fun s d => ?_
  --> OL : ∀ (k : ℕ) (u : SG →₀ ℝ), (GB (O k)) u = ∑ q ∈ range nW, ∑ p ∈ range nW, Om g k s✝ q p * (GB (tauG q p)) u
  --> r : ℕ;  c : r ∈ range nW;  d : s ∈ range nW
  --> ⊢ kd q r * (FM 7 p s * Om g j s✝ r s) = Om g j s✝ r s * (GB (tauG q p)) (tauG r s)
  rw [mem_range] at a b c d; rw [tauG_B hF a b c d]; /-> a : q < nW;  b : p < nW;  c : r < nW;  d : s < nW  ⊢ kd q r * (FM 7 p s * Om g j s✝ r s) = Om g j s✝ r s * (kd q r * FM 7 p s) -/ ring
lemma flat4 (F : ℕ → ℕ → ℕ → ℝ) : ∑ a ∈ range (4 * nW), F (a / nW / 2) (a / nW % 2) (a % nW) = ∑ s ∈ range 2, ∑ i ∈ range 2, ∑ r ∈ range nW, F s i r := by
  have h (n) : ∑ a ∈ range (n * nW), F (a / nW / 2) (a / nW % 2) (a % nW) = ∑ s ∈ range n, ∑ r ∈ range nW, F (s / 2) (s % 2) r := by
    induction n with
    --> ⊢ ∑ a ∈ range (0 * nW), … = ∑ s ∈ range 0, ∑ r ∈ range nW, F (s / 2) (s % 2) r
    | zero => simp
    | succ n ih =>
      --> ih : ∑ a ∈ range (n * nW), F (a / nW / 2) (a / nW % 2) (a % nW) = ∑ s ∈ range n, ∑ r ∈ range nW, F (s / 2) (s % 2) r
      --> ⊢ ∑ a ∈ range ((n + 1) * nW), … = ∑ s ∈ range (n + 1), ∑ r ∈ range nW, F (s / 2) (s % 2) r
      rw [Nat.succ_mul, sum_range_add, ih, sum_range_succ]; refine congrArg _ (sum_congr rfl fun r h => ?_); rw [mem_range] at h
      --> r : ℕ;  h : r < nW
      --> ⊢ F ((n * nW + r) / nW / 2) ((n * nW + r) / nW % 2) ((n * nW + r) % nW) = F (n / 2) (n % 2) r
      rw [add_comm, Nat.add_mul_div_right _ _ (by omega), Nat.add_mul_mod_self_right, Nat.div_eq_of_lt h, Nat.mod_eq_of_lt h, zero_add]
  rw [h]; simp [sum_range_succ]; /-> ⊢ ∑ x ∈ range nW, F 0 0 x + ∑ x ∈ range nW, F 0 1 x + ∑ x ∈ range nW, F 1 0 x + ∑ x ∈ range nW, F 1 1 x = ∑ x ∈ range nW, F 0 0 x + ∑ x ∈ range nW, F 0 1 x + (∑ x ∈ range nW, F 1 0 x + ∑ x ∈ range nW, F 1 1 x) -/ ring
lemma big_du {n m M} (h : psd (n + m) M) (e w : ℕ → X2) (η N : ℕ → ℕ → ℝ) (h1 : ∀ a < n, ∀ b < n, M a b = kd a b - R2 (e a) (e b)) (h2 : ∀ a < n, ∀ k, M a (n + k) = -2 * (η k a + R2 (e a) (w k)) ∧ M (n + k) a = 0) (h3 : ∀ k j, M (n + k) (n + j) = N k j - R2 (w k) (w j)) (F) :
    Du m (fun k => S2 (w k) F + ∑ a ∈ range n, η k a * S2 (e a) F) (V2 F F - ∑ a ∈ range n, S2 (e a) F * S2 (e a) F) fun k j => N k j - ∑ a ∈ range n, η k a * η j a := fun t => by
  --> ⊢ 2 * ∑ k ∈ range m, t k * (fun k => (S2 (w k)) F + ∑ a ∈ range n, η k a * (S2 (e a)) F) k ≤ (V2 F) F - ∑ a ∈ range n, (S2 (e a)) F * (S2 (e a)) F + bq m (fun k j => N k j - ∑ a ∈ range n, η k a * η j a) t t
  obtain ⟨x, hx⟩ : ∃ x : ℕ → ℝ, ∀ a, x a = S2 (e a) F + vm m t η a := ⟨_, fun _ => rfl⟩
  have P : 0 ≤ bq n (fun a b => kd a b - R2 (e a) (e b)) x x + -2 * ∑ a ∈ range n, x a * (vm m t η a + R2 (e a) (lc m t w)) + (0 + bq m (fun k j => N k j - R2 (w k) (w j)) t t) := by
    refine (psd_bq h fun a => if a < n then x a else t (a - n)).trans (le_of_eq ?_)
    --> ⊢ (bq (n + m) M (fun a => if a < n then x a else t (a - n)) fun a => if a < n then x a else t (a - n)) = …
    rw [bq, sum_range_add]; congr 1 <;> simp only [sum_range_add] <;> rw [sum_add_distrib] <;> congr 1
    --> ⊢ (∑ x_1 ∈ range n, ∑ j ∈ range n, (if x_1 < n then x x_1 else t (x_1 - n)) * M x_1 j * if j < n then x j else t (j - n)) = …
    · exact sum_congr rfl fun a p => sum_congr rfl fun b q => by rw [mem_range] at p q; /-> a : ℕ;  p : a < n;  b : ℕ;  q : b < n  ⊢ ((if a < n then x a else t (a - n)) * M a b * if b < n then x b else t (b - n)) = x a * … a b * x b -/ simp [p, q, h1]
    --> ⊢ (∑ x_1 ∈ range n, ∑ x_2 ∈ range m, (if x_1 < n then x x_1 else t (x_1 - n)) * M x_1 (n + x_2) * if n + x_2 < n then x (n + x_2) else t (n + x_2 - n)) = …
    · simp only [vm, lc_r, ← sum_add_distrib, mul_sum]; /-> ⊢ … = ∑ x_1 ∈ range n, ∑ i ∈ range m, -2 * (x x_1 * (t i * η i x_1 + t i * (R2 (e x_1)) (w i))) -/ exact sum_congr rfl fun a p => sum_congr rfl fun b q => by rw [mem_range] at p; simp [p, h2]; /-> a : ℕ;  p : a < n;  b : ℕ;  q : b ∈ range m  ⊢ x a * (2 * (η b a + (R2 (e a)) (w b))) * t b = 2 * (x a * (t b * η b a + t b * (R2 (e a)) (w b))) -/ ring
    --> ⊢ (∑ x_1 ∈ range m, ∑ j ∈ range n, (if n + x_1 < n then x (n + x_1) else t (n + x_1 - n)) * M (n + x_1) j * if j < n then x j else t (j - n)) = 0
    · exact sum_eq_zero fun k _ => sum_eq_zero fun a p => by simp [h2 a (mem_range.1 p)]
    --> ⊢ (∑ x_1 ∈ range m, ∑ x_2 ∈ range m, (if n + x_1 < n then x (n + x_1) else t (n + x_1 - n)) * M (n + x_1) (n + x_2) * if n + x_2 < n then x (n + x_2) else t (n + x_2 - n)) = …
    · simp [bq, h3]
  have Q := V_dual (lc n x e + lc m t w) F
  --> Q : 2 * (S2 (lc n x e + lc m t w)) F ≤ (V2 F) F + (R2 (lc n x e + lc m t w)) (lc n x e + lc m t w)
  simp only [map_add, LinearMap.add_apply, R2_s (lc m t w) (lc n x e), lc_l S2] at Q
  --> Q : 2 * (∑ i ∈ range n, x i * (S2 (e i)) F + ∑ i ∈ range m, t i * (S2 (w i)) F) ≤ (V2 F) F + ((R2 (lc n x e)) (lc n x e) + (R2 (lc n x e)) (lc m t w) + ((R2 (lc n x e)) (lc m t w) + (R2 (lc m t w)) (lc m t w)))
  simp only [bq_sub, ← lc_B, bq_kd, mul_add, sum_add_distrib, ← lc_l R2, bq_gram] at P ⊢
  --> P : 0 ≤ ∑ i ∈ range n, x i * x i - (R2 (lc n x e)) (lc n x e) + (-2 * ∑ x_1 ∈ range n, x x_1 * vm m t η x_1 + -2 * (R2 (lc n x e)) (lc m t w)) + (0 + (bq m N t t - (R2 (lc m t w)) (lc m t w)))
  --> ⊢ 2 * ∑ x ∈ range m, t x * (S2 (w x)) F + 2 * ∑ x ∈ range m, t x * ∑ a ∈ range n, η x a * (S2 (e a)) F ≤ … + (bq m N t t - ∑ a ∈ range n, vm m t η a * vm m t η a)
  have a : ∑ k ∈ range m, t k * ∑ a ∈ range n, η k a * S2 (e a) F = ∑ a ∈ range n, vm m t η a * S2 (e a) F := by
    simp only [vm, mul_sum, sum_mul, mul_assoc]; /-> ⊢ ∑ x ∈ range m, ∑ i ∈ range n, t x * (η x i * (S2 (e i)) F) = ∑ a ∈ range n, ∑ x ∈ range m, t x * (η x a * (S2 (e a)) F) -/ exact sum_comm
  have b : ∑ a ∈ range n, (2 * (x a * S2 (e a) F) + 2 * (x a * vm m t η a)) = ∑ a ∈ range n, (x a * x a + S2 (e a) F * S2 (e a) F + vm m t η a * vm m t η a + 2 * (vm m t η a * S2 (e a) F)) := by sc; rw [hx]; /-> x✝ : x✝¹ ∈ range n  ⊢ 2 * (((S2 (e x✝¹)) F + vm m t η x✝¹) * (S2 (e x✝¹)) F) + 2 * (((S2 (e x✝¹)) F + vm m t η x✝¹) * vm m t η x✝¹) = ((S2 (e x✝¹)) F + vm m t η x✝¹) * ((S2 (e x✝¹)) F + vm m t η x✝¹) + (S2 (e x✝¹)) F * (S2 (e x✝¹)) F + vm m t η x✝¹ * vm m t η x✝¹ + 2 * (vm m t η x✝¹ * (S2 (e x✝¹)) F) -/ ring
  simp only [sum_add_distrib, ← mul_sum] at b; /-> b : 2 * ∑ i ∈ range n, x i * (S2 (e i)) F + 2 * ∑ i ∈ range n, x i * vm m t η i = ∑ x_1 ∈ range n, x x_1 * x x_1 + ∑ x ∈ range n, (S2 (e x)) F * (S2 (e x)) F + ∑ x ∈ range n, vm m t η x * vm m t η x + 2 * ∑ i ∈ range n, vm m t η i * (S2 (e i)) F -/ linarith
lemma V_du (hF : Facts) {g} (hg : g < 8) (F) (m : ℕ → ℕ → ℕ → ℝ) (hm : ∀ s, ∀ i < 2, ∀ r, S2 (sws s (tp (ob i) (Jf i r))) F = m s i r) : Du (nk g) (fun k => S2 (WW g k 0) F + ∑ s ∈ range 2, ∑ i ∈ range 2, ∑ r ∈ range nW, et g k s i r * m s i r) (V2 F F - ∑ s ∈ range 2, ∑ i ∈ range 2, ∑ r ∈ range nW, m s i r * m s i r) fun k j => Nd g k j - ∑ s ∈ range 2, ∑ i ∈ range 2, ∑ r ∈ range nW, et g k s i r * et g j s i r := by
  have l (a : ℕ) : a % 2 < 2 := by omega
  have := big_du ((fact% hF 3) g hg) (fun a => sws (a / nW / 2) (tp (ob (a / nW % 2)) (Jf (a / nW % 2) (a % nW)))) (WW g · 0) (fun k a => et g k (a / nW / 2) (a / nW % 2) (a % nW)) (Nd g) (fun a p b q => by
    --> a : ℕ;  p : a < 4 * nW;  b : ℕ;  q : b < 4 * nW
    --> ⊢ Big g a b = kd a b - (R2 ((sws (a / nW / 2)) ((tp (ob (a / nW % 2))) (Jf (a / nW % 2) (a % nW))))) ((sws (b / nW / 2)) ((tp (ob (b / nW % 2))) (Jf (b / nW % 2) (b % nW))))
    have u {a} (h : a < 4 * nW) : a / nW / 2 = 0 ∨ a / nW / 2 = 1 := by have := Nat.div_lt_of_lt_mul (mul_comm 4 nW ▸ h); generalize a / nW = c at *; /-> c : ℕ;  this : c < 4  ⊢ c / 2 = 0 ∨ c / 2 = 1 -/ omega
    simp only [Big, p, q, if_true, Ree_eq hF (l _) (l _)]
    --> ⊢ kd a b - (R2 …) ((sws ((a / nW / 2 + b / nW / 2) % 2)) …) = kd a b - (R2 ((sws (a / nW / 2)) ((tp (ob (a / nW % 2))) (Jf (a / nW % 2) (a % nW))))) ((sws (b / nW / 2)) ((tp (ob (b / nW % 2))) (Jf (b / nW % 2) (b % nW))))
    rcases u p with p | p <;> rcases u q with q | q <;> rw [p, q] <;> simp [sws, R2_sw, sw_sw]) (fun a p k => by simp [Big, p, Rew_eq hF (l _)]) (by simp [Big, Rww_eq]) F
  simp only [hm _ _ (l _)] at this; simp only [← flat4]; exact this

end FileG3

section FileN3
structure OS where
  M : ℕ
  o : ℕ → X1
  hF : Facts
  le : nB ≤ M + 2
  on : ∀ i < M + 2, ∀ j < M + 2, SF (o i) (o j) = kd i j
  eq : ∀ j < nB, o j = ob j
def qq (q : ℕ) : ℕ := q + 2
@[simp] lemma qq_2 (q) : 2 ≤ qq q := by simp [qq]
@[simp] lemma qq_0 (q) : qq q ≠ 0 := by simp [qq]
@[simp] lemma qq_1 (q) : qq q ≠ 1 := by simp [qq]
abbrev A1 := ℕ → ℝ
abbrev A2 := ℕ → ℕ → ℝ
abbrev BA := A1 →ₗ[ℝ] A1 →ₗ[ℝ] ℝ
def dot (r f : A1) : ℝ := ∑ j ∈ range nB, r j * f j
def trs (s : ℕ) (Y : A2) : A2 := fun p q => if s = 0 then Y p q else Y q p
lemma trs0 (Y) : trs 0 Y = Y := rfl
lemma trs1 (Y) : trs 1 Y = fun p q => Y q p := rfl
def qp (f : A1) : A1 := fun a => if 2 ≤ a then f a else 0
def gr (A : A2) (f : A1) : ℝ := ∑ r ∈ range nW, (∑ a ∈ range nW, A r a * f a) * ∑ a ∈ range nW, A r a * f a
def MA (n : ℕ) (M : A2) : BA := ∑ i ∈ range n, ∑ j ∈ range n, M i j • (LinearMap.mul ℝ ℝ).compl₁₂ (LinearMap.proj i) (LinearMap.proj j)
lemma MA_ap (n M f g) : MA n M f g = bq n M f g := by simp [MA, bq]; sc; /-> x✝² : x✝³ ∈ range n;  x✝ : x✝¹ ∈ range n  ⊢ M x✝³ x✝¹ * (f x✝³ * g x✝¹) = f x✝³ * M x✝³ x✝¹ * g x✝¹ -/ ring
lemma sum_cut {n m} (h : n ≤ m) (f : A1) : ∑ a ∈ range m, (if a < n then f a else 0) = ∑ a ∈ range n, f a := by
  rw [← sum_filter]; congr 1; ext; simp; omega
lemma bq_gr (hF : Facts) (A : A2) (f) : bq nB (fun a b => if a < nW ∧ b < nW then ∑ r ∈ range nW, A r a * A r b else 0) f f = gr A f := by
  simp only [gr, ← bq_one, ← bq_sum]; /-> ⊢ … = bq nW (fun i j => ∑ k ∈ range nW, A k i * A k j) f f -/ simp [bq, ite_and, sum_cut (nle hF).2.2]
namespace OS
variable (O : OS)
def N := O.M + 2
lemma sp (f : A1) : ∑ a ∈ range O.N, f a = f 0 + f 1 + ∑ q ∈ range O.M, f (qq q) := by simp only [N, sum_range_succ', qq]; /-> ⊢ ∑ k ∈ range O.M, f (k + 1 + 1) + f (0 + 1) + f 0 = f 0 + f 1 + ∑ q ∈ range O.M, f (q + 2) -/ ring
lemma les : 2 ≤ nW ∧ nW ≤ nB ∧ nB ≤ O.N := ⟨(nle O.hF).1.trans (nle O.hF).2.1, (nle O.hF).2.2, O.le⟩
def ev : A1 →ₗ[ℝ] X1 := ∑ a ∈ range O.N, (LinearMap.proj a : A1 →ₗ[ℝ] ℝ).smulRight (O.o a)
lemma ev_ap (f) : O.ev f = lc O.N f O.o := by simp [ev, lc]
def ev2 : A2 →ₗ[ℝ] X2 := ∑ a ∈ range O.N, tp (O.o a) ∘ₗ O.ev ∘ₗ LinearMap.proj a
lemma ev2_r (Y) : O.ev2 Y = ∑ a ∈ range O.N, tp (O.o a) (O.ev (Y a)) := by simp [ev2]
lemma ev2_ap (Y) : O.ev2 Y = ∑ a ∈ range O.N, ∑ b ∈ range O.N, Y a b • tp (O.o a) (O.o b) := by simp [ev2_r, ev_ap, lc]
lemma ev2_sw (Y : A2) : sw (O.ev2 Y) = O.ev2 fun p q => Y q p := by simp [ev2_ap, sw_tp]; /-> ⊢ ∑ x ∈ range O.N, ∑ x_1 ∈ range O.N, Y x x_1 • (tp (O.o x_1)) (O.o x) = ∑ a ∈ range O.N, ∑ b ∈ range O.N, Y b a • (tp (O.o a)) (O.o b) -/ exact sum_comm
lemma S_ev {j} (h : j < O.N) (f) : SF (O.o j) (O.ev f) = f j := by
  rw [ev_ap, lc_r, ← sum_kd h f]; /-> ⊢ ∑ i ∈ range O.N, f i * (SF (O.o j)) (O.o i) = ∑ j_1 ∈ range O.N, kd j j_1 * f j_1 -/ exact sum_congr rfl fun i m => by rw [O.on j h i (mem_range.1 m), mul_comm]
lemma mo_ev (f) (j) (h : j < nB) : mo (O.ev f) j = f j := by rw [mo, ← O.eq j h, O.S_ev (h.trans_le O.le)]
lemma bq_ev (M f) : bq nB M (mo (O.ev f)) (mo (O.ev f)) = bq nB M f f := bq_cg (fun _ _ _ _ => rfl) (O.mo_ev f) (O.mo_ev f)
lemma S_ev2 {i} (h : i < O.N) (f Y) : S2 (tp (O.o i) f) (O.ev2 Y) = SF f (O.ev (Y i)) := by
  rw [ev2_r, map_sum, ← sum_kd h fun i => SF f (O.ev (Y i))]; /-> ⊢ ∑ x ∈ range O.N, (S2 ((tp (O.o i)) f)) ((tp (O.o x)) (O.ev (Y x))) = ∑ j ∈ range O.N, kd i j * (SF f) (O.ev (Y j)) -/ exact sum_congr rfl fun j m => by rw [S2_tp, O.on i h j (mem_range.1 m)]
lemma S_ee (f) : SF (O.ev f) (O.ev f) = ∑ a ∈ range O.N, f a ^ 2 := by
  nth_rw 1 [ev_ap]; rw [lc_l]; /-> ⊢ ∑ i ∈ range O.N, f i * (SF (O.o i)) (O.ev f) = ∑ a ∈ range O.N, f a ^ 2 -/ exact sum_congr rfl fun j m => by rw [O.S_ev (mem_range.1 m), sq]
def dS : BA := DS.compl₁₂ O.ev O.ev
def jF (i : ℕ) : BA := MA nB (jm i) - (1 / 200 : ℝ) • O.dS
lemma jF_ap (i f) : O.jF i f f = gr (Jd i) f - O.dS f f / 200 := by
  rw [← bq_gr O.hF]; simp [jF, MA_ap, bq, jm]; /-> ⊢ 200⁻¹ * (O.dS f) f = (O.dS f) f / 200 -/ ring
def VA : A2 →ₗ[ℝ] A2 →ₗ[ℝ] ℝ := V2.compl₁₂ O.ev2 O.ev2
def col (i : ℕ) : A2 →ₗ[ℝ] A1 := ⟨⟨fun Y p => Y p i, fun _ _ => rfl⟩, fun _ _ => rfl⟩
def De : A2 →ₗ[ℝ] A2 →ₗ[ℝ] ℝ := O.VA - ∑ i ∈ range 2, ((O.jF i).compl₁₂ (LinearMap.proj i) (LinearMap.proj i) + (O.jF i).compl₁₂ (col i) (col i))
lemma De_ap (Y) : O.De Y Y = O.VA Y Y - ∑ i ∈ range 2, (O.jF i (Y i) (Y i) + O.jF i (Y · i) (Y · i)) := by simp [De, col]
lemma De_t (Y : A2) : O.De (fun p q => Y q p) (fun p q => Y q p) = O.De Y Y := by
  rw [De_ap, De_ap]; congr 1
  --> ⊢ ((O.VA fun p q => Y q p) fun p q => Y q p) = (O.VA Y) Y
  · show V2 _ _ = V2 _ _; /-> ⊢ (V2 (O.ev2 fun p q => Y q p)) (O.ev2 fun p q => Y q p) = (V2 (O.ev2 Y)) (O.ev2 Y) -/ rw [← ev2_sw, V2_sw, sw_sw]
  --> ⊢ ∑ i ∈ range 2, ((((O.jF i) fun q => Y q i) fun q => Y q i) + ((O.jF i) fun x => Y i x) fun x => Y i x) = ∑ i ∈ range 2, (((O.jF i) (Y i)) (Y i) + ((O.jF i) fun x => Y x i) fun x => Y x i)
  · sc; /-> x✝¹ : ℕ;  x✝ : x✝¹ ∈ range 2  ⊢ ((((O.jF x✝¹) fun q => Y q x✝¹) fun q => Y q x✝¹) + ((O.jF x✝¹) fun x => Y x✝¹ x) fun x => Y x✝¹ x) = ((O.jF x✝¹) (Y x✝¹)) (Y x✝¹) + ((O.jF x✝¹) fun x => Y x x✝¹) fun x => Y x x✝¹ -/ exact add_comm _ _
def beta (b : ℕ) (f : A1) : ℝ := th b * T1 (O.ev (qp f)) (O.ev (qp f)) + gr (fun r p => Bd b p r) f
def nq (f : A1) : ℝ := ∑ q ∈ range O.M, f (qq q) ^ 2
def XX (g : ℕ) (Y : A2) : ℝ := if g < 6 then ∑ q ∈ range O.M, O.beta (bi g) (Y · (qq q)) + ∑ q ∈ range O.M, O.beta (bi g) (Y (qq q)) else gAB * ∑ p ∈ range O.M, O.nq (Y (qq p))
lemma d1 {g} (hg : g < 8) (Y) : Du (nk g) (fun k => S2 (WW g k 0) (O.ev2 Y) + ∑ s ∈ range 2, ∑ i ∈ range 2, ∑ r ∈ range nW, et g k s i r * ∑ a ∈ range nW, Jd i r a * trs s Y i a) (O.VA Y Y - ∑ s ∈ range 2, ∑ i ∈ range 2, gr (Jd i) (trs s Y i)) fun k j => Nd g k j - ∑ s ∈ range 2, ∑ i ∈ range 2, ∑ r ∈ range nW, et g k s i r * et g j s i r := by
  refine V_du O.hF hg (O.ev2 Y) (fun s i r => ∑ a ∈ range nW, Jd i r a * trs s Y i a) fun s i h r => ?_
  --> s i : ℕ;  h : i < 2;  r : ℕ
  --> ⊢ (S2 ((sws s) ((tp (ob i)) (Jf i r)))) (O.ev2 Y) = ∑ a ∈ range nW, Jd i r a * trs s Y i a
  have l := O.les
  --> l : 2 ≤ nW ∧ nW ≤ nB ∧ nB ≤ O.N
  trans S2 (tp (ob i) (Jf i r)) (O.ev2 (trs s Y))
  --> ⊢ (S2 ((sws s) ((tp (ob i)) (Jf i r)))) (O.ev2 Y) = (S2 ((tp (ob i)) (Jf i r))) (O.ev2 (trs s Y))
  · unfold trs; /-> ⊢ … = (S2 ((tp (ob i)) (Jf i r))) (O.ev2 fun p q => if s = 0 then Y p q else Y q p) -/ by_cases z : s = 0 <;> simp [sws, z, S2_sw, ev2_sw]
  --> ⊢ (S2 ((tp (ob i)) (Jf i r))) (O.ev2 (trs s Y)) = ∑ a ∈ range nW, Jd i r a * trs s Y i a
  rw [← O.eq i (by omega), O.S_ev2 (by omega), Jf, lc_l]; /-> ⊢ ∑ i_1 ∈ range nW, Jd i r i_1 * (SF (ob i_1)) (O.ev (trs s Y i)) = ∑ a ∈ range nW, Jd i r a * trs s Y i a -/ exact sum_congr rfl fun a m => congrArg _ (O.mo_ev _ _ ((mem_range.1 m).trans_le l.2.1))
def om (g k s p q : ℕ) : ℝ := S2 (WW g k s) (tp (O.o p) (O.o q))
lemma om1 (g k p q) : O.om g k 1 p q = O.om g k 0 q p := by rw [om, WW_s]; /-> ⊢ (S2 ((sws 1) (WW g k 0))) ((tp (O.o p)) (O.o q)) = O.om g k 0 q p -/ simp [sws, S2_sw, sw_tp, om]
lemma S_W (g k s Y) : S2 (WW g k s) (O.ev2 Y) = ∑ p ∈ range O.N, ∑ q ∈ range O.N, Y p q * O.om g k s p q := by simp [ev2_ap, om]
def QQ (Y : A2) : A2 := fun p q => if 2 ≤ q then qp (Y · q) p else 0
def xc (g k s i : ℕ) (f : A1) : ℝ := ∑ j ∈ range nW, if g < 6 ∧ 2 ≤ j then xi g k s j i * f j else 0
lemma th_p (O : OS) {b} (h : b < 4) : 0 < th b := by simpa using (fact% O.hF 4).2 b h
lemma d2 {g} (hg : g < 6) (s) (Y : A2) {κ : ℝ} (hk : 0 < κ) : Du (nk g) (fun k => -S2 (WW g k s) (O.ev2 (QQ Y)) / 2 - xc g k s 0 (Y 0) - xc g k s 1 (Y 1) + ∑ q ∈ range nW, ∑ p ∈ range nW, (if s = 0 then Ad g k q p else -Ad g k p q) * QQ Y p q) ((∑ q ∈ range O.M, O.beta (bi g) (Y · (qq q))) / κ) fun k j => κ * (1 / th (bi g) * CG g s k j + CZ g s k j) := by
  have t := O.th_p (b := bi g) (by unfold bi; /-> ⊢ (if g < 4 then g else g - 2) < 4 -/ split_ifs <;> omega)
  --> t : 0 < th (bi g)
  have l := O.les
  --> l : 2 ≤ nW ∧ nW ≤ nB ∧ nB ≤ O.N
  have a := T_du O.hF g s O.N O.o fun q => O.ev (QQ Y · q)
  --> a : Du (nk g) (fun k => (S2 ((1 / 2) • WW g k s - ∑ q ∈ range nW, ∑ p ∈ range nW, Om g k s q p • (tp (ob p)) (ob q))) (∑ q ∈ range O.N, (tp (O.ev fun x => QQ Y x q)) (O.o q))) (∑ p ∈ range O.N, ∑ q ∈ range O.N, (T1 (O.ev fun x => QQ Y x p)) (O.ev fun x => QQ Y x q) * (SF (O.o p)) (O.o q)) (CG g s)
  have e1 : ∑ q ∈ range O.N, tp (O.ev (QQ Y · q)) (O.o q) = O.ev2 (QQ Y) := by
    rw [← sw_sw (O.ev2 _), ev2_sw, ev2_r]; /-> ⊢ … = sw (∑ a ∈ range O.N, (tp (O.o a)) (O.ev fun q => QQ Y q a)) -/ simp [sw_tp]
  have e2 : ∑ p ∈ range O.N, ∑ q ∈ range O.N, T1 (O.ev (QQ Y · p)) (O.ev (QQ Y · q)) * SF (O.o p) (O.o q) = ∑ q ∈ range O.M, T1 (O.ev (qp (Y · (qq q)))) (O.ev (qp (Y · (qq q)))) := by
    trans ∑ p ∈ range O.N, T1 (O.ev (QQ Y · p)) (O.ev (QQ Y · p))
    --> ⊢ … = ∑ p ∈ range O.N, (T1 (O.ev fun x => QQ Y x p)) (O.ev fun x => QQ Y x p)
    · exact sum_congr rfl fun p m => Eq.trans (sum_congr rfl fun q n => by rw [O.on p (mem_range.1 m) q (mem_range.1 n), mul_comm]) (sum_kd (mem_range.1 m) fun q => T1 (O.ev (QQ Y · p)) (O.ev (QQ Y · q)))
    --> ⊢ ∑ p ∈ range O.N, (T1 (O.ev fun x => QQ Y x p)) (O.ev fun x => QQ Y x p) = …
    simp [sp, QQ, ← Pi.zero_def]
  rw [e1, e2] at a
  --> a : Du (nk g) (fun k => … (O.ev2 (QQ Y))) (∑ q ∈ range O.M, (T1 (O.ev (qp fun x => Y x (qq q)))) (O.ev (qp fun x => Y x (qq q)))) (CG g s)
  let m (q r) := ∑ p ∈ range nW, Bd (bi g) p r * if 2 ≤ q then Y p q else 0
  have b := Du.sum (range nW) fun q => Du.sum (range nW) fun r => Du.one (nk g) (ze g · s q r) (m q r)
  --> b : Du (nk g) (fun k => ∑ i ∈ range nW, ∑ i_1 ∈ range nW, ze g k s i i_1 * m i i_1) (∑ i ∈ range nW, ∑ i_1 ∈ range nW, m i i_1 * m i i_1) fun k j => ∑ i ∈ range nW, ∑ i_1 ∈ range nW, ze g k s i i_1 * ze g j s i i_1
  refine ((a.neg (div_pos hk t)).add (b.neg hk)).cg (fun k h => ?_) ?_ fun k _ j _ => by rw [CZ]; /-> k : ℕ;  x✝¹ : k < nk g;  j : ℕ;  x✝ : j < nk g  ⊢ κ * (1 / th (bi g) * CG g s k j + ∑ q ∈ range nW, ∑ r ∈ range nW, ze g k s q r * ze g j s q r) = κ / th (bi g) * CG g s k j + κ * ∑ i ∈ range nW, ∑ i_1 ∈ range nW, ze g k s i i_1 * ze g j s i i_1 -/ ring
  --> k : ℕ;  h : k < nk g
  --> ⊢ … = -(S2 ((1 / 2) • WW g k s - ∑ q ∈ range nW, ∑ p ∈ range nW, Om g k s q p • (tp (ob p)) (ob q))) (O.ev2 (QQ Y)) + -∑ i ∈ range nW, ∑ i_1 ∈ range nW, ze g k s i i_1 * m i i_1
  · have : ∑ q ∈ range nW, (∑ p ∈ range nW, Om g k s q p * S2 (tp (ob p) (ob q)) (O.ev2 (QQ Y)) - ∑ r ∈ range nW, ze g k s q r * m q r) = ∑ q ∈ range nW, ∑ p ∈ range nW, (if s = 0 then Ad g k q p else -Ad g k p q) * QQ Y p q - xc g k s 0 (Y 0) - xc g k s 1 (Y 1) := by
      rw [xc, xc, ← sum_sub_distrib, ← sum_sub_distrib]; refine sum_congr rfl fun q u => ?_
      --> q : ℕ;  u : q ∈ range nW
      --> ⊢ … - … = (… - if g < 6 ∧ 2 ≤ q then xi g k s q 0 * Y 0 q else 0) - if g < 6 ∧ 2 ≤ q then xi g k s q 1 * Y 1 q else 0
      have : ∑ r ∈ range nW, ze g k s q r * m q r = ∑ p ∈ range nW, xi g k s q p * if 2 ≤ q then Y p q else 0 := by
        simp only [m, xi, h, if_true, mul_sum, sum_mul]; rw [sum_comm]; sc; /-> x✝² : x✝³ ∈ range nW;  x✝ : x✝¹ ∈ range nW  ⊢ ze g k s q x✝¹ * (Bd (bi g) x✝³ x✝¹ * if 2 ≤ q then Y x✝³ q else 0) = Bd (bi g) x✝³ x✝¹ * ze g k s q x✝¹ * if 2 ≤ q then Y x✝³ q else 0 -/ ring
      have K (i) (h : i < 2) := sum_kd (n := nW) (a := i) (by omega) fun p => if g < 6 ∧ 2 ≤ q then xi g k s q p * Y p q else 0
      --> K : ∀ i < 2, (∑ j ∈ range nW, kd i j * if g < 6 ∧ 2 ≤ q then xi g k s q j * Y j q else 0) = if g < 6 ∧ 2 ≤ q then xi g k s q i * Y i q else 0
      rw [this, ← K 0 (by omega), ← K 1 (by omega)]; simp only [← sum_sub_distrib]; refine sum_congr rfl fun p v => ?_
      --> p : ℕ;  v : p ∈ range nW
      --> ⊢ (… - xi g k s q p * if 2 ≤ q then Y p q else 0) = (… - kd 0 p * if g < 6 ∧ 2 ≤ q then xi g k s q p * Y p q else 0) - kd 1 p * if g < 6 ∧ 2 ≤ q then xi g k s q p * Y p q else 0
      rw [mem_range] at u v
      --> u : q < nW;  v : p < nW
      rw [← O.eq p (by omega), ← O.eq q (by omega), O.S_ev2 (by omega), O.S_ev (by omega)]
      --> ⊢ (Om g k s q p * QQ Y p q - …) = …
      by_cases z : 2 ≤ q
      --> z : 2 ≤ q
      · rcases p with _ | _ | p <;> simp [QQ, qp, z, Om, kd, hg, not_lt.2 z, -ite_mul, -mul_ite] <;> ring
      --> z : ¬2 ≤ q
      · simp [QQ, z]
    simp only [map_sub, map_smul, map_sum, LinearMap.sub_apply, LinearMap.smul_apply, LinearMap.sum_apply, smul_eq_mul, sum_sub_distrib] at this ⊢; /-> this : ∑ x ∈ range nW, ∑ p ∈ range nW, Om g k s x p * (S2 ((tp (ob p)) (ob x))) (O.ev2 (QQ Y)) - ∑ x ∈ range nW, ∑ r ∈ range nW, ze g k s x r * m x r = …  ⊢ … = -(1 / 2 * (S2 (WW g k s)) (O.ev2 (QQ Y)) - ∑ x ∈ range nW, ∑ x_1 ∈ range nW, Om g k s x x_1 * (S2 ((tp (ob x_1)) (ob x))) (O.ev2 (QQ Y))) + … -/ linarith
  --> ⊢ (∑ q ∈ range O.M, (T1 (O.ev (qp fun x => Y x (qq q)))) (O.ev (qp fun x => Y x (qq q)))) / (κ / th (bi g)) + (∑ i ∈ range nW, ∑ i_1 ∈ range nW, m i i_1 * m i i_1) / κ ≤ … / κ
  have : ∑ q ∈ range nW, ∑ r ∈ range nW, m q r * m q r ≤ ∑ q ∈ range O.M, gr (fun r p => Bd (bi g) p r) (Y · (qq q)) := by
    refine (sum_le_sum_of_subset_of_nonneg (range_mono (l.2.1.trans l.2.2)) fun _ _ _ => sum_nonneg fun _ _ => mul_self_nonneg _).trans ?_
    --> ⊢ ∑ i ∈ range O.N, ∑ i_1 ∈ range nW, m i i_1 * m i i_1 ≤ …
    simp [sp, m, gr]
  simp only [beta, sum_add_distrib, ← mul_sum]; rw [div_div_eq_mul_div, ← add_div, mul_comm]; gcongr ?_ / _; /-> ⊢ th (bi g) * ∑ q ∈ range O.M, … + ∑ i ∈ range nW, ∑ i_1 ∈ range nW, m i i_1 * m i i_1 ≤ th (bi g) * ∑ i ∈ range O.M, (T1 (O.ev (qp fun x => Y x (qq i)))) (O.ev (qp fun x => Y x (qq i))) + ∑ x ∈ range O.M, gr (fun r p => Bd (bi g) p r) fun x_1 => Y x_1 (qq x) -/ linarith
lemma d3 (g) (Y : A2) {κ : ℝ} (hk : 0 < κ) : Du (nk g) (fun k => -S2 (WW g k 0) (O.ev2 (QQ Y)) - ∑ s ∈ range 2, ∑ i ∈ range 2, xc g k s i (trs s Y i)) (O.XX g Y / κ) fun k j => κ * C1 g k j := by
  by_cases h : g < 6
  --> h : g < 6
  · refine ((O.d2 h 0 Y hk).add (O.d2 h 1 (fun p q => Y q p) hk)).cg (fun k _ => ?_) (by simp [XX, h, add_div]) fun k _ j _ => by simp [C1, h, sum_range_succ]; /-> k : ℕ;  x✝¹ : k < nk g;  j : ℕ;  x✝ : j < nk g  ⊢ κ * ((th (bi g))⁻¹ * CG g 0 k j + CZ g 0 k j + ((th (bi g))⁻¹ * CG g 1 k j + CZ g 1 k j)) = κ * ((th (bi g))⁻¹ * CG g 0 k j + CZ g 0 k j) + κ * ((th (bi g))⁻¹ * CG g 1 k j + CZ g 1 k j) -/ ring
    --> k : ℕ;  x✝ : k < nk g
    --> ⊢ … = -(S2 (WW g k 0)) (O.ev2 (QQ Y)) / 2 - xc g k 0 0 (Y 0) - xc g k 0 1 (Y 1) + ∑ q ∈ range nW, ∑ p ∈ range nW, (if 0 = 0 then Ad g k q p else -Ad g k p q) * QQ Y p q + (((-(S2 (WW g k 1)) (O.ev2 (QQ fun p q => Y q p)) / 2 - xc g k 1 0 fun q => Y q 0) - xc g k 1 1 fun q => Y q 1) + ∑ q ∈ range nW, ∑ p ∈ range nW, (if 1 = 0 then Ad g k q p else -Ad g k p q) * QQ (fun p q => Y q p) p q)
    have : QQ (fun p q => Y q p) = fun p q => QQ Y q p := by ext p q; simp only [QQ, qp]; /-> p q : ℕ  ⊢ (if 2 ≤ q then if 2 ≤ p then Y q p else 0 else 0) = if 2 ≤ p then if 2 ≤ q then Y q p else 0 else 0 -/ split_ifs <;> rfl
    rw [this, ← O.ev2_sw (QQ Y), WW_s g k 1]; simp [sum_range_succ, sws, S2_sw, sw_sw, trs0, trs1]
    --> ⊢ -(S2 (WW g k 0)) (O.ev2 (QQ Y)) - (xc g k 0 0 (Y 0) + xc g k 0 1 (Y 1) + ((xc g k 1 0 fun q => Y q 0) + xc g k 1 1 fun q => Y q 1)) = … + ∑ x ∈ range nW, ∑ x_1 ∈ range nW, Ad g k x x_1 * QQ Y x_1 x + (((-(S2 (WW g k 0)) (O.ev2 (QQ Y)) / 2 - xc g k 1 0 fun q => Y q 0) - xc g k 1 1 fun q => Y q 1) + -∑ x ∈ range nW, ∑ x_1 ∈ range nW, Ad g k x_1 x * QQ Y x x_1)
    rw [sum_comm]; /-> ⊢ … = … + ∑ y ∈ range nW, ∑ x ∈ range nW, Ad g k x y * QQ Y y x + … -/ ring
  --> h : ¬g < 6
  have p : 0 < gAB := by simpa using (fact% O.hF 4).1
  refine ((Du.form S2 S2_s S2_p (nk g) (WW g · 0) (O.ev2 (QQ Y))).neg (div_pos hk p)).cg (by simp [xc, h]) ?_ fun k _ j _ => by simp [C1, h, Sww_eq]; /-> k : ℕ;  x✝¹ : k < nk g;  j : ℕ;  x✝ : j < nk g  ⊢ κ * (gAB⁻¹ * (S2 (WW g k 0)) (WW g j 0)) = κ / gAB * (S2 (WW g k 0)) (WW g j 0) -/ ring
  --> ⊢ (S2 (O.ev2 (QQ Y))) (O.ev2 (QQ Y)) / (κ / gAB) ≤ O.XX g Y / κ
  have e (Y) : S2 (O.ev2 Y) (O.ev2 Y) = ∑ p ∈ range O.N, ∑ q ∈ range O.N, Y p q ^ 2 := by
    nth_rw 1 [ev2_r]; rw [map_sum, LinearMap.sum_apply]; /-> ⊢ ∑ d ∈ range O.N, (S2 ((tp (O.o d)) (O.ev (Y d)))) (O.ev2 Y) = ∑ p ∈ range O.N, ∑ q ∈ range O.N, Y p q ^ 2 -/ exact sum_congr rfl fun p m => by rw [O.S_ev2 (mem_range.1 m), S_ee]
  rw [e, div_div_eq_mul_div, mul_comm]; /-> ⊢ (gAB * ∑ p ∈ range O.N, ∑ q ∈ range O.N, QQ Y p q ^ 2) / κ ≤ O.XX g Y / κ -/ simp [XX, h, sp, QQ, qp, nq]
lemma row_eq (g k s) {i} (h : i < 2) (f) : dot (row g k s i) f = ∑ q ∈ range O.N, f q * O.om g k s i q - (f 0 * O.om g k s i 0 + f 1 * O.om g k s i 1) / 2 - DS (RW g k s i) (O.ev f) + ∑ r ∈ range nW, et g k s i r * ∑ a ∈ range nW, Jd i r a * f a - xc g k s i f := by
  have l := O.les
  --> l : 2 ≤ nW ∧ nW ≤ nB ∧ nB ≤ O.N
  have a : DS (RW g k s i) (O.ev f) = ∑ q ∈ range O.N, f q * O.om g k s i q - ∑ j ∈ range nB, rho g k s i j * f j := by
    rw [DS_ap, bq_kd]; congr 1
    --> ⊢ (SF (RW g k s i)) (O.ev f) = ∑ q ∈ range O.N, f q * O.om g k s i q
    · simp only [om, O.eq i (by omega), RW_eq O.hF h, ev_ap, lc_r]
    --> ⊢ ∑ i_1 ∈ range nB, mo (RW g k s i) i_1 * mo (O.ev f) i_1 = ∑ j ∈ range nB, rho g k s i j * f j
    · exact sum_congr rfl fun j m => by rw [O.mo_ev _ _ (mem_range.1 m), rho_eq]; /-> j : ℕ;  m : j ∈ range nB  ⊢ mo (RW g k s i) j * f j = (SF (ob j)) (RW g k s i) * f j -/ rfl
  have b (q) (m : q < 2) : f q * O.om g k s i q = ∑ j ∈ range nB, kd q j * (rho g k s i j * f j) := by
    rw [sum_kd (by omega), om, O.eq i (by omega), O.eq q (by omega), RW_eq O.hF h, rho_eq, SF_s, mul_comm]
  have c : ∑ r ∈ range nW, et g k s i r * ∑ a ∈ range nW, Jd i r a * f a = ∑ a ∈ range nB, if a < nW then (∑ r ∈ range nW, et g k s i r * Jd i r a) * f a else 0 := by
    simp only [sum_cut l.2.1, mul_sum, sum_mul, mul_assoc]; /-> ⊢ ∑ x ∈ range nW, ∑ i_1 ∈ range nW, et g k s i x * (Jd i x i_1 * f i_1) = ∑ a ∈ range nW, ∑ x ∈ range nW, et g k s i x * (Jd i x a * f a) -/ exact sum_comm
  rw [a, b 0 (by omega), b 1 (by omega), c, xc, ← sum_cut l.2.1, sub_sub_sub_cancel_left]
  --> ⊢ dot (row g k s i) f = (∑ j ∈ range nB, rho g k s i j * f j - (∑ j ∈ range nB, kd 0 j * (rho g k s i j * f j) + ∑ j ∈ range nB, kd 1 j * (rho g k s i j * f j)) / 2 + ∑ a ∈ range nB, if a < nW then (∑ r ∈ range nW, et g k s i r * Jd i r a) * f a else 0) - ∑ a ∈ range nB, if a < nW then if g < 6 ∧ 2 ≤ a then xi g k s a i * f a else 0 else 0
  simp only [dot, ← sum_add_distrib, sum_div, ← sum_sub_distrib]; refine sum_congr rfl fun j _ => ?_
  --> j : ℕ;  x✝ : j ∈ range nB
  --> ⊢ row g k s i j * f j = (rho g k s i j * f j - (kd 0 j * (rho g k s i j * f j) + kd 1 j * (rho g k s i j * f j)) / 2 + if j < nW then (∑ r ∈ range nW, et g k s i r * Jd i r j) * f j else 0) - if j < nW then if g < 6 ∧ 2 ≤ j then xi g k s j i * f j else 0 else 0
  simp only [row, kd]; /-> ⊢ (((rho g k s i j * if j < 2 then 1 / 2 else 1) + if j < nW then ∑ r ∈ range nW, et g k s i r * Jd i r j else 0) - if g < 6 ∧ 2 ≤ j ∧ j < nW then xi g k s j i else 0) * f j = (rho g k s i j * f j - (↑(if 0 = j then 1 else 0) * (rho g k s i j * f j) + ↑(if 1 = j then 1 else 0) * (rho g k s i j * f j)) / 2 + …) - … -/ split_ifs <;> first | omega | (push_cast; ring)
lemma pair {g} (hg : g < 8) (Y : A2) {κ : ℝ} (hk : 0 < κ) : Du (nk g) (fun k => dot (row g k 0 0) (Y 0) + dot (row g k 0 1) (Y 1) + dot (row g k 1 0) (Y · 0) + dot (row g k 1 1) (Y · 1)) (O.De Y Y + O.XX g Y / κ) fun k j => C0 g k j + κ * C1 g k j := by
  have b := Du.sum (range 2) fun s => Du.sum (range 2) fun i => Du.form DS DS_s (DS_p O.hF) (nk g) (RW g · s i) (O.ev (trs s Y i))
  --> b : Du (nk g) (fun k => ∑ i ∈ range 2, ∑ i_1 ∈ range 2, (DS (RW g k i i_1)) (O.ev (trs i Y i_1))) (∑ i ∈ range 2, ∑ i_1 ∈ range 2, (DS (O.ev (trs i Y i_1))) (O.ev (trs i Y i_1))) fun k j => ∑ i ∈ range 2, ∑ i_1 ∈ range 2, (DS (RW g k i i_1)) (RW g j i i_1)
  refine (((O.d1 hg Y).add (b.neg (l := 200) (by norm_num))).add (O.d3 g Y hk)).cg (fun k _ => ?_) ?_ fun k _ j _ => ?_
  --> k : ℕ;  x✝ : k < nk g
  --> ⊢ (… + dot (row g k 1 1) fun x => Y x 1) = (S2 (WW g k 0)) (O.ev2 Y) + ∑ s ∈ range 2, ∑ i ∈ range 2, ∑ r ∈ range nW, et g k s i r * ∑ a ∈ range nW, Jd i r a * trs s Y i a + -∑ i ∈ range 2, ∑ i_1 ∈ range 2, (DS (RW g k i i_1)) (O.ev (trs i Y i_1)) + (-(S2 (WW g k 0)) (O.ev2 (QQ Y)) - ∑ s ∈ range 2, ∑ i ∈ range 2, xc g k s i (trs s Y i))
  · simp [O.row_eq g k _ (i := 0) (by omega), O.row_eq g k _ (i := 1) (by omega), S_W, sp, sum_range_succ, trs0, trs1, om1, QQ, qp, sum_add_distrib]; ring
  --> ⊢ (O.VA Y) Y - ∑ s ∈ range 2, ∑ i ∈ range 2, gr (Jd i) (trs s Y i) + (∑ i ∈ range 2, ∑ i_1 ∈ range 2, (DS (O.ev (trs i Y i_1))) (O.ev (trs i Y i_1))) / 200 + O.XX g Y / κ ≤ (O.De Y) Y + O.XX g Y / κ
  · simp [De_ap, jF_ap, sum_range_succ, trs0, trs1, dS]; linarith
  --> k : ℕ;  x✝¹ : k < nk g;  j : ℕ;  x✝ : j < nk g
  --> ⊢ C0 g k j + κ * C1 g k j = Nd g k j - ∑ s ∈ range 2, ∑ i ∈ range 2, ∑ r ∈ range nW, et g k s i r * et g j s i r + 200 * ∑ i ∈ range 2, ∑ i_1 ∈ range 2, (DS (RW g k i i_1)) (RW g j i i_1) + κ * C1 g k j
  · simp only [C0, RE_eq, DS_ap, bq_kd, rho_eq, mo]; simp [sum_range_succ]; ring
lemma De_p (Y) : 0 ≤ O.De Y Y := by
  have := O.d1 (g := 0) (by omega) Y 0
  --> this : 2 * ∑ k ∈ range (nk 0), 0 k * (fun k => (S2 (WW 0 k 0)) (O.ev2 Y) + ∑ s ∈ range 2, ∑ i ∈ range 2, ∑ r ∈ range nW, et 0 k s i r * ∑ a ∈ range nW, Jd i r a * trs s Y i a) k ≤ (O.VA Y) Y - ∑ s ∈ range 2, ∑ i ∈ range 2, gr (Jd i) (trs s Y i) + bq (nk 0) (fun k j => Nd 0 k j - ∑ s ∈ range 2, ∑ i ∈ range 2, ∑ r ∈ range nW, et 0 k s i r * et 0 j s i r) 0 0
  have p (f) : 0 ≤ O.dS f f := DS_p O.hF _
  simp [bq, De_ap, jF_ap, sum_range_succ, trs0, trs1] at this ⊢; /-> this : gr (Jd 0) (Y 0) + gr (Jd 1) (Y 1) + ((gr (Jd 0) fun q => Y q 0) + gr (Jd 1) fun q => Y q 1) ≤ (O.VA Y) Y  ⊢ gr (Jd 0) (Y 0) - (O.dS (Y 0)) (Y 0) / 200 + ((gr (Jd 0) fun x => Y x 0) - ((O.dS fun x => Y x 0) fun x => Y x 0) / 200) + (gr (Jd 1) (Y 1) - (O.dS (Y 1)) (Y 1) / 200 + ((gr (Jd 1) fun x => Y x 1) - ((O.dS fun x => Y x 1) fun x => Y x 1) / 200)) ≤ (O.VA Y) Y -/ linarith [p (Y 0), p (Y 1), p (Y · 0), p (Y · 1)]
end OS

end FileN3

section FileN4
section
variable {X : Type} [AddCommGroup X] [Module ℝ X] (B : X →ₗ[ℝ] X →ₗ[ℝ] ℝ)
lemma Bneg {f g : X} (h : f = -g) : B f f = B g g := by simp [h]
variable (p : ∀ f, 0 ≤ B f f) {n : ℕ} {u : ℕ → ℝ} (h : ∑ b ∈ range n, u b ^ 2 ≤ 1)
include p h
lemma cs1 (z : ℕ → X) : B (lc n u z) (lc n u z) ≤ ∑ b ∈ range n, B (z b) (z b) := by
  have a := lc_l B n u z (lc n u z); have b := lc_r (B (lc n u z)) n u z
  --> a : (B (lc n u z)) (lc n u z) = ∑ i ∈ range n, u i * (B (z i)) (lc n u z)
  --> b : (B (lc n u z)) (lc n u z) = ∑ i ∈ range n, u i * (B (lc n u z)) (z i)
  generalize lc n u z = y at *
  --> y : X;  a : (B y) y = ∑ i ∈ range n, u i * (B (z i)) y
  --> b : (B y) y = ∑ i ∈ range n, u i * (B y) (z i)  ⊢ (B y) y ≤ ∑ b ∈ range n, (B (z b)) (z b)
  have : ∑ b ∈ range n, (u b * B (z b) y + u b * B y (z b)) ≤ ∑ b ∈ range n, (B (z b) (z b) + u b ^ 2 * B y y) := sum_le_sum fun b _ => by
    --> b : ℕ;  x✝ : b ∈ range n
    --> ⊢ u b * (B (z b)) y + u b * (B y) (z b) ≤ (B (z b)) (z b) + u b ^ 2 * (B y) y
    have := p (z b - u b • y); simp at this; /-> this : u b * ((B y) (z b) - u b * (B y) y) ≤ (B (z b)) (z b) - u b * (B (z b)) y -/ linarith
  simp only [sum_add_distrib, ← sum_mul] at this; /-> this : ∑ x ∈ range n, u x * (B (z x)) y + ∑ x ∈ range n, u x * (B y) (z x) ≤ ∑ x ∈ range n, (B (z x)) (z x) + (∑ i ∈ range n, u i ^ 2) * (B y) y -/ nlinarith [p y]
lemma car (z : ℕ → ℕ → X) (A : ∀ a b, z a b = -z b a) : 2 * ∑ a ∈ range n, B (lc n u (z a)) (lc n u (z a)) ≤ ∑ a ∈ range n, ∑ b ∈ range n, B (z a b) (z a b) := by
  obtain ⟨y, e⟩ : ∃ y : ℕ → X, ∀ a, lc n u (z a) = y a := ⟨_, fun _ => rfl⟩
  let F (a b) := B (z a b) (z a b) / 2 - u b * B (z a b) (y a) - u b * B (y a) (z a b) + u b ^ 2 * B (y a) (y a) - u a * B (y a) (y b) * u b
  have : 0 ≤ ∑ a ∈ range n, ∑ b ∈ range n, (F a b + F b a) := sum_nonneg fun a _ => sum_nonneg fun b _ => by
    --> a : ℕ;  x✝¹ : a ∈ range n;  b : ℕ;  x✝ : b ∈ range n  ⊢ 0 ≤ F a b + F b a
    have := p (z a b - u b • y a + u a • y b); simp [F, A b a] at this ⊢; linarith
  simp only [sum_add_distrib] at this; rw [sum_comm (f := fun a b => F b a)] at this
  --> this : 0 ≤ ∑ x ∈ range n, ∑ x_1 ∈ range n, F x x_1 + ∑ y ∈ range n, ∑ x ∈ range n, F y x
  have k := p (lc n u y); rw [lc_B, bq] at k
  have E (a) : ∑ b ∈ range n, F a b = (∑ b ∈ range n, B (z a b) (z a b)) / 2 + (∑ b ∈ range n, u b ^ 2 - 2) * B (y a) (y a) - ∑ b ∈ range n, u a * B (y a) (y b) * u b := by
    simp only [F, sum_add_distrib, sum_sub_distrib]; rw [← lc_l B n u (z a), ← lc_r (B (y a)) n u (z a), e, ← sum_mul, ← sum_div]; /-> ⊢ (∑ i ∈ range n, (B (z a i)) (z a i)) / 2 - (B (y a)) (y a) - (B (y a)) (y a) + (∑ i ∈ range n, u i ^ 2) * (B (y a)) (y a) - ∑ x ∈ range n, u a * (B (y a)) (y x) * u x = … - ∑ x ∈ range n, u a * (B (y a)) (y x) * u x -/ ring
  simp only [E] at this; rw [sum_sub_distrib, sum_add_distrib, ← mul_sum, ← sum_div] at this; simp only [e]
  --> this : 0 ≤ (∑ i ∈ range n, ∑ b ∈ range n, (B (z i b)) (z i b)) / 2 + (∑ b ∈ range n, u b ^ 2 - 2) * ∑ i ∈ range n, (B (y i)) (y i) - ∑ x ∈ range n, ∑ b ∈ range n, u x * (B (y x)) (y b) * u b + ((∑ i ∈ range n, ∑ b ∈ range n, (B (z i b)) (z i b)) / 2 + (∑ b ∈ range n, u b ^ 2 - 2) * ∑ i ∈ range n, (B (y i)) (y i) - ∑ x ∈ range n, ∑ b ∈ range n, u x * (B (y x)) (y b) * u b)
  --> ⊢ 2 * ∑ x ∈ range n, (B (y x)) (y x) ≤ ∑ a ∈ range n, ∑ b ∈ range n, (B (z a b)) (z a b)
  nlinarith [sum_nonneg fun a (_ : a ∈ range n) => p (y a)]
end
lemma bq_mask (n) (P : ℕ → Prop) [DecidablePred P] (M : A2) (f : A1) : bq n (fun a b => if P a ∧ P b then M a b else 0) f f = bq n M (fun a => if P a then f a else 0) fun a => if P a then f a else 0 := by
  refine sum_congr rfl fun a _ => sum_congr rfl fun b _ => ?_; /-> a : ℕ;  x✝¹ : a ∈ range n;  b : ℕ;  x✝ : b ∈ range n  ⊢ f a * … a b * f b = (fun a => if P a then f a else 0) a * M a b * (fun a => if P a then f a else 0) b -/ by_cases p : P a <;> by_cases q : P b <;> simp [p, q]
lemma dot0 (r) : dot r (fun _ => 0) = 0 := by simp [dot]
lemma dot_n (r) {f g : A1} (h : ∀ a, f a = -g a) : dot r f = -dot r g := by simp [dot, h]
def srcX (i : ℕ) (f : A1) : ℝ := dot (row 6 0 (1 - i) (1 - i)) f + (dot (row 7 0 (1 - i) (1 - i)) f - dot (row 7 0 i (1 - i)) f) / 2
lemma src_eq (i f) : dot (src i) f = (dot (row i 0 0 i) f + dot (row i 0 1 i) f) / 2 + srcX i f := by
  simp only [srcX, dot, ← sum_add_distrib, ← sum_sub_distrib, sum_div]; sc; rw [src]; /-> x✝ : x✝¹ ∈ range nB  ⊢ ((row i 0 0 i x✝¹ + row i 0 1 i x✝¹) / 2 + row 6 0 (1 - i) (1 - i) x✝¹ + (row 7 0 (1 - i) (1 - i) x✝¹ - row 7 0 i (1 - i) x✝¹) / 2) * f x✝¹ = (row i 0 0 i x✝¹ * f x✝¹ + row i 0 1 i x✝¹ * f x✝¹) / 2 + (row 6 0 (1 - i) (1 - i) x✝¹ * f x✝¹ + (row 7 0 (1 - i) (1 - i) x✝¹ * f x✝¹ - row 7 0 i (1 - i) x✝¹ * f x✝¹) / 2) -/ ring
def cvT (c i : ℕ) (t u : A1) : ℝ := 2 * ∑ k ∈ range 4, t k * dot (row (2 + i) k 0 i) u + ∑ k ∈ range 4, t k * dot (row (4 + i) k 0 i) u - ∑ k ∈ range 4, t k * dot (row (4 + i) k 1 i) u - bq 4 (CC c (2 + i)) t t - bq 4 (CC c (4 + i)) t t / 2
namespace OS
variable (O : OS)
def dg (w : A1) : BA := MA O.N fun a b => w a * kd a b
lemma bq_dg (n) (w f : A1) : bq n (fun a b => w a * kd a b) f f = ∑ a ∈ range n, w a * f a ^ 2 := sum_congr rfl fun a h => by simp [kd, mem_range.1 h]; /-> ⊢ f a * w a * f a = w a * f a ^ 2 -/ ring
lemma dg_ap (w f) : O.dg w f f = ∑ a ∈ range O.N, w a * f a ^ 2 := by rw [dg, MA_ap, bq_dg]
lemma dg_eq (w f : A1) (e : ℝ) (h : ∀ a, 2 ≤ a → w a = e) : O.dg w f f = e * O.dS f f + bq nB (fun a b => w a * kd a b) f f := by
  have l := O.les
  --> l : 2 ≤ nW ∧ nW ≤ nB ∧ nB ≤ O.N
  simp only [dg_ap, bq_dg, dS, LinearMap.compl₁₂_apply, DS_ap, bq_ev, S_ee]
  --> ⊢ ∑ a ∈ range O.N, w a * f a ^ 2 = e * (∑ a ∈ range O.N, f a ^ 2 - bq nB kd f f) + ∑ a ∈ range nB, w a * f a ^ 2
  simp only [bq_kd, ← sum_range_add_sum_Ico _ l.2.2, sq, add_sub_cancel_left, mul_sum]; rw [add_comm]; congr 1
  --> ⊢ ∑ k ∈ Ico nB O.N, w k * (f k * f k) = ∑ i ∈ Ico nB O.N, e * (f i * f i)
  exact sum_congr rfl fun a m => by rw [h a (by have := mem_Ico.1 m; /-> a : ℕ;  m : a ∈ Ico nB O.N;  this : nB ≤ a ∧ a < O.N  ⊢ 2 ≤ a -/ omega)]
def qF : BA := O.dg fun a => if 2 ≤ a then 1 else 0
lemma qF_ap (f) : O.qF f f = O.nq f := by simp [qF, dg_ap, sp, nq]
lemma nq_eq (f) : O.nq f = O.dS f f + bq nB (fun a b => if 2 ≤ a ∧ 2 ≤ b then kd a b else 0) f f := by
  rw [← qF_ap, qF, O.dg_eq _ f 1 (by simp; omega), one_mul]; congr 2; ext a b; /-> a b : ℕ  ⊢ (if 2 ≤ a then 1 else 0) * kd a b = if 2 ≤ a ∧ 2 ≤ b then kd a b else 0 -/ by_cases h : a = b <;> simp [kd, h]
def hA (c : ℕ) : BA := (hL1 (Numerics.lp c - lm c)).compl₁₂ O.ev O.ev
def aF (c x y : ℕ) : BA := O.hA c + (x : ℝ) • O.jF 0 + (y : ℝ) • O.jF 1 - O.dg fun a => eps c x y (min a 2)
def dT (f : A1) : ℝ := DT (O.ev f) (O.ev f)
lemma dT_p (f) : 0 ≤ O.dT f := DT_p _
lemma dS_p (f) : 0 ≤ O.dS f f := DS_p O.hF _
lemma beta_n (b) {f g : A1} (h : ∀ a, f a = -g a) : O.beta b f = O.beta b g := by
  have : qp f = -qp g := by ext a; simp [qp, h]; /-> a : ℕ  ⊢ (if 2 ≤ a then -g a else 0) = -if 2 ≤ a then g a else 0 -/ split_ifs <;> simp
  simp [beta, this, gr, h]
lemma beta_le {b} (h : b < 4) (f) : O.beta b f ≤ 1.05 * th b * O.dT f + bq nB (bm b) f f := by
  have l := O.les
  --> l : 2 ≤ nW ∧ nW ≤ nB ∧ nB ≤ O.N
  have e : O.ev (qp f) = O.ev f - lc nB (fun a => if a < 2 then f a else 0) ob := by
    rw [show lc nB _ ob = lc nB (fun a => if a < 2 then f a else 0) O.o from sum_congr rfl fun j m => by rw [O.eq j (mem_range.1 m)], ← lc_cut _ l.2.2 (fun a _ => by split_ifs; left; omega; simp), ← ev_ap, ← map_sub]
    --> ⊢ O.ev (qp f) = O.ev (f - fun a => if a < 2 then f a else 0)
    congr 1; ext a; simp only [qp, Pi.sub_apply]; /-> a : ℕ  ⊢ (if 2 ≤ a then f a else 0) = f a - if a < 2 then f a else 0 -/ split_ifs <;> first | omega | simp
  have a := DT_ap (O.ev (qp f)) (O.ev (qp f)); rw [bq_ev] at a; conv_lhs at a => rw [e]
  --> a : (DT (O.ev f - lc nB (fun a => if a < 2 then f a else 0) ob)) (O.ev f - lc nB (fun a => if a < 2 then f a else 0) ob) = (T1 (O.ev (qp f))) (O.ev (qp f)) - bq nB (Low 3) (qp f) (qp f)
  have y := (abs_le.1 (young DT DT_p (s := 1 / 20) (by norm_num) (O.ev f) (lc nB (fun a => if a < 2 then f a else 0) ob))).1
  --> y : -(1 / 20 * (DT (O.ev f)) (O.ev f) + 1 / (1 / 20) * (DT (lc nB (fun a => if a < 2 then f a else 0) ob)) (lc nB (fun a => if a < 2 then f a else 0) ob)) ≤ (DT (O.ev f)) (lc nB (fun a => if a < 2 then f a else 0) ob) + (DT (lc nB (fun a => if a < 2 then f a else 0) ob)) (O.ev f)
  simp only [map_sub, LinearMap.sub_apply, DT_ap (lc _ _ _) (lc _ _ _), bq_ml O.hF, bq_mr O.hF, lc_B T1, T_o] at a y
  --> a : (DT (O.ev f)) (O.ev f) - (DT (lc nB (fun a => if a < 2 then f a else 0) ob)) (O.ev f) - ((DT (O.ev f)) (lc nB (fun a => if a < 2 then f a else 0) ob) - ((bq nB (fun i j => FM 3 i j) (fun a => if a < 2 then f a else 0) fun a => if a < 2 then f a else 0) - bq nB (Low 3) (fun a => if a < 2 then f a else 0) fun a => if a < 2 then f a else 0)) = …
  --> y : -(1 / 20 * (DT (O.ev f)) (O.ev f) + 1 / (1 / 20) * ((bq nB (fun i j => FM 3 i j) (fun a => if a < 2 then f a else 0) fun a => if a < 2 then f a else 0) - bq nB (Low 3) (fun a => if a < 2 then f a else 0) fun a => if a < 2 then f a else 0)) ≤ …
  unfold bm; simp only [beta, bq_add, bq_mul, Nat.cast_zero]
  --> ⊢ th b * (T1 (O.ev (qp f))) (O.ev (qp f)) + gr (fun r p => Bd b p r) f ≤ 1.05 * th b * O.dT f + (th b * (bq nB (fun i j => if 2 ≤ i ∧ 2 ≤ j then Low 3 i j else 0) f f + 21 * bq nB (fun i j => if i < 2 ∧ j < 2 then FM 3 i j - Low 3 i j else 0) f f) + bq nB (fun i j => if i < nW ∧ j < nW then ∑ r ∈ range nW, Bd b i r * Bd b j r else 0) f f)
  rw [bq_gr O.hF fun r p => Bd b p r, bq_mask nB (2 ≤ ·), bq_mask nB (· < 2), bq_sub, ← add_assoc, mul_comm 1.05, mul_assoc, ← mul_add, dT]
  --> ⊢ … ≤ th b * (1.05 * (DT (O.ev f)) (O.ev f) + ((bq nB (Low 3) (fun a => if 2 ≤ a then f a else 0) fun a => if 2 ≤ a then f a else 0) + 21 * ((bq nB (FM 3) (fun a => if a < 2 then f a else 0) fun a => if a < 2 then f a else 0) - bq nB (Low 3) (fun a => if a < 2 then f a else 0) fun a => if a < 2 then f a else 0))) + gr (fun r p => Bd b p r) f
  have := O.th_p h
  --> this : 0 < th b
  gcongr _ * ?_ + _; unfold qp at a ⊢; /-> a : … = (T1 (O.ev fun a => if 2 ≤ a then f a else 0)) (O.ev fun a => if 2 ≤ a then f a else 0) - bq nB (Low 3) (fun a => if 2 ≤ a then f a else 0) fun a => if 2 ≤ a then f a else 0  ⊢ (T1 (O.ev fun a => if 2 ≤ a then f a else 0)) (O.ev fun a => if 2 ≤ a then f a else 0) ≤ 1.05 * (DT (O.ev f)) (O.ev f) + … -/ linarith
variable {c : ℕ} (hc : c < 4)
include hc
lemma aF_ge {u} (hu : u < 2) (x y f) : mT c u * O.dT f + aS c u x y * O.dS f f + bq nB (am c u x y) f f ≤ O.aF c x y f f := by
  have := master O.hF hc hu (O.ev f); rw [bq_ev] at this
  --> this : mT c u * (DT (O.ev f)) (O.ev f) - mS c u * (DS (O.ev f)) (O.ev f) + bq nB (Hm c u) f f ≤ ((hL1 (Numerics.lp c - lm c)) (O.ev f)) (O.ev f)
  have e := O.dg_eq (fun a => eps c x y (min a 2)) f (eps c x y 2) fun a h => by rw [min_eq_right h]
  --> e : ((O.dg fun a => eps c x y (min a 2)) f) f = eps c x y 2 * (O.dS f) f + bq nB (fun a b => eps c x y (min a 2) * kd a b) f f
  unfold am; simp only [bq_add, bq_sub, bq_mul, aF, aS, LinearMap.add_apply, LinearMap.sub_apply, LinearMap.smul_apply, smul_eq_mul, e, jF, MA_ap, hA, dT, dS, LinearMap.compl₁₂_apply]; linarith
lemma scal (O : OS) : 0 < kap c ∧ 0 ≤ mT c 0 ∧ 0 ≤ mT c 1 ∧ 0 ≤ aS c 1 2 2 + g0 c ∧ 3 * (gAB / kap c) ≤ gg c 1 1 ∧ (∀ i < 2, 0 ≤ mu c i ∧ mu c i ≤ aS c 0 (2 * i) (2 - 2 * i)) ∧ (∀ b < 4, 1.05 * th b / kap c ≤ mT c 0) ∧ ∀ x < 3, ∀ y < 3, 0 ≤ aS c 0 x y ∧ (x + y = 4 ∨ 0 ≤ gg c x y) := (fact% O.hF 5) c hc
lemma mall (O : OS) {h} (l : h < 16) (f) {M : A2} (e : ∀ a b, Mall c h a b = M a b) : 0 ≤ bq nB M f f := by
  have := psd_bq ((fact% O.hF 6) (16 * c + h) (by omega)) f
  --> this : 0 ≤ bq nB (fun a b => Mall ((16 * c + h) / 16) ((16 * c + h) % 16) a b) f f
  rw [show (16 * c + h) / 16 = c by omega, show (16 * c + h) % 16 = h by omega] at this; /-> this : 0 ≤ bq nB (fun a b => Mall c h a b) f f -/ simpa only [e] using this
lemma aF_p {x y} (a : x < 3) (b : y < 3) (f) : 0 ≤ O.aF c x y f f := by
  obtain ⟨-, t, -, -, -, -, -, s⟩ := O.scal hc
  --> t : 0 ≤ mT c 0;  s : ∀ x < 3, ∀ y < 3, 0 ≤ aS c 0 x y ∧ (x + y = 4 ∨ 0 ≤ gg c x y)
  have := O.mall hc (h := 3 * x + y) (M := am c 0 x y) (by omega) f fun _ _ => by rw [Mall, if_pos (by omega)]; /-> ⊢ am c 0 ((3 * x + y) / 3) ((3 * x + y) % 3) x✝¹ x✝ = am c 0 x y x✝¹ x✝ -/ congr <;> omega
  --> this : 0 ≤ bq nB (am c 0 x y) f f
  linarith [O.aF_ge hc two_pos x y f, mul_nonneg t (O.dT_p f), mul_nonneg (s x a y b).1 (O.dS_p f)]
lemma beta_k {b} (h : b < 4) (f) : O.beta b f / kap c ≤ mT c 0 * O.dT f + 1 / kap c * bq nB (bm b) f f := by
  obtain ⟨k, -, -, -, -, -, t, -⟩ := O.scal hc
  --> k : 0 < kap c;  t : ∀ b < 4, 1.05 * th b / kap c ≤ mT c 0
  linear_combination div_le_div_of_nonneg_right (O.beta_le h f) k.le + mul_le_mul_of_nonneg_right (t b h) (O.dT_p f)
lemma aF_abc {i} (hi : i < 2) (f) : mu c i * O.nq f ≤ O.aF c (2 * i) (2 - 2 * i) f f ∧ O.beta i f / kap c ≤ O.aF c (2 * i) (2 - 2 * i) f f + mu c i / 2 * O.nq f ∧ O.beta (2 + i) f / kap c + kk c i * f i ^ 2 ≤ O.aF c (1 + i) (2 - i) f f + 2 * (f i * dot (src i) f) := by
  obtain ⟨-, t, -, -, -, m, -, s⟩ := O.scal hc
  --> t : 0 ≤ mT c 0;  m : ∀ i < 2, 0 ≤ mu c i ∧ mu c i ≤ aS c 0 (2 * i) (2 - 2 * i)
  --> s : ∀ x < 3, ∀ y < 3, 0 ≤ aS c 0 x y ∧ (x + y = 4 ∨ 0 ≤ gg c x y)
  have l := O.les
  --> l : 2 ≤ nW ∧ nW ≤ nB ∧ nB ≤ O.N
  have A := O.mall hc (h := 9 + i) (M := Ma c i) (by omega) f fun _ _ => by interval_cases i <;> simp [Mall]
  --> A : 0 ≤ bq nB (Ma c i) f f
  have B := O.mall hc (h := 11 + i) (M := Mb c i) (by omega) f fun _ _ => by interval_cases i <;> simp [Mall]
  --> B : 0 ≤ bq nB (Mb c i) f f
  have C := O.mall hc (h := 13 + i) (M := fun a b => am c 0 (1 + i) (2 - i) a b + 2 * (kd i a * src i b) - kk c i * (kd i a * kd i b) - 1 / kap c * bm (2 + i) a b) (by omega) f fun _ _ => by interval_cases i <;> simp [Mall, Mc] <;> ring
  --> C : 0 ≤ bq nB (fun a b => am c 0 (1 + i) (2 - i) a b + 2 * (kd i a * src i b) - kk c i * (kd i a * kd i b) - 1 / kap c * bm (2 + i) a b) f f
  unfold Ma at A; unfold Mb at B; simp only [bq_add, bq_sub, bq_mul, Nat.cast_zero] at A B C
  --> A : 0 ≤ bq nB (am c 0 (2 * i) (2 - 2 * i)) f f - mu c i * bq nB (fun i j => if 2 ≤ i ∧ 2 ≤ j then kd i j else 0) f f
  --> B : 0 ≤ bq nB (am c 0 (2 * i) (2 - 2 * i)) f f + mu c i / 2 * bq nB (fun i j => if 2 ≤ i ∧ 2 ≤ j then kd i j else 0) f f - 1 / kap c * bq nB (bm i) f f
  --> C : 0 ≤ bq nB (am c 0 (1 + i) (2 - i)) f f + 2 * bq nB (fun i_1 j => kd i i_1 * src i j) f f - kk c i * bq nB (fun i_1 j => kd i i_1 * kd i j) f f - 1 / kap c * bq nB (bm (2 + i)) f f
  rw [bq_one, bq_one, sum_kd (by omega)] at C
  --> C : 0 ≤ bq nB (am c 0 (1 + i) (2 - i)) f f + 2 * (f i * ∑ i_1 ∈ range nB, src i i_1 * f i_1) - kk c i * (f i * f i) - 1 / kap c * bq nB (bm (2 + i)) f f
  have := O.aF_ge hc two_pos (2 * i) (2 - 2 * i) f; have := mul_le_mul_of_nonneg_right (m i hi).2 (O.dS_p f)
  --> this✝ : mT c 0 * O.dT f + aS c 0 (2 * i) (2 - 2 * i) * (O.dS f) f + bq nB (am c 0 (2 * i) (2 - 2 * i)) f f ≤ ((O.aF c (2 * i) (2 - 2 * i)) f) f
  --> this : mu c i * (O.dS f) f ≤ aS c 0 (2 * i) (2 - 2 * i) * (O.dS f) f
  rw [nq_eq, dot]; refine ⟨?_, ?_, ?_⟩
  --> ⊢ mu c i * ((O.dS f) f + bq nB (fun a b => if 2 ≤ a ∧ 2 ≤ b then kd a b else 0) f f) ≤ ((O.aF c (2 * i) (2 - 2 * i)) f) f
  · linarith [mul_nonneg t (O.dT_p f)]
  --> ⊢ O.beta i f / kap c ≤ ((O.aF c (2 * i) (2 - 2 * i)) f) f + mu c i / 2 * ((O.dS f) f + bq nB (fun a b => if 2 ≤ a ∧ 2 ≤ b then kd a b else 0) f f)
  · linarith [O.beta_k hc (b := i) (by omega) f, mul_nonneg (m i hi).1 (O.dS_p f)]
  --> ⊢ … ≤ ((O.aF c (1 + i) (2 - i)) f) f + 2 * (f i * ∑ j ∈ range nB, src i j * f j)
  · linarith [O.beta_k hc (b := 2 + i) (by omega) f, O.aF_ge hc two_pos (1 + i) (2 - i) f, mul_nonneg (s (1 + i) (by omega) (2 - i) (by omega)).1 (O.dS_p f)]
lemma aF_d (u : A1) (a : u 0 = 0) (b : u 1 = 0) (t : A1) (ht : ∀ k, dot (Av k) u = t k) : bq nA (MM c) t t ≤ O.aF c 2 2 u u + g0 c * O.nq u + cvT c 0 t u + cvT c 1 t u := by
  obtain ⟨-, -, T, s, -⟩ := O.scal hc
  --> T : 0 ≤ mT c 1;  s : 0 ≤ aS c 1 2 2 + g0 c
  have A := O.mall hc (h := 15) (M := Md c) (by omega) u fun _ _ => by simp [Mall]
  --> A : 0 ≤ bq nB (Md c) u u
  have z : (fun a => if a < 2 then u a else 0) = 0 := by ext (_ | _ | x) <;> simp [a, b]
  have y : (fun a => if 2 ≤ a then u a else 0) = u := by ext (_ | _ | x) <;> simp [a, b]
  have d (n) (m : A1) : ∑ b ∈ range nB, (∑ l ∈ range n, m l * Av l b) * u b = ∑ l ∈ range n, m l * t l := by
    simp only [← ht, dot, mul_sum, sum_mul, mul_assoc]; /-> ⊢ ∑ x ∈ range nB, ∑ x_1 ∈ range n, m x_1 * (Av x_1 x * u x) = ∑ x ∈ range n, ∑ i ∈ range nB, m x * (Av x i * u i) -/ exact sum_comm
  have v : ∑ k ∈ range 4, t k * ∑ b ∈ range nB, v1 c k b * u b = cvT c 0 t u + cvT c 1 t u := by
    simp only [v1, sub_mul, sum_sub_distrib, d]
    --> ⊢ ∑ x ∈ range 4, t x * (∑ x_1 ∈ range nB, vrow x x_1 * u x_1 - ∑ l ∈ range 4, (CC c 2 x l + CC c 3 x l + 1 / 2 * (CC c 4 x l + CC c 5 x l)) * t l) = cvT c 0 t u + cvT c 1 t u
    simp [cvT, vrow, bq, sum_range_succ, add_mul, sub_mul, sum_add_distrib, mul_assoc, ← mul_sum, dot]; ring
  unfold Md at A; simp only [bq_add, bq_sub, bq_mul, bq_sum, Nat.cast_zero] at A; simp only [dot] at ht
  --> ht : ∀ (k : ℕ), ∑ j ∈ range nB, Av k j * u j = t k
  --> A : 0 ≤ bq nB (am c 1 2 2) u u + g0 c * bq nB kd u u + 1000000 * bq nB (fun i j => if i < 2 ∧ j < 2 then kd i j else 0) u u + ∑ k ∈ range 4, bq nB (fun i j => Av k i * v1 c k j) u u - ∑ k ∈ range nA, bq nB (fun i j => Av k i * v2 c k j) u u
  simp only [bq_one, ht, v, v2, d] at A
  --> A : 0 ≤ … + (cvT c 0 t u + cvT c 1 t u) - ∑ k ∈ range nA, t k * ∑ l ∈ range nA, MM c k l * t l
  rw [bq_mask nB (· < 2), z, show bq nB kd 0 0 = 0 by simp [bq], bq_n'] at A
  --> A : 0 ≤ … + 1000000 * 0 + (cvT c 0 t u + cvT c 1 t u) - bq nA (MM c) t t
  rw [nq_eq, bq_mask nB (2 ≤ ·), y]
  --> ⊢ bq nA (MM c) t t ≤ ((O.aF c 2 2) u) u + g0 c * ((O.dS u) u + bq nB kd u u) + cvT c 0 t u + cvT c 1 t u
  linarith [O.aF_ge hc one_lt_two 2 2 u, mul_nonneg T (O.dT_p u), mul_nonneg s (O.dS_p u)]
lemma pairc {g} (hg : g < 8) (Y : A2) {i o} (h : i + o = 1) (t : A1) : 2 * ∑ k ∈ range (nk g), t k * (dot (row g k 0 i) (Y i) + dot (row g k 0 o) (Y o) + dot (row g k 1 i) (Y · i) + dot (row g k 1 o) (Y · o)) ≤ O.De Y Y + O.XX g Y / kap c + bq (nk g) (CC c g) t t := by
  refine le_trans (le_of_eq (congrArg _ ?_)) (O.pair hg Y (O.scal hc).1 t)
  --> ⊢ … = ∑ k ∈ range (nk g), t k * (fun k => (dot (row g k 0 0) (Y 0) + dot (row g k 0 1) (Y 1) + dot (row g k 1 0) fun x => Y x 0) + dot (row g k 1 1) fun x => Y x 1) k
  obtain ⟨rfl, rfl⟩ | ⟨rfl, rfl⟩ : i = 0 ∧ o = 1 ∨ i = 1 ∧ o = 0 := by omega
  --> ⊢ ∑ k ∈ range (nk g), t k * (… + dot (row g k 1 1) fun x => Y x 1) = ∑ k ∈ range (nk g), t k * (fun k => (dot (row g k 0 0) (Y 0) + dot (row g k 0 1) (Y 1) + dot (row g k 1 0) fun x => Y x 0) + dot (row g k 1 1) fun x => Y x 1) k
  rfl; sc; /-> x✝ : x✝¹ ∈ range (nk g)  ⊢ t x✝¹ * ((dot (row g x✝¹ 0 1) (Y 1) + dot (row g x✝¹ 0 0) (Y 0) + dot (row g x✝¹ 1 1) fun x => Y x 1) + dot (row g x✝¹ 1 0) fun x => Y x 0) = t x✝¹ * … x✝¹ -/ ring
section
variable {i o : ℕ} (h : i + o = 1) (z : ℕ → ℕ → ℕ → ℝ) (A : ∀ p b q, z p b q = -z b p q) (Z1 : ∀ b q, z o b q = 0) (Z3 : ∀ p b, z p b o = 0)
include h A Z1 Z3
lemma atom_cc (u : A1) : ∑ b ∈ range O.M, u b * (dot (row i 0 0 i) (z i (qq b)) + dot (row i 0 1 i) (z i (qq b)) + dot (row i 0 0 i) (z · (qq b) i) + dot (row i 0 1 i) (z · (qq b) i)) ≤ CC c i 0 0 * ∑ b ∈ range O.M, u b ^ 2 + ∑ b ∈ range O.M, O.De (z · (qq b)) (z · (qq b)) + ∑ b ∈ range O.M, ∑ q ∈ range O.M, O.aF c (2 * i) (2 - 2 * i) (z · (qq b) (qq q)) (z · (qq b) (qq q)) + (∑ p ∈ range O.M, ∑ b ∈ range O.M, O.aF c (2 * i) (2 - 2 * i) (z (qq p) (qq b)) (z (qq p) (qq b))) / 2 := by
  have hi : i < 2 := by omega
  obtain ⟨τ, v, n, e, s⟩ : ∃ (τ : ℝ) (v : A1), ∑ b ∈ range O.M, v b ^ 2 ≤ 1 ∧ (∀ b ∈ range O.M, u b = τ * v b) ∧ τ ^ 2 = ∑ b ∈ range O.M, u b ^ 2 := by
    obtain ⟨τ, s⟩ : ∃ τ : ℝ, τ ^ 2 = ∑ b ∈ range O.M, u b ^ 2 := ⟨_, Real.sq_sqrt (by positivity)⟩
    refine ⟨τ, (u · / τ), by simp only [div_pow, ← sum_div, s]; exact div_self_le_one _, fun b m => (mul_div_cancel_of_imp' fun z => ?_).symm, s⟩
    --> A : ∀ (p b q : ℕ), z✝ p b q = -z✝ b p q;  Z1 : ∀ (b q : ℕ), z✝ o b q = 0
    --> Z3 : ∀ (p b : ℕ), z✝ p b o = 0;  b : ℕ;  m : b ∈ range O.M;  z : τ = 0  ⊢ u b = 0
    have := single_le_sum (fun b _ => sq_nonneg (u b)) m; rw [← s, z] at this; /-> this : u b ^ 2 ≤ 0 ^ 2 -/ simpa using this
  let Y : A2 := lc O.M v fun b => (z · (qq b))
  have Yp (p q) : Y p q = ∑ b ∈ range O.M, v b * z p (qq b) q := by simp [Y, lc]
  have Yr (p) : lc O.M v (fun b => z p (qq b)) = Y p := by ext; /-> ⊢ lc O.M v (fun b => z p (qq b)) x✝ = Y p x✝ -/ simp [Yp, lc]
  have Yc (q) : lc O.M v (fun b => (z · (qq b) q)) = (Y · q) := by ext; /-> ⊢ lc O.M v (fun b x => z x (qq b) q) x✝ = Y x✝ q -/ simp [Yp, lc]
  have dl (r) (f : A2) : τ * dot r (lc O.M v f) = ∑ b ∈ range O.M, u b * dot r (f b) := by
    simp [dot, lc, mul_sum]; rw [sum_comm]; /-> ⊢ ∑ y ∈ range O.M, ∑ x ∈ range nB, τ * (r x * (v y * f y x)) = ∑ b ∈ range O.M, ∑ i ∈ range nB, u b * (r i * f b i) -/ exact sum_congr rfl fun b m => by sc; rw [e b m]; /-> b : ℕ;  m : b ∈ range O.M;  x✝ : x✝¹ ∈ range nB  ⊢ τ * (r x✝¹ * (v b * f b x✝¹)) = τ * v b * (r x✝¹ * f b x✝¹) -/ ring
  have d : O.De Y Y ≤ _ := cs1 O.De O.De_p n _
  --> d : (O.De Y) Y ≤ ∑ b ∈ range O.M, (O.De fun x => z x (qq b)) fun x => z x (qq b)
  clear_value Y
  let a := O.aF c (2 * i) (2 - 2 * i) - mu c i • O.qF
  have ae (f) : a f f = O.aF c (2 * i) (2 - 2 * i) f f - mu c i * O.nq f := by simp [a, qF_ap]
  have ap (f) : 0 ≤ a f f := by rw [ae]; /-> ⊢ 0 ≤ ((O.aF c (2 * i) (2 - 2 * i)) f) f - mu c i * O.nq f -/ linarith [(O.aF_abc hc hi f).1]
  have a1 := sum_le_sum fun q (_ : q ∈ range O.M) => cs1 a ap n fun b => (z · (qq b) (qq q))
  --> a1 : ∑ i ∈ range O.M, (a (lc O.M v fun b x => z x (qq b) (qq i))) (lc O.M v fun b x => z x (qq b) (qq i)) ≤ ∑ i ∈ range O.M, ∑ b ∈ range O.M, (a fun x => z x (qq b) (qq i)) fun x => z x (qq b) (qq i)
  have a2 := car a ap n (fun p b => z (qq p) (qq b)) fun _ _ => funext (A _ _)
  --> a2 : 2 * ∑ a_1 ∈ range O.M, (a (lc O.M v fun b => z (qq a_1) (qq b))) (lc O.M v fun b => z (qq a_1) (qq b)) ≤ ∑ a_1 ∈ range O.M, ∑ b ∈ range O.M, (a (z (qq a_1) (qq b))) (z (qq a_1) (qq b))
  have a3 := mul_le_mul_of_nonneg_left (car O.qF (fun f => by rw [qF_ap, nq]; positivity) n (fun p b => z (qq p) (qq b)) fun _ _ => funext (A _ _)) ((O.scal hc).2.2.2.2.2.1 i hi).1
  --> a3 : mu c i * (2 * ∑ a ∈ range O.M, (O.qF (lc O.M v fun b => z (qq a) (qq b))) (lc O.M v fun b => z (qq a) (qq b))) ≤ mu c i * ∑ a ∈ range O.M, ∑ b ∈ range O.M, (O.qF (z (qq a) (qq b))) (z (qq a) (qq b))
  have b1 := sum_le_sum fun q (_ : q ∈ range O.M) => (O.aF_abc hc hi (Y · (qq q))).2.1
  --> b1 : ∑ i_1 ∈ range O.M, (O.beta i fun x => Y x (qq i_1)) / kap c ≤ ∑ i_1 ∈ range O.M, ((((O.aF c (2 * i) (2 - 2 * i)) fun x => Y x (qq i_1)) fun x => Y x (qq i_1)) + mu c i / 2 * O.nq fun x => Y x (qq i_1))
  have b2 := sum_le_sum fun q (_ : q ∈ range O.M) => (O.aF_abc hc hi (Y (qq q))).2.1
  --> b2 : ∑ i_1 ∈ range O.M, O.beta i (Y (qq i_1)) / kap c ≤ ∑ i_1 ∈ range O.M, (((O.aF c (2 * i) (2 - 2 * i)) (Y (qq i_1))) (Y (qq i_1)) + mu c i / 2 * O.nq (Y (qq i_1)))
  rw [sum_comm] at a1
  --> a1 : … ≤ ∑ y ∈ range O.M, ∑ x ∈ range O.M, (a fun x_1 => z x_1 (qq y) (qq x)) fun x_1 => z x_1 (qq y) (qq x)
  have c1 : ∑ q ∈ range O.M, O.nq (Y · (qq q)) = ∑ q ∈ range O.M, O.nq (Y (qq q)) := sum_comm
  have c2 : ∑ b ∈ range O.M, ∑ q ∈ range O.M, O.nq (z · (qq b) (qq q)) = ∑ p ∈ range O.M, ∑ b ∈ range O.M, O.nq (z (qq p) (qq b)) := (sum_congr rfl fun _ _ => sum_comm).trans sum_comm
  simp only [Yr, Yc, ae, qF_ap, sum_sub_distrib, sum_add_distrib, ← mul_sum, ← sum_div] at a1 a2 a3 b1 b2
  --> a1 : ((∑ x ∈ range O.M, ((O.aF c (2 * i) (2 - 2 * i)) fun x_1 => Y x_1 (qq x)) fun x_1 => Y x_1 (qq x)) - mu c i * ∑ i ∈ range O.M, O.nq fun x => Y x (qq i)) ≤ (∑ x ∈ range O.M, ∑ x_1 ∈ range O.M, ((O.aF c (2 * i) (2 - 2 * i)) fun x_2 => z x_2 (qq x) (qq x_1)) fun x_2 => z x_2 (qq x) (qq x_1)) - mu c i * ∑ i ∈ range O.M, ∑ i_1 ∈ range O.M, O.nq fun x => z x (qq i) (qq i_1)
  --> a2 : 2 * (∑ x ∈ range O.M, ((O.aF c (2 * i) (2 - 2 * i)) (Y (qq x))) (Y (qq x)) - mu c i * ∑ i ∈ range O.M, O.nq (Y (qq i))) ≤ ∑ x ∈ range O.M, ∑ x_1 ∈ range O.M, ((O.aF c (2 * i) (2 - 2 * i)) (z (qq x) (qq x_1))) (z (qq x) (qq x_1)) - mu c i * ∑ i ∈ range O.M, ∑ i_1 ∈ range O.M, O.nq (z (qq i) (qq i_1))
  --> a3 : mu c i * (2 * ∑ x ∈ range O.M, O.nq (Y (qq x))) ≤ mu c i * ∑ x ∈ range O.M, ∑ x_1 ∈ range O.M, O.nq (z (qq x) (qq x_1))
  --> b1 : (∑ i_1 ∈ range O.M, O.beta i fun x => Y x (qq i_1)) / kap c ≤ (∑ x ∈ range O.M, ((O.aF c (2 * i) (2 - 2 * i)) fun x_1 => Y x_1 (qq x)) fun x_1 => Y x_1 (qq x)) + mu c i / 2 * ∑ i ∈ range O.M, O.nq fun x => Y x (qq i)
  --> b2 : (∑ i_1 ∈ range O.M, O.beta i (Y (qq i_1))) / kap c ≤ ∑ x ∈ range O.M, ((O.aF c (2 * i) (2 - 2 * i)) (Y (qq x))) (Y (qq x)) + mu c i / 2 * ∑ i ∈ range O.M, O.nq (Y (qq i))
  rw [c1] at a1 b1; rw [c2] at a1
  --> a1 : … - mu c i * ∑ q ∈ range O.M, O.nq (Y (qq q)) ≤ … - mu c i * ∑ p ∈ range O.M, ∑ b ∈ range O.M, O.nq (z (qq p) (qq b))
  --> b1 : … ≤ … + mu c i / 2 * ∑ q ∈ range O.M, O.nq (Y (qq q))
  have p1 := O.pairc hc (g := i) (by omega) Y h fun _ => τ
  --> p1 : 2 * ∑ k ∈ range (nk i), τ * ((dot (row i k 0 i) (Y i) + dot (row i k 0 o) (Y o) + dot (row i k 1 i) fun x => Y x i) + dot (row i k 1 o) fun x => Y x o) ≤ (O.De Y) Y + O.XX i Y / kap c + bq (nk i) (CC c i) (fun x => τ) fun x => τ
  have p2 := O.pairc hc (g := i) (by omega) (fun p q => Y q p) h fun _ => τ
  --> p2 : 2 * ∑ k ∈ range (nk i), τ * ((((dot (row i k 0 i) fun q => Y q i) + dot (row i k 0 o) fun q => Y q o) + dot (row i k 1 i) fun x => Y i x) + dot (row i k 1 o) fun x => Y o x) ≤ ((O.De fun p q => Y q p) fun p q => Y q p) + (O.XX i fun p q => Y q p) / kap c + bq (nk i) (CC c i) (fun x => τ) fun x => τ
  have z1 : Y o = fun _ => 0 := by ext; /-> ⊢ Y o x✝ = 0 -/ simp [Yp, Z1]
  --> z1 : Y o = fun x => 0
  have z2 (p) : Y p o = 0 := by simp [Yp, Z3]
  have k : nk i = 1 ∧ bi i = i ∧ i < 6 := by interval_cases i <;> simp [nk, bi]
  rw [O.De_t Y] at p2; simp only [XX, k, z1, z2, dot0, bq, sum_range_one, if_true, add_div] at p1 p2
  --> p1 : 2 * (τ * ((dot (row i 0 0 i) (Y i) + 0 + dot (row i 0 1 i) fun x => Y x i) + 0)) ≤ (O.De Y) Y + ((∑ x ∈ range O.M, O.beta i fun x_1 => Y x_1 (qq x)) / kap c + (∑ x ∈ range O.M, O.beta i (Y (qq x))) / kap c) + τ * CC c i 0 0 * τ
  --> p2 : 2 * (τ * (((dot (row i 0 0 i) fun q => Y q i) + 0 + dot (row i 0 1 i) fun x => Y i x) + 0)) ≤ (O.De Y) Y + ((∑ x ∈ range O.M, O.beta i fun x_1 => Y (qq x) x_1) / kap c + (∑ x ∈ range O.M, O.beta i fun q => Y q (qq x)) / kap c) + τ * CC c i 0 0 * τ
  simp only [mul_add, sum_add_distrib, ← dl, Yr, Yc, ← s]; /-> ⊢ ((τ * dot (row i 0 0 i) (Y i) + τ * dot (row i 0 1 i) (Y i) + τ * dot (row i 0 0 i) fun x => Y x i) + τ * dot (row i 0 1 i) fun x => Y x i) ≤ ((CC c i 0 0 * τ ^ 2 + …) + …) + … -/ linarith
lemma atom (u t : A1) (hu : ∀ b, z i b i = u b) : cvT c i t u + (2 * kk c i - CC c i 0 0) * O.nq u ≤ 2 * ∑ b ∈ range O.M, u (qq b) * (srcX i (z i (qq b)) + srcX i (z · (qq b) i)) + O.De (z · i) (z · i) + O.De (z · · i) (z · · i) / 2 + ∑ b ∈ range O.M, (O.aF c (1 + i) (2 - i) (z · (qq b) i) (z · (qq b) i) + O.aF c (1 + i) (2 - i) (z i (qq b)) (z i (qq b)) + O.aF c (1 + i) (2 - i) (z · i (qq b)) (z · i (qq b))) + ∑ b ∈ range O.M, O.De (z · (qq b)) (z · (qq b)) + ∑ b ∈ range O.M, ∑ q ∈ range O.M, O.aF c (2 * i) (2 - 2 * i) (z · (qq b) (qq q)) (z · (qq b) (qq q)) + (∑ p ∈ range O.M, ∑ b ∈ range O.M, O.aF c (2 * i) (2 - 2 * i) (z (qq p) (qq b)) (z (qq p) (qq b))) / 2 := by
  have hi : i < 2 := by omega
  have C := O.atom_cc hc h z A Z1 Z3 fun b => u (qq b)
  have Z2 (p q) : z p o q = 0 := by rw [A, Z1, neg_zero]
  have Z0 (q) : z i i q = 0 := by linarith [A i i q]
  have p1 := O.pairc hc (g := 2 + i) (by omega) (fun p q => z i q p) h t
  --> p1 : 2 * ∑ k ∈ range (nk (2 + i)), t k * ((((dot (row (2 + i) k 0 i) fun q => z i q i) + dot (row (2 + i) k 0 o) fun q => z i q o) + dot (row (2 + i) k 1 i) fun x => z i i x) + dot (row (2 + i) k 1 o) fun x => z i o x) ≤ ((O.De fun p q => z i q p) fun p q => z i q p) + (O.XX (2 + i) fun p q => z i q p) / kap c + bq (nk (2 + i)) (CC c (2 + i)) t t
  have p2 := O.pairc hc (g := 4 + i) (by omega) (z · · i) h t
  --> p2 : 2 * ∑ k ∈ range (nk (4 + i)), t k * ((((dot (row (4 + i) k 0 i) fun x2 => z i x2 i) + dot (row (4 + i) k 0 o) fun x2 => z o x2 i) + dot (row (4 + i) k 1 i) fun x => z x i i) + dot (row (4 + i) k 1 o) fun x => z x o i) ≤ ((O.De fun x1 x2 => z x1 x2 i) fun x1 x2 => z x1 x2 i) + (O.XX (4 + i) fun x1 x2 => z x1 x2 i) / kap c + bq (nk (4 + i)) (CC c (4 + i)) t t
  have k : nk (2 + i) = 4 ∧ nk (4 + i) = 4 ∧ bi (2 + i) = 2 + i ∧ bi (4 + i) = 2 + i ∧ 2 + i < 6 ∧ 4 + i < 6 := by interval_cases i <;> simp [nk, bi]
  rw [O.De_t (z i), Bneg O.De (f := z i) (g := (z · i)) (by ext; exact A _ _ _)] at p1
  --> p1 : … ≤ ((O.De fun x => z x i) fun x => z x i) + … + bq (nk (2 + i)) (CC c (2 + i)) t t
  have n1 (r) : dot r (z · i i) = -dot r u := dot_n r fun a => by rw [A, hu]
  have n2 (b q) : O.beta (2 + i) (z b · q) = O.beta (2 + i) (z · b q) := O.beta_n _ fun _ => A _ _ _
  simp only [XX, k, Z0, Z1, Z2, Z3, hu, n1, n2, dot0, if_true, add_div, add_zero, mul_add, mul_neg, sum_add_distrib, sum_neg_distrib] at p1 p2
  --> p1 : (2 * ∑ x ∈ range 4, t x * dot (row (2 + i) x 0 i) fun q => u q) ≤ … + ((∑ x ∈ range O.M, O.beta (2 + i) fun x_1 => z i (qq x) x_1) / kap c + (∑ x ∈ range O.M, O.beta (2 + i) fun x_1 => z x_1 i (qq x)) / kap c) + bq 4 (CC c (2 + i)) t t
  --> p2 : (2 * ∑ x ∈ range 4, t x * dot (row (4 + i) x 0 i) fun x2 => u x2) + -(2 * ∑ x ∈ range 4, t x * dot (row (4 + i) x 1 i) u) ≤ … + ((∑ x ∈ range O.M, O.beta (2 + i) fun x_1 => z x_1 (qq x) i) / kap c + (∑ x ∈ range O.M, O.beta (2 + i) fun x_1 => z x_1 (qq x) i) / kap c) + bq 4 (CC c (4 + i)) t t
  have B (f : A2) := sum_le_sum fun b (_ : b ∈ range O.M) => (O.aF_abc hc hi (f (qq b))).2.2
  --> B : ∀ (f : A2), ∑ i_1 ∈ range O.M, (O.beta (2 + i) (f (qq i_1)) / kap c + kk c i * f (qq i_1) i ^ 2) ≤ ∑ i_1 ∈ range O.M, (((O.aF c (1 + i) (2 - i)) (f (qq i_1))) (f (qq i_1)) + 2 * (f (qq i_1) i * dot (src i) (f (qq i_1))))
  have b1 := B fun b => (z · b i); have b2 := B (z i); have b3 := B fun b => (z · i b)
  --> b1 : ∑ i_1 ∈ range O.M, ((O.beta (2 + i) fun x => z x (qq i_1) i) / kap c + kk c i * z i (qq i_1) i ^ 2) ≤ ∑ i_1 ∈ range O.M, ((((O.aF c (1 + i) (2 - i)) fun x => z x (qq i_1) i) fun x => z x (qq i_1) i) + 2 * (z i (qq i_1) i * dot (src i) fun x => z x (qq i_1) i))
  --> b2 : ∑ i_1 ∈ range O.M, (O.beta (2 + i) (z i (qq i_1)) / kap c + kk c i * z i (qq i_1) i ^ 2) ≤ ∑ i_1 ∈ range O.M, (((O.aF c (1 + i) (2 - i)) (z i (qq i_1))) (z i (qq i_1)) + 2 * (z i (qq i_1) i * dot (src i) (z i (qq i_1))))
  --> b3 : ∑ i_1 ∈ range O.M, ((O.beta (2 + i) fun x => z x i (qq i_1)) / kap c + kk c i * z i i (qq i_1) ^ 2) ≤ ∑ i_1 ∈ range O.M, ((((O.aF c (1 + i) (2 - i)) fun x => z x i (qq i_1)) fun x => z x i (qq i_1)) + 2 * (z i i (qq i_1) * dot (src i) fun x => z x i (qq i_1)))
  simp only [hu, Z0, src_eq, mul_add, ← mul_div_assoc, sum_add_distrib, ← mul_sum, ← sum_div, zero_mul, zero_pow two_ne_zero, sum_const_zero, mul_zero] at b1 b2 b3 C ⊢
  --> b2 : (∑ i_1 ∈ range O.M, O.beta (2 + i) (z i (qq i_1))) / kap c + kk c i * ∑ i ∈ range O.M, u (qq i) ^ 2 ≤ ∑ x ∈ range O.M, ((O.aF c (1 + i) (2 - i)) (z i (qq x))) (z i (qq x)) + ((2 * ∑ i_1 ∈ range O.M, u (qq i_1) * dot (row i 0 0 i) (z i (qq i_1)) + 2 * ∑ i_1 ∈ range O.M, u (qq i_1) * dot (row i 0 1 i) (z i (qq i_1))) / 2 + 2 * ∑ i_1 ∈ range O.M, u (qq i_1) * srcX i (z i (qq i_1)))
  --> b3 : (∑ i_1 ∈ range O.M, O.beta (2 + i) fun x => z x i (qq i_1)) / kap c + 0 ≤ (∑ x ∈ range O.M, ((O.aF c (1 + i) (2 - i)) fun x_1 => z x_1 i (qq x)) fun x_1 => z x_1 i (qq x)) + ((0 + 0) / 2 + 0)
  --> ⊢ (long)
  rw [cvT, nq]; linarith
end
end OS

end FileN4

section FileN5
structure AS where
  f : ℕ → ℕ → ℕ → ℕ → ℕ → ℝ
  s1 : ∀ a b c d e, f a b c d e = -f b a c d e
  s2 : ∀ a b c d e, f a b c d e = -f a c b d e
  s3 : ∀ a b c d e, f a b c d e = -f a b c e d
abbrev BA2 := A2 →ₗ[ℝ] A2 →ₗ[ℝ] ℝ
lemma Bzero {X : Type} [AddCommGroup X] [Module ℝ X] (B : X →ₗ[ℝ] X →ₗ[ℝ] ℝ) {f : X} (h : f = -f) : B f f = 0 := by
  have := congrArg (B f) h; rw [map_neg] at this; /-> this : (B f) f = -(B f) f -/ linarith
def cn (i a b c d : ℕ) : ℕ := (if a = i then 1 else 0) + (if b = i then 1 else 0) + (if c = i then 1 else 0) + (if d = i then 1 else 0)
lemma qq_m (q) : min (qq q) 2 = 2 := by simp
namespace AS
variable (P : AS)
def AU (B : BA) (b c d e : ℕ) : ℝ := B (fun a => P.f a b c d e) (fun a => P.f a b c d e)
lemma AU2 ( B b c d e) : P.AU B b c d e = P.AU B c b d e := Bneg B (by ext; /-> ⊢ P.f x✝ b c d e = (-fun a => P.f a c b d e) x✝ -/ exact P.s2 _ _ _ _ _)
lemma AU2z ( B d e q) : P.AU B q q d e = 0 := Bzero B (by ext; /-> ⊢ P.f x✝ q q d e = (-fun a => P.f a q q d e) x✝ -/ exact P.s2 _ _ _ _ _)
lemma AU2_0 ( B d e ) : P.AU B 1 0 d e = P.AU B 0 1 d e := P.AU2 ..
lemma AU2_1 ( B d e q) : P.AU B (qq q) 0 d e = P.AU B 0 (qq q) d e := P.AU2 ..
lemma AU2_2 ( B d e q) : P.AU B (qq q) 1 d e = P.AU B 1 (qq q) d e := P.AU2 ..
lemma AU3 ( B b c d e) : P.AU B b c d e = P.AU B b c e d := Bneg B (by ext; /-> ⊢ P.f x✝ b c d e = (-fun a => P.f a b c e d) x✝ -/ exact P.s3 _ _ _ _ _)
lemma AU3z ( B b c q) : P.AU B b c q q = 0 := Bzero B (by ext; /-> ⊢ P.f x✝ b c q q = (-fun a => P.f a b c q q) x✝ -/ exact P.s3 _ _ _ _ _)
lemma AU3_0 ( B b c ) : P.AU B b c 1 0 = P.AU B b c 0 1 := P.AU3 ..
lemma AU3_1 ( B b c q) : P.AU B b c (qq q) 0 = P.AU B b c 0 (qq q) := P.AU3 ..
lemma AU3_2 ( B b c q) : P.AU B b c (qq q) 1 = P.AU B b c 1 (qq q) := P.AU3 ..
def AD (B : BA) (a b c e : ℕ) : ℝ := B (fun d => P.f a b c d e) (fun d => P.f a b c d e)
lemma AD1 ( B a b c e) : P.AD B a b c e = P.AD B b a c e := Bneg B (by ext; /-> ⊢ P.f a b c x✝ e = (-fun d => P.f b a c d e) x✝ -/ exact P.s1 _ _ _ _ _)
lemma AD1z ( B c e q) : P.AD B q q c e = 0 := Bzero B (by ext; /-> ⊢ P.f q q c x✝ e = (-fun d => P.f q q c d e) x✝ -/ exact P.s1 _ _ _ _ _)
lemma AD1_0 ( B c e ) : P.AD B 1 0 c e = P.AD B 0 1 c e := P.AD1 ..
lemma AD1_1 ( B c e q) : P.AD B (qq q) 0 c e = P.AD B 0 (qq q) c e := P.AD1 ..
lemma AD1_2 ( B c e q) : P.AD B (qq q) 1 c e = P.AD B 1 (qq q) c e := P.AD1 ..
lemma AD2 ( B a b c e) : P.AD B a b c e = P.AD B a c b e := Bneg B (by ext; /-> ⊢ P.f a b c x✝ e = (-fun d => P.f a c b d e) x✝ -/ exact P.s2 _ _ _ _ _)
lemma AD2z ( B a e q) : P.AD B a q q e = 0 := Bzero B (by ext; /-> ⊢ P.f a q q x✝ e = (-fun d => P.f a q q d e) x✝ -/ exact P.s2 _ _ _ _ _)
lemma AD2_0 ( B a e ) : P.AD B a 1 0 e = P.AD B a 0 1 e := P.AD2 ..
lemma AD2_1 ( B a e q) : P.AD B a (qq q) 0 e = P.AD B a 0 (qq q) e := P.AD2 ..
lemma AD2_2 ( B a e q) : P.AD B a (qq q) 1 e = P.AD B a 1 (qq q) e := P.AD2 ..
def PU (B : BA2) (c d e : ℕ) : ℝ := B (fun a b => P.f a b c d e) (fun a b => P.f a b c d e)
lemma PU3 ( B c d e) : P.PU B c d e = P.PU B c e d := Bneg B (by ext; /-> ⊢ P.f x✝¹ x✝ c d e = (-fun a b => P.f a b c e d) x✝¹ x✝ -/ exact P.s3 _ _ _ _ _)
lemma PU3z ( B c q) : P.PU B c q q = 0 := Bzero B (by ext; /-> ⊢ P.f x✝¹ x✝ c q q = (-fun a b => P.f a b c q q) x✝¹ x✝ -/ exact P.s3 _ _ _ _ _)
lemma PU3_0 ( B c ) : P.PU B c 1 0 = P.PU B c 0 1 := P.PU3 ..
lemma PU3_1 ( B c q) : P.PU B c (qq q) 0 = P.PU B c 0 (qq q) := P.PU3 ..
lemma PU3_2 ( B c q) : P.PU B c (qq q) 1 = P.PU B c 1 (qq q) := P.PU3 ..
def PM (B : BA2) (b c e : ℕ) : ℝ := B (fun a d => P.f a b c d e) (fun a d => P.f a b c d e)
lemma PM2 ( B b c e) : P.PM B b c e = P.PM B c b e := Bneg B (by ext; /-> ⊢ P.f x✝¹ b c x✝ e = (-fun a d => P.f a c b d e) x✝¹ x✝ -/ exact P.s2 _ _ _ _ _)
lemma PM2z ( B e q) : P.PM B q q e = 0 := Bzero B (by ext; /-> ⊢ P.f x✝¹ q q x✝ e = (-fun a d => P.f a q q d e) x✝¹ x✝ -/ exact P.s2 _ _ _ _ _)
lemma PM2_0 ( B e ) : P.PM B 1 0 e = P.PM B 0 1 e := P.PM2 ..
lemma PM2_1 ( B e q) : P.PM B (qq q) 0 e = P.PM B 0 (qq q) e := P.PM2 ..
lemma PM2_2 ( B e q) : P.PM B (qq q) 1 e = P.PM B 1 (qq q) e := P.PM2 ..
def PD (B : BA2) (a b c : ℕ) : ℝ := B (fun d e => P.f a b c d e) (fun d e => P.f a b c d e)
lemma PD1 ( B a b c) : P.PD B a b c = P.PD B b a c := Bneg B (by ext; /-> ⊢ P.f a b c x✝¹ x✝ = (-fun d e => P.f b a c d e) x✝¹ x✝ -/ exact P.s1 _ _ _ _ _)
lemma PD1z ( B c q) : P.PD B q q c = 0 := Bzero B (by ext; /-> ⊢ P.f q q c x✝¹ x✝ = (-fun d e => P.f q q c d e) x✝¹ x✝ -/ exact P.s1 _ _ _ _ _)
lemma PD1_0 ( B c ) : P.PD B 1 0 c = P.PD B 0 1 c := P.PD1 ..
lemma PD1_1 ( B c q) : P.PD B (qq q) 0 c = P.PD B 0 (qq q) c := P.PD1 ..
lemma PD1_2 ( B c q) : P.PD B (qq q) 1 c = P.PD B 1 (qq q) c := P.PD1 ..
lemma PD2 ( B a b c) : P.PD B a b c = P.PD B a c b := Bneg B (by ext; /-> ⊢ P.f a b c x✝¹ x✝ = (-fun d e => P.f a c b d e) x✝¹ x✝ -/ exact P.s2 _ _ _ _ _)
lemma PD2z ( B a q) : P.PD B a q q = 0 := Bzero B (by ext; /-> ⊢ P.f a q q x✝¹ x✝ = (-fun d e => P.f a q q d e) x✝¹ x✝ -/ exact P.s2 _ _ _ _ _)
lemma PD2_0 ( B a ) : P.PD B a 1 0 = P.PD B a 0 1 := P.PD2 ..
lemma PD2_1 ( B a q) : P.PD B a (qq q) 0 = P.PD B a 0 (qq q) := P.PD2 ..
lemma PD2_2 ( B a q) : P.PD B a (qq q) 1 = P.PD B a 1 (qq q) := P.PD2 ..
def NS (a b c d e : ℕ) : ℝ := P.f a b c d e ^ 2
lemma NS1 ( a b c d e) : P.NS a b c d e = P.NS b a c d e := by rw [NS, P.s1, neg_sq]; /-> ⊢ P.f b a c d e ^ 2 = P.NS b a c d e -/ rfl
lemma NS1z ( c d e q) : P.NS q q c d e = 0 := sq_eq_zero_iff.2 (CharZero.eq_neg_self_iff.1 (P.s1 _ _ _ _ _))
lemma NS1_0 ( c d e ) : P.NS 1 0 c d e = P.NS 0 1 c d e := P.NS1 ..
lemma NS1_1 ( c d e q) : P.NS (qq q) 0 c d e = P.NS 0 (qq q) c d e := P.NS1 ..
lemma NS1_2 ( c d e q) : P.NS (qq q) 1 c d e = P.NS 1 (qq q) c d e := P.NS1 ..
lemma NS2 ( a b c d e) : P.NS a b c d e = P.NS a c b d e := by rw [NS, P.s2, neg_sq]; /-> ⊢ P.f a c b d e ^ 2 = P.NS a c b d e -/ rfl
lemma NS2z ( a d e q) : P.NS a q q d e = 0 := sq_eq_zero_iff.2 (CharZero.eq_neg_self_iff.1 (P.s2 _ _ _ _ _))
lemma NS2_0 ( a d e ) : P.NS a 1 0 d e = P.NS a 0 1 d e := P.NS2 ..
lemma NS2_1 ( a d e q) : P.NS a (qq q) 0 d e = P.NS a 0 (qq q) d e := P.NS2 ..
lemma NS2_2 ( a d e q) : P.NS a (qq q) 1 d e = P.NS a 1 (qq q) d e := P.NS2 ..
lemma NS3 ( a b c d e) : P.NS a b c d e = P.NS a b c e d := by rw [NS, P.s3, neg_sq]; /-> ⊢ P.f a b c e d ^ 2 = P.NS a b c e d -/ rfl
lemma NS3z ( a b c q) : P.NS a b c q q = 0 := sq_eq_zero_iff.2 (CharZero.eq_neg_self_iff.1 (P.s3 _ _ _ _ _))
lemma NS3_0 ( a b c ) : P.NS a b c 1 0 = P.NS a b c 0 1 := P.NS3 ..
lemma NS3_1 ( a b c q) : P.NS a b c (qq q) 0 = P.NS a b c 0 (qq q) := P.NS3 ..
lemma NS3_2 ( a b c q) : P.NS a b c (qq q) 1 = P.NS a b c 1 (qq q) := P.NS3 ..
def u : A1 := fun b => P.f 0 1 b 0 1
lemma z1 (a c d e) : P.f a a c d e = 0 := by linarith [P.s1 a a c d e]
lemma z3 (a b c d) : P.f a b c d d = 0 := by linarith [P.s3 a b c d d]
variable (O : OS) {k : ℕ} (hk : k < 4)
def sx (i o b : ℕ) : ℝ := P.u b * (srcX i (P.f i o b · o) + srcX i (P.f · o b i o))
include hk in
lemma at2 {i o} (h : i + o = 1) (t) : cvT k i t P.u + (2 * kk k i - CC k i 0 0) * ∑ b ∈ range O.M,  P.NS 0 1 (qq b) 0 1 ≤ 2 * ∑ b ∈ range O.M,  P.sx i o (qq b) + P.PM O.De o i o + P.PU O.De o i o / 2 + ∑ b ∈ range O.M,  (P.AU (O.aF k (1 + i) (2 - i)) o (qq b) i o + P.AD (O.aF k (1 + i) (2 - i)) i o (qq b) o + P.AU (O.aF k (1 + i) (2 - i)) o i (qq b) o) + ∑ b ∈ range O.M,  P.PM O.De o (qq b) o + ∑ b ∈ range O.M, ∑ q ∈ range O.M,  P.AU (O.aF k (2 * i) (2 - 2 * i)) o (qq b) (qq q) o + (∑ p ∈ range O.M, ∑ b ∈ range O.M,  P.AD (O.aF k (2 * i) (2 - 2 * i)) (qq p) o (qq b) o) / 2 := by
  rw [PU, Bneg O.De (f := fun a b => P.f a b o i o) (g := fun a b => P.f a o b i o) (by ext; /-> ⊢ P.f x✝¹ x✝ o i o = (-fun a b => P.f a o b i o) x✝¹ x✝ -/ exact P.s2 _ _ _ _ _)]
  --> ⊢ … ≤ … + ((O.De fun a b => P.f a o b i o) fun a b => P.f a o b i o) / 2 + … + … + … + …
  refine O.atom hk h (fun p b q => P.f p o b q o) (fun p b q => by linarith [P.s1 p o b q o, P.s1 b o p q o, P.s2 o p b q o]) (fun _ _ => P.z1 ..) (fun _ _ => P.z3 ..) P.u t fun b => ?_
  --> b : ℕ  ⊢ P.f i o b i o = P.u b
  obtain ⟨rfl, rfl⟩ | ⟨rfl, rfl⟩ : i = 0 ∧ o = 1 ∨ i = 1 ∧ o = 0 := by omega
  --> ⊢ P.f 0 1 b 0 1 = P.u b
  rfl; rw [P.s1, P.s3, neg_neg]; /-> ⊢ P.f 0 1 b 0 1 = P.u b -/ rfl
include hk in
lemma ab (b) : 2 * P.sx 0 1 b + 2 * P.sx 1 0 b ≤ (2 * CC k 6 0 0 + CC k 7 0 0) * P.NS 0 1 b 0 1 + P.PM O.De 1 b 0 + P.PM O.De 0 b 1 + 1 / 2 * P.PU O.De b 0 1 + 1 / 2 * P.PD O.De 0 1 b + gAB / kap k * (∑ p ∈ range O.M, ∑ q ∈ range O.M,  P.NS (qq p) 1 b (qq q) 0 + ∑ p ∈ range O.M, ∑ q ∈ range O.M,  P.NS (qq p) 0 b (qq q) 1 + 1 / 2 * ∑ p ∈ range O.M, ∑ q ∈ range O.M,  P.NS (qq p) (qq q) b 0 1 + 1 / 2 * ∑ p ∈ range O.M, ∑ q ∈ range O.M,  P.NS 0 1 b (qq p) (qq q)) := by
  have H (g) (hg : g < 8) (Y) (t : ℝ) := O.pairc hk hg Y (zero_add 1) fun _ => t
  --> H : ∀ g < 8, ∀ (Y : A2) (t : ℝ), 2 * ∑ k ∈ range (nk g), t * ((dot (row g k 0 0) (Y 0) + dot (row g k 0 1) (Y 1) + dot (row g k 1 0) fun x => Y x 0) + dot (row g k 1 1) fun x => Y x 1) ≤ (O.De Y) Y + O.XX g Y / kap k + bq (nk g) (CC k g) (fun x => t) fun x => t
  have h1 := H 6 (by omega) (fun p q => P.f p 1 b q 0) (-P.u b)
  --> h1 : 2 * ∑ k ∈ range (nk 6), -P.u b * ((((dot (row 6 k 0 0) fun q => P.f 0 1 b q 0) + dot (row 6 k 0 1) fun q => P.f 1 1 b q 0) + dot (row 6 k 1 0) fun x => P.f x 1 b 0 0) + dot (row 6 k 1 1) fun x => P.f x 1 b 1 0) ≤ ((O.De fun p q => P.f p 1 b q 0) fun p q => P.f p 1 b q 0) + (O.XX 6 fun p q => P.f p 1 b q 0) / kap k + bq (nk 6) (CC k 6) (fun x => -P.u b) fun x => -P.u b
  have h2 := H 6 (by omega) (fun p q => P.f q 0 b p 1) (-P.u b)
  --> h2 : 2 * ∑ k ∈ range (nk 6), -P.u b * ((((dot (row 6 k 0 0) fun q => P.f q 0 b 0 1) + dot (row 6 k 0 1) fun q => P.f q 0 b 1 1) + dot (row 6 k 1 0) fun x => P.f 0 0 b x 1) + dot (row 6 k 1 1) fun x => P.f 1 0 b x 1) ≤ ((O.De fun p q => P.f q 0 b p 1) fun p q => P.f q 0 b p 1) + (O.XX 6 fun p q => P.f q 0 b p 1) / kap k + bq (nk 6) (CC k 6) (fun x => -P.u b) fun x => -P.u b
  have h3 := H 7 (by omega) (fun p q => P.f p q b 0 1) (P.u b)
  --> h3 : 2 * ∑ k ∈ range (nk 7), P.u b * ((((dot (row 7 k 0 0) fun q => P.f 0 q b 0 1) + dot (row 7 k 0 1) fun q => P.f 1 q b 0 1) + dot (row 7 k 1 0) fun x => P.f x 0 b 0 1) + dot (row 7 k 1 1) fun x => P.f x 1 b 0 1) ≤ ((O.De fun p q => P.f p q b 0 1) fun p q => P.f p q b 0 1) + (O.XX 7 fun p q => P.f p q b 0 1) / kap k + bq (nk 7) (CC k 7) (fun x => P.u b) fun x => P.u b
  have h4 := H 7 (by omega) (fun p q => P.f 0 1 b p q) (P.u b)
  --> h4 : 2 * ∑ k ∈ range (nk 7), P.u b * ((((dot (row 7 k 0 0) fun q => P.f 0 1 b 0 q) + dot (row 7 k 0 1) fun q => P.f 0 1 b 1 q) + dot (row 7 k 1 0) fun x => P.f 0 1 b x 0) + dot (row 7 k 1 1) fun x => P.f 0 1 b x 1) ≤ ((O.De fun p q => P.f 0 1 b p q) fun p q => P.f 0 1 b p q) + (O.XX 7 fun p q => P.f 0 1 b p q) / kap k + bq (nk 7) (CC k 7) (fun x => P.u b) fun x => P.u b
  rw [O.De_t fun p q => P.f p 0 b q 1] at h2
  --> h2 : … ≤ ((O.De fun p q => P.f p 0 b q 1) fun p q => P.f p 0 b q 1) + … + …
  have e1 (d e) := P.s1 1 0 b d e
  --> e1 : ∀ (d e : ℕ), P.f 1 0 b d e = -P.f 0 1 b d e
  have e2 (p q) := P.s3 p q b 1 0
  --> e2 : ∀ (p q : ℕ), P.f p q b 1 0 = -P.f p q b 0 1
  have e3 (r p) : dot r (P.f p · b 0 1) = -dot r (P.f · p b 0 1) := dot_n r fun _ => P.s1 ..
  have e4 (r p) : dot r (P.f 0 1 b p ·) = -dot r (P.f 0 1 b · p) := dot_n r fun _ => P.s3 ..
  have e5 (r) (f : A1) : dot r (fun a => -f a) = -dot r f := dot_n r fun _ => rfl
  have n : nk 6 = 1 ∧ nk 7 = 1 := by simp [nk]
  simp only [e3] at h3; simp only [e4] at h4
  --> h3 : 2 * ∑ x ∈ range (nk 7), P.u b * ((((-dot (row 7 x 0 0) fun x => P.f x 0 b 0 1) + -dot (row 7 x 0 1) fun x => P.f x 1 b 0 1) + dot (row 7 x 1 0) fun x => P.f x 0 b 0 1) + dot (row 7 x 1 1) fun x => P.f x 1 b 0 1) ≤ …
  --> h4 : 2 * ∑ x ∈ range (nk 7), P.u b * ((((-dot (row 7 x 0 0) fun x => P.f 0 1 b x 0) + -dot (row 7 x 0 1) fun x => P.f 0 1 b x 1) + dot (row 7 x 1 0) fun x => P.f 0 1 b x 0) + dot (row 7 x 1 1) fun x => P.f 0 1 b x 1) ≤ …
  simp only [n, bq, sum_range_one, z1, z3, dot0, e1, e2, e5, OS.XX, OS.nq, Nat.reduceLT, if_false, sx, srcX, Nat.reduceSub, NS, PM, PU, PD, u] at h1 h2 h3 h4 ⊢
  --> h1 : 2 * (-P.f 0 1 b 0 1 * ((dot (row 6 0 0 0) fun q => P.f 0 1 b q 0) + 0 + 0 + -dot (row 6 0 1 1) fun a => P.f a 1 b 0 1)) ≤ … + (gAB * ∑ p ∈ range O.M, ∑ x ∈ range O.M, P.f (qq p) 1 b (qq x) 0 ^ 2) / kap k + -P.f 0 1 b 0 1 * CC k 6 0 0 * -P.f 0 1 b 0 1
  --> h2 : 2 * (-P.f 0 1 b 0 1 * ((dot (row 6 0 0 0) fun q => P.f q 0 b 0 1) + 0 + 0 + -dot (row 6 0 1 1) fun a => P.f 0 1 b a 1)) ≤ … + (gAB * ∑ p ∈ range O.M, ∑ x ∈ range O.M, P.f (qq x) 0 b (qq p) 1 ^ 2) / kap k + -P.f 0 1 b 0 1 * CC k 6 0 0 * -P.f 0 1 b 0 1
  --> h3 : 2 * (P.f 0 1 b 0 1 * ((((-dot (row 7 0 0 0) fun x => P.f x 0 b 0 1) + -dot (row 7 0 0 1) fun x => P.f x 1 b 0 1) + dot (row 7 0 1 0) fun x => P.f x 0 b 0 1) + dot (row 7 0 1 1) fun x => P.f x 1 b 0 1)) ≤ … + (gAB * ∑ p ∈ range O.M, ∑ x ∈ range O.M, P.f (qq p) (qq x) b 0 1 ^ 2) / kap k + P.f 0 1 b 0 1 * CC k 7 0 0 * P.f 0 1 b 0 1
  --> h4 : 2 * (P.f 0 1 b 0 1 * ((((-dot (row 7 0 0 0) fun x => P.f 0 1 b x 0) + -dot (row 7 0 0 1) fun x => P.f 0 1 b x 1) + dot (row 7 0 1 0) fun x => P.f 0 1 b x 0) + dot (row 7 0 1 1) fun x => P.f 0 1 b x 1)) ≤ … + (gAB * ∑ p ∈ range O.M, ∑ x ∈ range O.M, P.f 0 1 b (qq p) (qq x) ^ 2) / kap k + P.f 0 1 b 0 1 * CC k 7 0 0 * P.f 0 1 b 0 1
  --> ⊢ (long)
  rw [sum_comm] at h2
  --> h2 : … ≤ … + (gAB * ∑ y ∈ range O.M, ∑ x ∈ range O.M, P.f (qq y) 0 b (qq x) 1 ^ 2) / kap k + …
  --> ⊢ (long)
  linear_combination h1 + h2 + h3 / 2 + h4 / 2
lemma ad_sum (w : ℕ → ℕ → ℕ → ℕ → A1) : ∑ a ∈ range O.N, ∑ b ∈ range O.N, ∑ c ∈ range O.N, ∑ e ∈ range O.N,  P.AD (O.dg (w a b c e)) a b c e = ∑ a ∈ range O.N, ∑ b ∈ range O.N, ∑ c ∈ range O.N, ∑ d ∈ range O.N, ∑ e ∈ range O.N,  w a b c e d * P.NS a b c d e := by
  simp only [AD, OS.dg_ap]; iterate 3 refine sum_congr rfl fun _ _ => ?_
  --> x✝⁵ : ℕ;  x✝⁴ : x✝⁵ ∈ range O.N;  x✝³ : ℕ;  x✝² : x✝³ ∈ range O.N;  x✝¹ : ℕ;  x✝ : x✝¹ ∈ range O.N
  --> ⊢ ∑ e ∈ range O.N, ∑ a ∈ range O.N, w x✝⁵ x✝³ x✝¹ e a * P.f x✝⁵ x✝³ x✝¹ a e ^ 2 = ∑ d ∈ range O.N, ∑ e ∈ range O.N, w x✝⁵ x✝³ x✝¹ e d * P.NS x✝⁵ x✝³ x✝¹ d e
  exact sum_comm
lemma au_sum (w : ℕ → ℕ → ℕ → ℕ → A1) : ∑ b ∈ range O.N, ∑ c ∈ range O.N, ∑ d ∈ range O.N, ∑ e ∈ range O.N,  P.AU (O.dg (w b c d e)) b c d e = ∑ a ∈ range O.N, ∑ b ∈ range O.N, ∑ c ∈ range O.N, ∑ d ∈ range O.N, ∑ e ∈ range O.N,  w b c d e a * P.NS a b c d e := by
  simp only [AU, OS.dg_ap]; iterate 3 refine Eq.trans (sum_congr rfl fun _ _ => ?_) sum_comm
  --> x✝⁵ : ℕ;  x✝⁴ : x✝⁵ ∈ range O.N;  x✝³ : ℕ;  x✝² : x✝³ ∈ range O.N;  x✝¹ : ℕ;  x✝ : x✝¹ ∈ range O.N
  --> ⊢ ∑ e ∈ range O.N, ∑ a ∈ range O.N, w x✝⁵ x✝³ x✝¹ e a * P.f a x✝⁵ x✝³ x✝¹ e ^ 2 = ∑ y ∈ range O.N, ∑ e ∈ range O.N, w x✝⁵ x✝³ x✝¹ e y * P.NS y x✝⁵ x✝³ x✝¹ e
  exact sum_comm
lemma eAU (k) : ∑ b ∈ range O.N, ∑ c ∈ range O.N, ∑ d ∈ range O.N, ∑ e ∈ range O.N,  P.AU (O.aF k (cn 0 b c d e) (cn 1 b c d e)) b c d e + ∑ a ∈ range O.N, ∑ b ∈ range O.N, ∑ c ∈ range O.N, ∑ d ∈ range O.N, ∑ e ∈ range O.N,  eps k (cn 0 b c d e) (cn 1 b c d e) (min a 2) * P.NS a b c d e = ∑ b ∈ range O.N, ∑ c ∈ range O.N, ∑ d ∈ range O.N, ∑ e ∈ range O.N,  (P.AU (O.hA k) b c d e + cn 0 b c d e * P.AU (O.jF 0) b c d e + cn 1 b c d e * P.AU (O.jF 1) b c d e) := by
  rw [← P.au_sum O fun b c d e a => eps k (cn 0 b c d e) (cn 1 b c d e) (min a 2)]; simp only [← sum_add_distrib]; sc; /-> x✝⁶ : x✝⁷ ∈ range O.N;  x✝⁴ : x✝⁵ ∈ range O.N;  x✝² : x✝³ ∈ range O.N;  x✝ : x✝¹ ∈ range O.N  ⊢ P.AU (O.aF k (cn 0 x✝⁷ x✝⁵ x✝³ x✝¹) (cn 1 x✝⁷ x✝⁵ x✝³ x✝¹)) x✝⁷ x✝⁵ x✝³ x✝¹ + P.AU (O.dg fun a => eps k (cn 0 x✝⁷ x✝⁵ x✝³ x✝¹) (cn 1 x✝⁷ x✝⁵ x✝³ x✝¹) (min a 2)) x✝⁷ x✝⁵ x✝³ x✝¹ = P.AU (O.hA k) x✝⁷ x✝⁵ x✝³ x✝¹ + ↑(cn 0 x✝⁷ x✝⁵ x✝³ x✝¹) * P.AU (O.jF 0) x✝⁷ x✝⁵ x✝³ x✝¹ + ↑(cn 1 x✝⁷ x✝⁵ x✝³ x✝¹) * P.AU (O.jF 1) x✝⁷ x✝⁵ x✝³ x✝¹ -/ simp [AU, OS.aF]
lemma eAD (k) : ∑ a ∈ range O.N, ∑ b ∈ range O.N, ∑ c ∈ range O.N, ∑ e ∈ range O.N,  P.AD (O.aF k (cn 0 a b c e) (cn 1 a b c e)) a b c e + ∑ a ∈ range O.N, ∑ b ∈ range O.N, ∑ c ∈ range O.N, ∑ d ∈ range O.N, ∑ e ∈ range O.N,  eps k (cn 0 a b c e) (cn 1 a b c e) (min d 2) * P.NS a b c d e = ∑ a ∈ range O.N, ∑ b ∈ range O.N, ∑ c ∈ range O.N, ∑ e ∈ range O.N,  (P.AD (O.hA k) a b c e + cn 0 a b c e * P.AD (O.jF 0) a b c e + cn 1 a b c e * P.AD (O.jF 1) a b c e) := by
  rw [← P.ad_sum O fun a b c e d => eps k (cn 0 a b c e) (cn 1 a b c e) (min d 2)]; simp only [← sum_add_distrib]; sc; /-> x✝⁶ : x✝⁷ ∈ range O.N;  x✝⁴ : x✝⁵ ∈ range O.N;  x✝² : x✝³ ∈ range O.N;  x✝ : x✝¹ ∈ range O.N  ⊢ P.AD (O.aF k (cn 0 x✝⁷ x✝⁵ x✝³ x✝¹) (cn 1 x✝⁷ x✝⁵ x✝³ x✝¹)) x✝⁷ x✝⁵ x✝³ x✝¹ + P.AD (O.dg fun d => eps k (cn 0 x✝⁷ x✝⁵ x✝³ x✝¹) (cn 1 x✝⁷ x✝⁵ x✝³ x✝¹) (min d 2)) x✝⁷ x✝⁵ x✝³ x✝¹ = P.AD (O.hA k) x✝⁷ x✝⁵ x✝³ x✝¹ + ↑(cn 0 x✝⁷ x✝⁵ x✝³ x✝¹) * P.AD (O.jF 0) x✝⁷ x✝⁵ x✝³ x✝¹ + ↑(cn 1 x✝⁷ x✝⁵ x✝³ x✝¹) * P.AD (O.jF 1) x✝⁷ x✝⁵ x✝³ x✝¹ -/ simp [AD, OS.aF]
lemma ePU : ∑ c ∈ range O.N, ∑ d ∈ range O.N, ∑ e ∈ range O.N,  P.PU O.VA c d e = ∑ c ∈ range O.N, ∑ d ∈ range O.N, ∑ e ∈ range O.N,  (P.PU O.De c d e + 2 * P.AU (O.jF 0) 0 c d e + 2 * P.AU (O.jF 1) 1 c d e) := by
  have e (B : BA) (i c d e) : B (P.f i · c d e) (P.f i · c d e) = P.AU B i c d e := Bneg B (by ext; /-> B : BA;  i c d e x✝ : ℕ  ⊢ P.f i x✝ c d e = (-fun a => P.f a i c d e) x✝ -/ exact P.s1 ..)
  sc; simp only [PU, OS.De_ap, sum_range_succ, sum_range_zero, e, AU, AD]; /-> x✝⁵ : ℕ;  x✝⁴ : x✝⁵ ∈ range O.N;  x✝³ : ℕ;  x✝² : x✝³ ∈ range O.N;  x✝¹ : ℕ;  x✝ : x✝¹ ∈ range O.N  ⊢ (long) -/ ring
lemma ePM : ∑ b ∈ range O.N, ∑ c ∈ range O.N, ∑ e ∈ range O.N,  P.PM O.VA b c e = ∑ b ∈ range O.N, ∑ c ∈ range O.N, ∑ e ∈ range O.N,  (P.PM O.De b c e + P.AU (O.jF 0) b c 0 e + P.AD (O.jF 0) 0 b c e + P.AU (O.jF 1) b c 1 e + P.AD (O.jF 1) 1 b c e) := by
  have e := trivial
  --> e : True
  sc; simp only [PM, OS.De_ap, sum_range_succ, sum_range_zero, e, AU, AD]; ring
lemma ePD : ∑ a ∈ range O.N, ∑ b ∈ range O.N, ∑ c ∈ range O.N,  P.PD O.VA a b c = ∑ a ∈ range O.N, ∑ b ∈ range O.N, ∑ c ∈ range O.N,  (P.PD O.De a b c + 2 * P.AD (O.jF 0) a b c 0 + 2 * P.AD (O.jF 1) a b c 1) := by
  have e (B : BA) (a b c i) : B (P.f a b c i ·) (P.f a b c i ·) = P.AD B a b c i := Bneg B (by ext; /-> B : BA;  a b c i x✝ : ℕ  ⊢ P.f a b c i x✝ = (-fun d => P.f a b c d i) x✝ -/ exact P.s3 ..)
  sc; simp only [PD, OS.De_ap, sum_range_succ, sum_range_zero, e, AU, AD]; ring
include hk in
set_option maxHeartbeats 2000000 in
lemma five : 12 * bq nA (MM k) (fun j => dot (Av j) P.u) (fun j => dot (Av j) P.u) + En k * ∑ a ∈ range O.N, ∑ b ∈ range O.N, ∑ c ∈ range O.N, ∑ d ∈ range O.N, ∑ e ∈ range O.N,  P.NS a b c d e ≤ 3 * ∑ b ∈ range O.N, ∑ c ∈ range O.N, ∑ d ∈ range O.N, ∑ e ∈ range O.N,  P.AU (O.hA k) b c d e + 2 * ∑ a ∈ range O.N, ∑ b ∈ range O.N, ∑ c ∈ range O.N, ∑ e ∈ range O.N,  P.AD (O.hA k) a b c e + 3 * ∑ c ∈ range O.N, ∑ d ∈ range O.N, ∑ e ∈ range O.N,  P.PU O.VA c d e + 6 * ∑ b ∈ range O.N, ∑ c ∈ range O.N, ∑ e ∈ range O.N,  P.PM O.VA b c e + ∑ a ∈ range O.N, ∑ b ∈ range O.N, ∑ c ∈ range O.N,  P.PD O.VA a b c := by
  have h1 := P.eAU O k; have h2 := P.eAD O k
  rw [ePU, ePM, ePD]
  have h3 := P.at2 O hk (zero_add 1) fun j => dot (Av j) P.u
  have h4 := P.at2 O hk (add_zero 1) fun j => dot (Av j) P.u
  have h5 := sum_le_sum fun b (_ : b ∈ range O.M) => P.ab O hk (qq b)
  have h6 := O.aF_d hk P.u (by rw [u, P.s2, z1, neg_zero]) (by rw [u]; linarith [P.s2 0 1 1 0 1]) _ fun _ => rfl
  --> h6 : (bq nA (MM k) (fun x => dot (Av x) P.u) fun x => dot (Av x) P.u) ≤ ((O.aF k 2 2) P.u) P.u + g0 k * O.nq P.u + cvT k 0 (fun x => dot (Av x) P.u) P.u + cvT k 1 (fun x => dot (Av x) P.u) P.u
  --> ⊢ (long)
  rw [show O.aF k 2 2 P.u P.u = P.AU (O.aF k 2 2) 0 1 0 1 from by rw [AU, show P.u = fun a => P.f a 0 1 0 1 from by ext; rw [u, P.s2, P.s1, neg_neg]], show O.nq P.u = ∑ b ∈ range O.M,  P.NS 0 1 (qq b) 0 1 from rfl, g0] at h6
  --> h6 : … ≤ P.AU (O.aF k 2 2) 0 1 0 1 + (gg k 2 2 + 2 * kk k 0 + 2 * kk k 1 - CC k 0 0 0 - CC k 1 0 0 - 2 * CC k 6 0 0 - CC k 7 0 0) * ∑ b ∈ range O.M, P.NS 0 1 (qq b) 0 1 + … + …
  --> ⊢ (long)
  simp only [OS.sp, cn, qq_0, qq_1, qq_m, ↓reduceIte, zero_ne_one, one_ne_zero, Nat.reduceAdd, Nat.reduceSub, Nat.reduceMul, Nat.zero_min, show min 1 2 = 1 from rfl, Nat.cast_ofNat, Nat.cast_one, Nat.cast_zero, mul_zero, zero_mul, add_zero, zero_add, sum_const_zero, sum_add_distrib, ← mul_sum, AU2z, AU2_0, AU2_1, AU2_2, AU3z, AU3_0, AU3_1, AU3_2, AD1z, AD1_0, AD1_1, AD1_2, AD2z, AD2_0, AD2_1, AD2_2, PU3z, PU3_0, PU3_1, PU3_2, PM2z, PM2_0, PM2_1, PM2_2, PD1z, PD1_0, PD1_1, PD1_2, PD2z, PD2_0, PD2_1, PD2_2, NS1z, NS1_0, NS1_1, NS1_2, NS2z, NS2_0, NS2_1, NS2_2, NS3z, NS3_0, NS3_1, NS3_2] at h1 h2 h3 h4 h5 ⊢
  have r1 (i j) : ∑ b ∈ range O.M, ∑ p ∈ range O.M, ∑ q ∈ range O.M,  P.NS i (qq p) (qq b) j (qq q) = ∑ b ∈ range O.M, ∑ p ∈ range O.M, ∑ q ∈ range O.M,  P.NS i (qq b) (qq p) j (qq q) := sum_comm
  have r2 : ∑ b ∈ range O.M, ∑ p ∈ range O.M, ∑ q ∈ range O.M,  P.NS (qq p) (qq q) (qq b) 0 1 = ∑ b ∈ range O.M, ∑ p ∈ range O.M, ∑ q ∈ range O.M,  P.NS (qq b) (qq p) (qq q) 0 1 := by sc; /-> x✝⁴ : x✝⁵ ∈ range O.M;  x✝² : x✝³ ∈ range O.M;  x✝ : x✝¹ ∈ range O.M  ⊢ P.NS (qq x✝³) (qq x✝¹) (qq x✝⁵) 0 1 = P.NS (qq x✝⁵) (qq x✝³) (qq x✝¹) 0 1 -/ rw [NS2, NS1]
  rw [r1, r1, r2] at h5; clear r1 r2
  obtain ⟨kp, -, -, -, g1, -, -, g⟩ := O.scal hk
  --> kp : 0 < kap k;  g1 : 3 * (gAB / kap k) ≤ gg k 1 1
  --> g : ∀ x < 3, ∀ y < 3, 0 ≤ aS k 0 x y ∧ (x + y = 4 ∨ 0 ≤ gg k x y)  ⊢ (long)
  have gp : 0 ≤ gAB / kap k := div_nonneg (le_of_lt (by simpa using (fact% O.hF 4).1)) kp.le
  generalize gAB / kap k = γ at *
  --> γ : ℝ;  g1 : 3 * γ ≤ gg k 1 1;  gp : 0 ≤ γ  ⊢ (long)
  have := (show 0 ≤  P.AU (O.aF k 2 2) 0 1 0 1 from O.aF_p hk (by decide) (by decide) _)
  --> this : 0 ≤ P.AU (O.aF k 2 2) 0 1 0 1  ⊢ (long)
  have := (show 0 ≤ ∑ d ∈ range O.M,  P.AU (O.aF k 2 1) 0 1 0 (qq d) from sum_nonneg fun _ _ => O.aF_p hk (by decide) (by decide) _)
  --> this : 0 ≤ ∑ d ∈ range O.M, P.AU (O.aF k 2 1) 0 1 0 (qq d)  ⊢ (long)
  have := (show 0 ≤ ∑ d ∈ range O.M,  P.AU (O.aF k 1 2) 0 1 1 (qq d) from sum_nonneg fun _ _ => O.aF_p hk (by decide) (by decide) _)
  --> this : 0 ≤ ∑ d ∈ range O.M, P.AU (O.aF k 1 2) 0 1 1 (qq d)  ⊢ (long)
  have := (show 0 ≤ ∑ c ∈ range O.M, ∑ d ∈ range O.M,  P.AU (O.aF k 1 1) 0 1 (qq c) (qq d) from sum_nonneg fun _ _ => sum_nonneg fun _ _ => O.aF_p hk (by decide) (by decide) _)
  --> this : 0 ≤ ∑ c ∈ range O.M, ∑ d ∈ range O.M, P.AU (O.aF k 1 1) 0 1 (qq c) (qq d)  ⊢ (long)
  have := (show 0 ≤ ∑ b ∈ range O.M,  P.AU (O.aF k 2 1) 0 (qq b) 0 1 from sum_nonneg fun _ _ => O.aF_p hk (by decide) (by decide) _)
  --> this : 0 ≤ ∑ b ∈ range O.M, P.AU (O.aF k 2 1) 0 (qq b) 0 1  ⊢ (long)
  have := (show 0 ≤ ∑ b ∈ range O.M, ∑ d ∈ range O.M,  P.AU (O.aF k 2 0) 0 (qq b) 0 (qq d) from sum_nonneg fun _ _ => sum_nonneg fun _ _ => O.aF_p hk (by decide) (by decide) _)
  --> this : 0 ≤ ∑ b ∈ range O.M, ∑ d ∈ range O.M, P.AU (O.aF k 2 0) 0 (qq b) 0 (qq d)  ⊢ (long)
  have := (show 0 ≤ ∑ b ∈ range O.M, ∑ d ∈ range O.M,  P.AU (O.aF k 1 1) 0 (qq b) 1 (qq d) from sum_nonneg fun _ _ => sum_nonneg fun _ _ => O.aF_p hk (by decide) (by decide) _)
  --> this : 0 ≤ ∑ b ∈ range O.M, ∑ d ∈ range O.M, P.AU (O.aF k 1 1) 0 (qq b) 1 (qq d)  ⊢ (long)
  have := (show 0 ≤ ∑ b ∈ range O.M, ∑ c ∈ range O.M, ∑ d ∈ range O.M,  P.AU (O.aF k 1 0) 0 (qq b) (qq c) (qq d) from sum_nonneg fun _ _ => sum_nonneg fun _ _ => sum_nonneg fun _ _ => O.aF_p hk (by decide) (by decide) _)
  --> this : 0 ≤ ∑ b ∈ range O.M, ∑ c ∈ range O.M, ∑ d ∈ range O.M, P.AU (O.aF k 1 0) 0 (qq b) (qq c) (qq d)
  --> ⊢ (long)
  have := (show 0 ≤ ∑ b ∈ range O.M,  P.AU (O.aF k 1 2) 1 (qq b) 0 1 from sum_nonneg fun _ _ => O.aF_p hk (by decide) (by decide) _)
  --> this : 0 ≤ ∑ b ∈ range O.M, P.AU (O.aF k 1 2) 1 (qq b) 0 1  ⊢ (long)
  have := (show 0 ≤ ∑ b ∈ range O.M, ∑ d ∈ range O.M,  P.AU (O.aF k 1 1) 1 (qq b) 0 (qq d) from sum_nonneg fun _ _ => sum_nonneg fun _ _ => O.aF_p hk (by decide) (by decide) _)
  --> this : 0 ≤ ∑ b ∈ range O.M, ∑ d ∈ range O.M, P.AU (O.aF k 1 1) 1 (qq b) 0 (qq d)  ⊢ (long)
  have := (show 0 ≤ ∑ b ∈ range O.M, ∑ d ∈ range O.M,  P.AU (O.aF k 0 2) 1 (qq b) 1 (qq d) from sum_nonneg fun _ _ => sum_nonneg fun _ _ => O.aF_p hk (by decide) (by decide) _)
  --> this : 0 ≤ ∑ b ∈ range O.M, ∑ d ∈ range O.M, P.AU (O.aF k 0 2) 1 (qq b) 1 (qq d)  ⊢ (long)
  have := (show 0 ≤ ∑ b ∈ range O.M, ∑ c ∈ range O.M, ∑ d ∈ range O.M,  P.AU (O.aF k 0 1) 1 (qq b) (qq c) (qq d) from sum_nonneg fun _ _ => sum_nonneg fun _ _ => sum_nonneg fun _ _ => O.aF_p hk (by decide) (by decide) _)
  --> this : 0 ≤ ∑ b ∈ range O.M, ∑ c ∈ range O.M, ∑ d ∈ range O.M, P.AU (O.aF k 0 1) 1 (qq b) (qq c) (qq d)
  --> ⊢ (long)
  have := (show 0 ≤ ∑ a ∈ range O.M, ∑ b ∈ range O.M,  P.AU (O.aF k 1 1) (qq a) (qq b) 0 1 from sum_nonneg fun _ _ => sum_nonneg fun _ _ => O.aF_p hk (by decide) (by decide) _)
  --> this : 0 ≤ ∑ a ∈ range O.M, ∑ b ∈ range O.M, P.AU (O.aF k 1 1) (qq a) (qq b) 0 1  ⊢ (long)
  have := (show 0 ≤ ∑ a ∈ range O.M, ∑ b ∈ range O.M, ∑ d ∈ range O.M,  P.AU (O.aF k 1 0) (qq a) (qq b) 0 (qq d) from sum_nonneg fun _ _ => sum_nonneg fun _ _ => sum_nonneg fun _ _ => O.aF_p hk (by decide) (by decide) _)
  --> this : 0 ≤ ∑ a ∈ range O.M, ∑ b ∈ range O.M, ∑ d ∈ range O.M, P.AU (O.aF k 1 0) (qq a) (qq b) 0 (qq d)
  --> ⊢ (long)
  have := (show 0 ≤ ∑ a ∈ range O.M, ∑ b ∈ range O.M, ∑ d ∈ range O.M,  P.AU (O.aF k 0 1) (qq a) (qq b) 1 (qq d) from sum_nonneg fun _ _ => sum_nonneg fun _ _ => sum_nonneg fun _ _ => O.aF_p hk (by decide) (by decide) _)
  --> this : 0 ≤ ∑ a ∈ range O.M, ∑ b ∈ range O.M, ∑ d ∈ range O.M, P.AU (O.aF k 0 1) (qq a) (qq b) 1 (qq d)
  --> ⊢ (long)
  have := (show 0 ≤ ∑ a ∈ range O.M, ∑ b ∈ range O.M, ∑ c ∈ range O.M, ∑ d ∈ range O.M,  P.AU (O.aF k 0 0) (qq a) (qq b) (qq c) (qq d) from sum_nonneg fun _ _ => sum_nonneg fun _ _ => sum_nonneg fun _ _ => sum_nonneg fun _ _ => O.aF_p hk (by decide) (by decide) _)
  --> this : 0 ≤ ∑ a ∈ range O.M, ∑ b ∈ range O.M, ∑ c ∈ range O.M, ∑ d ∈ range O.M, P.AU (O.aF k 0 0) (qq a) (qq b) (qq c) (qq d)
  --> ⊢ (long)
  have := (show 0 ≤ ∑ c ∈ range O.M,  P.AD (O.aF k 2 1) 0 1 (qq c) 0 from sum_nonneg fun _ _ => O.aF_p hk (by decide) (by decide) _)
  --> this : 0 ≤ ∑ c ∈ range O.M, P.AD (O.aF k 2 1) 0 1 (qq c) 0  ⊢ (long)
  have := (show 0 ≤ ∑ c ∈ range O.M,  P.AD (O.aF k 1 2) 0 1 (qq c) 1 from sum_nonneg fun _ _ => O.aF_p hk (by decide) (by decide) _)
  --> this : 0 ≤ ∑ c ∈ range O.M, P.AD (O.aF k 1 2) 0 1 (qq c) 1  ⊢ (long)
  have := (show 0 ≤ ∑ c ∈ range O.M, ∑ d ∈ range O.M,  P.AD (O.aF k 1 1) 0 1 (qq c) (qq d) from sum_nonneg fun _ _ => sum_nonneg fun _ _ => O.aF_p hk (by decide) (by decide) _)
  --> this : 0 ≤ ∑ c ∈ range O.M, ∑ d ∈ range O.M, P.AD (O.aF k 1 1) 0 1 (qq c) (qq d)  ⊢ (long)
  have := (show 0 ≤ ∑ b ∈ range O.M, ∑ c ∈ range O.M,  P.AD (O.aF k 2 0) 0 (qq b) (qq c) 0 from sum_nonneg fun _ _ => sum_nonneg fun _ _ => O.aF_p hk (by decide) (by decide) _)
  --> this : 0 ≤ ∑ b ∈ range O.M, ∑ c ∈ range O.M, P.AD (O.aF k 2 0) 0 (qq b) (qq c) 0  ⊢ (long)
  have := (show 0 ≤ ∑ b ∈ range O.M, ∑ c ∈ range O.M,  P.AD (O.aF k 1 1) 0 (qq b) (qq c) 1 from sum_nonneg fun _ _ => sum_nonneg fun _ _ => O.aF_p hk (by decide) (by decide) _)
  --> this : 0 ≤ ∑ b ∈ range O.M, ∑ c ∈ range O.M, P.AD (O.aF k 1 1) 0 (qq b) (qq c) 1  ⊢ (long)
  have := (show 0 ≤ ∑ b ∈ range O.M, ∑ c ∈ range O.M, ∑ d ∈ range O.M,  P.AD (O.aF k 1 0) 0 (qq b) (qq c) (qq d) from sum_nonneg fun _ _ => sum_nonneg fun _ _ => sum_nonneg fun _ _ => O.aF_p hk (by decide) (by decide) _)
  --> this : 0 ≤ ∑ b ∈ range O.M, ∑ c ∈ range O.M, ∑ d ∈ range O.M, P.AD (O.aF k 1 0) 0 (qq b) (qq c) (qq d)
  --> ⊢ (long)
  have := (show 0 ≤ ∑ b ∈ range O.M, ∑ c ∈ range O.M,  P.AD (O.aF k 1 1) 1 (qq b) (qq c) 0 from sum_nonneg fun _ _ => sum_nonneg fun _ _ => O.aF_p hk (by decide) (by decide) _)
  --> this : 0 ≤ ∑ b ∈ range O.M, ∑ c ∈ range O.M, P.AD (O.aF k 1 1) 1 (qq b) (qq c) 0  ⊢ (long)
  have := (show 0 ≤ ∑ b ∈ range O.M, ∑ c ∈ range O.M,  P.AD (O.aF k 0 2) 1 (qq b) (qq c) 1 from sum_nonneg fun _ _ => sum_nonneg fun _ _ => O.aF_p hk (by decide) (by decide) _)
  --> this : 0 ≤ ∑ b ∈ range O.M, ∑ c ∈ range O.M, P.AD (O.aF k 0 2) 1 (qq b) (qq c) 1  ⊢ (long)
  have := (show 0 ≤ ∑ b ∈ range O.M, ∑ c ∈ range O.M, ∑ d ∈ range O.M,  P.AD (O.aF k 0 1) 1 (qq b) (qq c) (qq d) from sum_nonneg fun _ _ => sum_nonneg fun _ _ => sum_nonneg fun _ _ => O.aF_p hk (by decide) (by decide) _)
  --> this : 0 ≤ ∑ b ∈ range O.M, ∑ c ∈ range O.M, ∑ d ∈ range O.M, P.AD (O.aF k 0 1) 1 (qq b) (qq c) (qq d)
  --> ⊢ (long)
  have := (show 0 ≤ ∑ a ∈ range O.M, ∑ b ∈ range O.M, ∑ c ∈ range O.M,  P.AD (O.aF k 1 0) (qq a) (qq b) (qq c) 0 from sum_nonneg fun _ _ => sum_nonneg fun _ _ => sum_nonneg fun _ _ => O.aF_p hk (by decide) (by decide) _)
  --> this : 0 ≤ ∑ a ∈ range O.M, ∑ b ∈ range O.M, ∑ c ∈ range O.M, P.AD (O.aF k 1 0) (qq a) (qq b) (qq c) 0
  --> ⊢ (long)
  have := (show 0 ≤ ∑ a ∈ range O.M, ∑ b ∈ range O.M, ∑ c ∈ range O.M,  P.AD (O.aF k 0 1) (qq a) (qq b) (qq c) 1 from sum_nonneg fun _ _ => sum_nonneg fun _ _ => sum_nonneg fun _ _ => O.aF_p hk (by decide) (by decide) _)
  --> this : 0 ≤ ∑ a ∈ range O.M, ∑ b ∈ range O.M, ∑ c ∈ range O.M, P.AD (O.aF k 0 1) (qq a) (qq b) (qq c) 1
  --> ⊢ (long)
  have := (show 0 ≤ ∑ a ∈ range O.M, ∑ b ∈ range O.M, ∑ c ∈ range O.M, ∑ d ∈ range O.M,  P.AD (O.aF k 0 0) (qq a) (qq b) (qq c) (qq d) from sum_nonneg fun _ _ => sum_nonneg fun _ _ => sum_nonneg fun _ _ => sum_nonneg fun _ _ => O.aF_p hk (by decide) (by decide) _)
  --> this : 0 ≤ ∑ a ∈ range O.M, ∑ b ∈ range O.M, ∑ c ∈ range O.M, ∑ d ∈ range O.M, P.AD (O.aF k 0 0) (qq a) (qq b) (qq c) (qq d)
  --> ⊢ (long)
  have := (show 0 ≤  P.PU O.De 0 0 1 from O.De_p _)
  --> this : 0 ≤ P.PU O.De 0 0 1  ⊢ (long)
  have := (show 0 ≤ ∑ c ∈ range O.M,  P.PU O.De 0 0 (qq c) from sum_nonneg fun _ _ => O.De_p _)
  --> this : 0 ≤ ∑ c ∈ range O.M, P.PU O.De 0 0 (qq c)  ⊢ (long)
  have := (show 0 ≤ ∑ c ∈ range O.M,  P.PU O.De 0 1 (qq c) from sum_nonneg fun _ _ => O.De_p _)
  --> this : 0 ≤ ∑ c ∈ range O.M, P.PU O.De 0 1 (qq c)  ⊢ (long)
  have := (show 0 ≤ ∑ b ∈ range O.M, ∑ c ∈ range O.M,  P.PU O.De 0 (qq b) (qq c) from sum_nonneg fun _ _ => sum_nonneg fun _ _ => O.De_p _)
  --> this : 0 ≤ ∑ b ∈ range O.M, ∑ c ∈ range O.M, P.PU O.De 0 (qq b) (qq c)  ⊢ (long)
  have := (show 0 ≤  P.PU O.De 1 0 1 from O.De_p _)
  --> this : 0 ≤ P.PU O.De 1 0 1  ⊢ (long)
  have := (show 0 ≤ ∑ c ∈ range O.M,  P.PU O.De 1 0 (qq c) from sum_nonneg fun _ _ => O.De_p _)
  --> this : 0 ≤ ∑ c ∈ range O.M, P.PU O.De 1 0 (qq c)  ⊢ (long)
  have := (show 0 ≤ ∑ c ∈ range O.M,  P.PU O.De 1 1 (qq c) from sum_nonneg fun _ _ => O.De_p _)
  --> this : 0 ≤ ∑ c ∈ range O.M, P.PU O.De 1 1 (qq c)  ⊢ (long)
  have := (show 0 ≤ ∑ b ∈ range O.M, ∑ c ∈ range O.M,  P.PU O.De 1 (qq b) (qq c) from sum_nonneg fun _ _ => sum_nonneg fun _ _ => O.De_p _)
  --> this : 0 ≤ ∑ b ∈ range O.M, ∑ c ∈ range O.M, P.PU O.De 1 (qq b) (qq c)  ⊢ (long)
  have := (show 0 ≤ ∑ a ∈ range O.M,  P.PU O.De (qq a) 0 1 from sum_nonneg fun _ _ => O.De_p _)
  --> this : 0 ≤ ∑ a ∈ range O.M, P.PU O.De (qq a) 0 1  ⊢ (long)
  have := (show 0 ≤ ∑ a ∈ range O.M, ∑ c ∈ range O.M,  P.PU O.De (qq a) 0 (qq c) from sum_nonneg fun _ _ => sum_nonneg fun _ _ => O.De_p _)
  --> this : 0 ≤ ∑ a ∈ range O.M, ∑ c ∈ range O.M, P.PU O.De (qq a) 0 (qq c)  ⊢ (long)
  have := (show 0 ≤ ∑ a ∈ range O.M, ∑ c ∈ range O.M,  P.PU O.De (qq a) 1 (qq c) from sum_nonneg fun _ _ => sum_nonneg fun _ _ => O.De_p _)
  --> this : 0 ≤ ∑ a ∈ range O.M, ∑ c ∈ range O.M, P.PU O.De (qq a) 1 (qq c)  ⊢ (long)
  have := (show 0 ≤ ∑ a ∈ range O.M, ∑ b ∈ range O.M, ∑ c ∈ range O.M,  P.PU O.De (qq a) (qq b) (qq c) from sum_nonneg fun _ _ => sum_nonneg fun _ _ => sum_nonneg fun _ _ => O.De_p _)
  --> this : 0 ≤ ∑ a ∈ range O.M, ∑ b ∈ range O.M, ∑ c ∈ range O.M, P.PU O.De (qq a) (qq b) (qq c)
  --> ⊢ (long)
  have := (show 0 ≤  P.PM O.De 0 1 0 from O.De_p _)
  --> this : 0 ≤ P.PM O.De 0 1 0  ⊢ (long)
  have := (show 0 ≤  P.PM O.De 0 1 1 from O.De_p _)
  --> this : 0 ≤ P.PM O.De 0 1 1  ⊢ (long)
  have := (show 0 ≤ ∑ c ∈ range O.M,  P.PM O.De 0 1 (qq c) from sum_nonneg fun _ _ => O.De_p _)
  --> this : 0 ≤ ∑ c ∈ range O.M, P.PM O.De 0 1 (qq c)  ⊢ (long)
  have := (show 0 ≤ ∑ b ∈ range O.M,  P.PM O.De 0 (qq b) 0 from sum_nonneg fun _ _ => O.De_p _)
  --> this : 0 ≤ ∑ b ∈ range O.M, P.PM O.De 0 (qq b) 0  ⊢ (long)
  have := (show 0 ≤ ∑ b ∈ range O.M,  P.PM O.De 0 (qq b) 1 from sum_nonneg fun _ _ => O.De_p _)
  --> this : 0 ≤ ∑ b ∈ range O.M, P.PM O.De 0 (qq b) 1  ⊢ (long)
  have := (show 0 ≤ ∑ b ∈ range O.M, ∑ c ∈ range O.M,  P.PM O.De 0 (qq b) (qq c) from sum_nonneg fun _ _ => sum_nonneg fun _ _ => O.De_p _)
  --> this : 0 ≤ ∑ b ∈ range O.M, ∑ c ∈ range O.M, P.PM O.De 0 (qq b) (qq c)  ⊢ (long)
  have := (show 0 ≤ ∑ b ∈ range O.M,  P.PM O.De 1 (qq b) 0 from sum_nonneg fun _ _ => O.De_p _)
  --> this : 0 ≤ ∑ b ∈ range O.M, P.PM O.De 1 (qq b) 0  ⊢ (long)
  have := (show 0 ≤ ∑ b ∈ range O.M,  P.PM O.De 1 (qq b) 1 from sum_nonneg fun _ _ => O.De_p _)
  --> this : 0 ≤ ∑ b ∈ range O.M, P.PM O.De 1 (qq b) 1  ⊢ (long)
  have := (show 0 ≤ ∑ b ∈ range O.M, ∑ c ∈ range O.M,  P.PM O.De 1 (qq b) (qq c) from sum_nonneg fun _ _ => sum_nonneg fun _ _ => O.De_p _)
  --> this : 0 ≤ ∑ b ∈ range O.M, ∑ c ∈ range O.M, P.PM O.De 1 (qq b) (qq c)  ⊢ (long)
  have := (show 0 ≤ ∑ a ∈ range O.M, ∑ b ∈ range O.M,  P.PM O.De (qq a) (qq b) 0 from sum_nonneg fun _ _ => sum_nonneg fun _ _ => O.De_p _)
  --> this : 0 ≤ ∑ a ∈ range O.M, ∑ b ∈ range O.M, P.PM O.De (qq a) (qq b) 0  ⊢ (long)
  have := (show 0 ≤ ∑ a ∈ range O.M, ∑ b ∈ range O.M,  P.PM O.De (qq a) (qq b) 1 from sum_nonneg fun _ _ => sum_nonneg fun _ _ => O.De_p _)
  --> this : 0 ≤ ∑ a ∈ range O.M, ∑ b ∈ range O.M, P.PM O.De (qq a) (qq b) 1  ⊢ (long)
  have := (show 0 ≤ ∑ a ∈ range O.M, ∑ b ∈ range O.M, ∑ c ∈ range O.M,  P.PM O.De (qq a) (qq b) (qq c) from sum_nonneg fun _ _ => sum_nonneg fun _ _ => sum_nonneg fun _ _ => O.De_p _)
  --> this : 0 ≤ ∑ a ∈ range O.M, ∑ b ∈ range O.M, ∑ c ∈ range O.M, P.PM O.De (qq a) (qq b) (qq c)
  --> ⊢ (long)
  have := (show 0 ≤ ∑ c ∈ range O.M,  P.PD O.De 0 1 (qq c) from sum_nonneg fun _ _ => O.De_p _)
  --> this : 0 ≤ ∑ c ∈ range O.M, P.PD O.De 0 1 (qq c)  ⊢ (long)
  have := (show 0 ≤ ∑ b ∈ range O.M, ∑ c ∈ range O.M,  P.PD O.De 0 (qq b) (qq c) from sum_nonneg fun _ _ => sum_nonneg fun _ _ => O.De_p _)
  --> this : 0 ≤ ∑ b ∈ range O.M, ∑ c ∈ range O.M, P.PD O.De 0 (qq b) (qq c)  ⊢ (long)
  have := (show 0 ≤ ∑ b ∈ range O.M, ∑ c ∈ range O.M,  P.PD O.De 1 (qq b) (qq c) from sum_nonneg fun _ _ => sum_nonneg fun _ _ => O.De_p _)
  --> this : 0 ≤ ∑ b ∈ range O.M, ∑ c ∈ range O.M, P.PD O.De 1 (qq b) (qq c)  ⊢ (long)
  have := (show 0 ≤ ∑ a ∈ range O.M, ∑ b ∈ range O.M, ∑ c ∈ range O.M,  P.PD O.De (qq a) (qq b) (qq c) from sum_nonneg fun _ _ => sum_nonneg fun _ _ => sum_nonneg fun _ _ => O.De_p _)
  --> this : 0 ≤ ∑ a ∈ range O.M, ∑ b ∈ range O.M, ∑ c ∈ range O.M, P.PD O.De (qq a) (qq b) (qq c)
  --> ⊢ (long)
  have n0 := mul_nonneg ((g 2 (by decide) 1 (by decide)).2.resolve_left (by decide)) (show 0 ≤ ∑ c ∈ range O.M, ∑ e ∈ range O.M,  P.NS  0 1 (qq c) 0 (qq e) from sum_nonneg fun _ _ => sum_nonneg fun _ _ => sq_nonneg _)
  --> n0 : 0 ≤ gg k 2 1 * ∑ c ∈ range O.M, ∑ e ∈ range O.M, P.NS 0 1 (qq c) 0 (qq e)  ⊢ (long)
  have n1 := mul_nonneg ((g 1 (by decide) 2 (by decide)).2.resolve_left (by decide)) (show 0 ≤ ∑ c ∈ range O.M, ∑ e ∈ range O.M,  P.NS  0 1 (qq c) 1 (qq e) from sum_nonneg fun _ _ => sum_nonneg fun _ _ => sq_nonneg _)
  --> n1 : 0 ≤ gg k 1 2 * ∑ c ∈ range O.M, ∑ e ∈ range O.M, P.NS 0 1 (qq c) 1 (qq e)  ⊢ (long)
  have n2 := mul_nonneg (sub_nonneg.2 g1) (show 0 ≤ ∑ c ∈ range O.M, ∑ d ∈ range O.M, ∑ e ∈ range O.M,  P.NS  0 1 (qq c) (qq d) (qq e) from sum_nonneg fun _ _ => sum_nonneg fun _ _ => sum_nonneg fun _ _ => sq_nonneg _)
  --> n2 : 0 ≤ (gg k 1 1 - 3 * γ) * ∑ c ∈ range O.M, ∑ d ∈ range O.M, ∑ e ∈ range O.M, P.NS 0 1 (qq c) (qq d) (qq e)
  --> ⊢ (long)
  have n3 := mul_nonneg gp (show 0 ≤ ∑ c ∈ range O.M, ∑ d ∈ range O.M, ∑ e ∈ range O.M,  P.NS  0 1 (qq c) (qq d) (qq e) from sum_nonneg fun _ _ => sum_nonneg fun _ _ => sum_nonneg fun _ _ => sq_nonneg _)
  --> n3 : 0 ≤ γ * ∑ c ∈ range O.M, ∑ d ∈ range O.M, ∑ e ∈ range O.M, P.NS 0 1 (qq c) (qq d) (qq e)
  --> ⊢ (long)
  have n4 := mul_nonneg ((g 2 (by decide) 1 (by decide)).2.resolve_left (by decide)) (show 0 ≤ ∑ b ∈ range O.M, ∑ c ∈ range O.M,  P.NS  0 (qq b) (qq c) 0 1 from sum_nonneg fun _ _ => sum_nonneg fun _ _ => sq_nonneg _)
  --> n4 : 0 ≤ gg k 2 1 * ∑ b ∈ range O.M, ∑ c ∈ range O.M, P.NS 0 (qq b) (qq c) 0 1  ⊢ (long)
  have n5 := mul_nonneg ((g 2 (by decide) 0 (by decide)).2.resolve_left (by decide)) (show 0 ≤ ∑ b ∈ range O.M, ∑ c ∈ range O.M, ∑ e ∈ range O.M,  P.NS  0 (qq b) (qq c) 0 (qq e) from sum_nonneg fun _ _ => sum_nonneg fun _ _ => sum_nonneg fun _ _ => sq_nonneg _)
  --> n5 : 0 ≤ gg k 2 0 * ∑ b ∈ range O.M, ∑ c ∈ range O.M, ∑ e ∈ range O.M, P.NS 0 (qq b) (qq c) 0 (qq e)
  --> ⊢ (long)
  have n6 := mul_nonneg (sub_nonneg.2 g1) (show 0 ≤ ∑ b ∈ range O.M, ∑ c ∈ range O.M, ∑ e ∈ range O.M,  P.NS  0 (qq b) (qq c) 1 (qq e) from sum_nonneg fun _ _ => sum_nonneg fun _ _ => sum_nonneg fun _ _ => sq_nonneg _)
  --> n6 : 0 ≤ (gg k 1 1 - 3 * γ) * ∑ b ∈ range O.M, ∑ c ∈ range O.M, ∑ e ∈ range O.M, P.NS 0 (qq b) (qq c) 1 (qq e)
  --> ⊢ (long)
  have n7 := mul_nonneg gp (show 0 ≤ ∑ b ∈ range O.M, ∑ c ∈ range O.M, ∑ e ∈ range O.M,  P.NS  0 (qq b) (qq c) 1 (qq e) from sum_nonneg fun _ _ => sum_nonneg fun _ _ => sum_nonneg fun _ _ => sq_nonneg _)
  --> n7 : 0 ≤ γ * ∑ b ∈ range O.M, ∑ c ∈ range O.M, ∑ e ∈ range O.M, P.NS 0 (qq b) (qq c) 1 (qq e)
  --> ⊢ (long)
  have n8 := mul_nonneg ((g 1 (by decide) 0 (by decide)).2.resolve_left (by decide)) (show 0 ≤ ∑ b ∈ range O.M, ∑ c ∈ range O.M, ∑ d ∈ range O.M, ∑ e ∈ range O.M,  P.NS  0 (qq b) (qq c) (qq d) (qq e) from sum_nonneg fun _ _ => sum_nonneg fun _ _ => sum_nonneg fun _ _ => sum_nonneg fun _ _ => sq_nonneg _)
  --> n8 : 0 ≤ gg k 1 0 * ∑ b ∈ range O.M, ∑ c ∈ range O.M, ∑ d ∈ range O.M, ∑ e ∈ range O.M, P.NS 0 (qq b) (qq c) (qq d) (qq e)
  --> ⊢ (long)
  have n9 := mul_nonneg ((g 1 (by decide) 2 (by decide)).2.resolve_left (by decide)) (show 0 ≤ ∑ b ∈ range O.M, ∑ c ∈ range O.M,  P.NS  1 (qq b) (qq c) 0 1 from sum_nonneg fun _ _ => sum_nonneg fun _ _ => sq_nonneg _)
  --> n9 : 0 ≤ gg k 1 2 * ∑ b ∈ range O.M, ∑ c ∈ range O.M, P.NS 1 (qq b) (qq c) 0 1  ⊢ (long)
  have n10 := mul_nonneg (sub_nonneg.2 g1) (show 0 ≤ ∑ b ∈ range O.M, ∑ c ∈ range O.M, ∑ e ∈ range O.M,  P.NS  1 (qq b) (qq c) 0 (qq e) from sum_nonneg fun _ _ => sum_nonneg fun _ _ => sum_nonneg fun _ _ => sq_nonneg _)
  --> n10 : 0 ≤ (gg k 1 1 - 3 * γ) * ∑ b ∈ range O.M, ∑ c ∈ range O.M, ∑ e ∈ range O.M, P.NS 1 (qq b) (qq c) 0 (qq e)
  --> ⊢ (long)
  have n11 := mul_nonneg gp (show 0 ≤ ∑ b ∈ range O.M, ∑ c ∈ range O.M, ∑ e ∈ range O.M,  P.NS  1 (qq b) (qq c) 0 (qq e) from sum_nonneg fun _ _ => sum_nonneg fun _ _ => sum_nonneg fun _ _ => sq_nonneg _)
  --> n11 : 0 ≤ γ * ∑ b ∈ range O.M, ∑ c ∈ range O.M, ∑ e ∈ range O.M, P.NS 1 (qq b) (qq c) 0 (qq e)
  --> ⊢ (long)
  have n12 := mul_nonneg ((g 0 (by decide) 2 (by decide)).2.resolve_left (by decide)) (show 0 ≤ ∑ b ∈ range O.M, ∑ c ∈ range O.M, ∑ e ∈ range O.M,  P.NS  1 (qq b) (qq c) 1 (qq e) from sum_nonneg fun _ _ => sum_nonneg fun _ _ => sum_nonneg fun _ _ => sq_nonneg _)
  --> n12 : 0 ≤ gg k 0 2 * ∑ b ∈ range O.M, ∑ c ∈ range O.M, ∑ e ∈ range O.M, P.NS 1 (qq b) (qq c) 1 (qq e)
  --> ⊢ (long)
  have n13 := mul_nonneg ((g 0 (by decide) 1 (by decide)).2.resolve_left (by decide)) (show 0 ≤ ∑ b ∈ range O.M, ∑ c ∈ range O.M, ∑ d ∈ range O.M, ∑ e ∈ range O.M,  P.NS  1 (qq b) (qq c) (qq d) (qq e) from sum_nonneg fun _ _ => sum_nonneg fun _ _ => sum_nonneg fun _ _ => sum_nonneg fun _ _ => sq_nonneg _)
  --> n13 : 0 ≤ gg k 0 1 * ∑ b ∈ range O.M, ∑ c ∈ range O.M, ∑ d ∈ range O.M, ∑ e ∈ range O.M, P.NS 1 (qq b) (qq c) (qq d) (qq e)
  --> ⊢ (long)
  have n14 := mul_nonneg (sub_nonneg.2 g1) (show 0 ≤ ∑ a ∈ range O.M, ∑ b ∈ range O.M, ∑ c ∈ range O.M,  P.NS  (qq a) (qq b) (qq c) 0 1 from sum_nonneg fun _ _ => sum_nonneg fun _ _ => sum_nonneg fun _ _ => sq_nonneg _)
  --> n14 : 0 ≤ (gg k 1 1 - 3 * γ) * ∑ a ∈ range O.M, ∑ b ∈ range O.M, ∑ c ∈ range O.M, P.NS (qq a) (qq b) (qq c) 0 1
  --> ⊢ (long)
  have n15 := mul_nonneg gp (show 0 ≤ ∑ a ∈ range O.M, ∑ b ∈ range O.M, ∑ c ∈ range O.M,  P.NS  (qq a) (qq b) (qq c) 0 1 from sum_nonneg fun _ _ => sum_nonneg fun _ _ => sum_nonneg fun _ _ => sq_nonneg _)
  --> n15 : 0 ≤ γ * ∑ a ∈ range O.M, ∑ b ∈ range O.M, ∑ c ∈ range O.M, P.NS (qq a) (qq b) (qq c) 0 1
  --> ⊢ (long)
  have n16 := mul_nonneg ((g 1 (by decide) 0 (by decide)).2.resolve_left (by decide)) (show 0 ≤ ∑ a ∈ range O.M, ∑ b ∈ range O.M, ∑ c ∈ range O.M, ∑ e ∈ range O.M,  P.NS  (qq a) (qq b) (qq c) 0 (qq e) from sum_nonneg fun _ _ => sum_nonneg fun _ _ => sum_nonneg fun _ _ => sum_nonneg fun _ _ => sq_nonneg _)
  --> n16 : 0 ≤ gg k 1 0 * ∑ a ∈ range O.M, ∑ b ∈ range O.M, ∑ c ∈ range O.M, ∑ e ∈ range O.M, P.NS (qq a) (qq b) (qq c) 0 (qq e)
  --> ⊢ (long)
  have n17 := mul_nonneg ((g 0 (by decide) 1 (by decide)).2.resolve_left (by decide)) (show 0 ≤ ∑ a ∈ range O.M, ∑ b ∈ range O.M, ∑ c ∈ range O.M, ∑ e ∈ range O.M,  P.NS  (qq a) (qq b) (qq c) 1 (qq e) from sum_nonneg fun _ _ => sum_nonneg fun _ _ => sum_nonneg fun _ _ => sum_nonneg fun _ _ => sq_nonneg _)
  --> n17 : 0 ≤ gg k 0 1 * ∑ a ∈ range O.M, ∑ b ∈ range O.M, ∑ c ∈ range O.M, ∑ e ∈ range O.M, P.NS (qq a) (qq b) (qq c) 1 (qq e)
  --> ⊢ (long)
  have n18 := mul_nonneg ((g 0 (by decide) 0 (by decide)).2.resolve_left (by decide)) (show 0 ≤ ∑ a ∈ range O.M, ∑ b ∈ range O.M, ∑ c ∈ range O.M, ∑ d ∈ range O.M, ∑ e ∈ range O.M,  P.NS  (qq a) (qq b) (qq c) (qq d) (qq e) from sum_nonneg fun _ _ => sum_nonneg fun _ _ => sum_nonneg fun _ _ => sum_nonneg fun _ _ => sum_nonneg fun _ _ => sq_nonneg _)
  --> n18 : 0 ≤ gg k 0 0 * ∑ a ∈ range O.M, ∑ b ∈ range O.M, ∑ c ∈ range O.M, ∑ d ∈ range O.M, ∑ e ∈ range O.M, P.NS (qq a) (qq b) (qq c) (qq d) (qq e)
  --> ⊢ (long)
  simp only [gg, Nat.reduceSub, Nat.cast_ofNat, Nat.cast_one, Nat.cast_zero] at h6 n0 n1 n2 n3 n4 n5 n6 n7 n8 n9 n10 n11 n12 n13 n14 n15 n16 n17 n18
  --> h6 : … ≤ P.AU (O.aF k 2 2) 0 1 0 1 + (2 * eps k 1 2 0 + 2 * eps k 2 1 1 + (5 - 2 - 2) * eps k 2 2 2 - En k + 2 * kk k 0 + 2 * kk k 1 - CC k 0 0 0 - CC k 1 0 0 - 2 * CC k 6 0 0 - CC k 7 0 0) * … + … + …
  --> n0 : 0 ≤ (2 * eps k 1 1 0 + 1 * eps k 2 0 1 + (5 - 2 - 1) * eps k 2 1 2 - En k) * …
  --> n1 : 0 ≤ (1 * eps k 0 2 0 + 2 * eps k 1 1 1 + (5 - 1 - 2) * eps k 1 2 2 - En k) * …
  --> n2 : 0 ≤ (1 * eps k 0 1 0 + 1 * eps k 1 0 1 + (5 - 1 - 1) * eps k 1 1 2 - En k - 3 * γ) * …
  --> n4 : 0 ≤ (2 * eps k 1 1 0 + 1 * eps k 2 0 1 + (5 - 2 - 1) * eps k 2 1 2 - En k) * …
  --> n5 : 0 ≤ (2 * eps k 1 0 0 + 0 * eps k 2 0 1 + (5 - 2 - 0) * eps k 2 0 2 - En k) * …
  --> n6 : 0 ≤ (1 * eps k 0 1 0 + 1 * eps k 1 0 1 + (5 - 1 - 1) * eps k 1 1 2 - En k - 3 * γ) * …
  --> n8 : 0 ≤ (1 * eps k 0 0 0 + 0 * eps k 1 0 1 + (5 - 1 - 0) * eps k 1 0 2 - En k) * …
  --> n9 : 0 ≤ (1 * eps k 0 2 0 + 2 * eps k 1 1 1 + (5 - 1 - 2) * eps k 1 2 2 - En k) * …
  --> n10 : 0 ≤ (1 * eps k 0 1 0 + 1 * eps k 1 0 1 + (5 - 1 - 1) * eps k 1 1 2 - En k - 3 * γ) * …
  --> n12 : 0 ≤ (0 * eps k 0 2 0 + 2 * eps k 0 1 1 + (5 - 0 - 2) * eps k 0 2 2 - En k) * …
  --> n13 : 0 ≤ (0 * eps k 0 1 0 + 1 * eps k 0 0 1 + (5 - 0 - 1) * eps k 0 1 2 - En k) * …
  --> n14 : 0 ≤ (1 * eps k 0 1 0 + 1 * eps k 1 0 1 + (5 - 1 - 1) * eps k 1 1 2 - En k - 3 * γ) * …
  --> n16 : 0 ≤ (1 * eps k 0 0 0 + 0 * eps k 1 0 1 + (5 - 1 - 0) * eps k 1 0 2 - En k) * …
  --> n17 : 0 ≤ (0 * eps k 0 1 0 + 1 * eps k 0 0 1 + (5 - 0 - 1) * eps k 0 1 2 - En k) * …
  --> n18 : 0 ≤ (0 * eps k 0 0 0 + 0 * eps k 0 0 1 + (5 - 0 - 0) * eps k 0 0 2 - En k) * …  ⊢ (long)
  linarith
end AS

end FileN5

section FileT5
abbrev E5 := Fin 5 → Space
instance haarN (n : ℕ) : (volume : Measure (Fin n → Space)).IsAddHaarMeasure := Measure.pi.isAddHaarMeasure _
abbrev X5 := Ni E5
abbrev BF5 := X5 →ₗ[ℝ] X5 →ₗ[ℝ] ℝ
abbrev Pr := Equiv.Perm (Fin 5)
lemma Dec.pi {f : Fin 5 → Space → ℝ} (h : ∀ i, Dec (f i)) : Dec fun x : E5 => ∏ i, f i (x i) := by
  refine ⟨continuous_finset_prod _ fun i _ => (h i).1.comp (continuous_apply i), fun n => ?_⟩
  --> n : ℕ  ⊢ ∃ C, ∀ (x : E5), (1 + ‖x‖) ^ n * |(fun x => ∏ i, f i (x i)) x| ≤ C
  choose C c using fun i => (h i).2 n
  --> C : Fin 5 → ℝ;  c : ∀ (i : Fin 5) (x : Space), (1 + ‖x‖) ^ n * |f i x| ≤ C i
  refine ⟨∏ i, C i, fun x => le_trans ?_ (prod_le_prod (fun i _ => by positivity) fun i _ => c i (x i))⟩
  --> x : E5  ⊢ (1 + ‖x‖) ^ n * |(fun x => ∏ i, f i (x i)) x| ≤ ∏ i, (1 + ‖x i‖) ^ n * |f i (x i)|
  rw [prod_mul_distrib, prod_pow, abs_prod]; gcongr
  --> ⊢ 1 + ‖x‖ ≤ ∏ x_1, (1 + ‖x x_1‖)
  have k (i) : 1 + ‖x i‖ ≤ ∏ i, (1 + ‖x i‖) := by
    rw [← mul_prod_erase _ _ (mem_univ i)]; /-> ⊢ 1 + ‖x i‖ ≤ (1 + ‖x i‖) * ∏ x_1 ∈ univ.erase i, (1 + ‖x x_1‖) -/ exact le_mul_of_one_le_right (by positivity) (one_le_prod fun _ _ => by simp)
  have : ‖x‖ ≤ ∏ i, (1 + ‖x i‖) - 1 := (pi_norm_le_iff_of_nonempty _).2 fun i => by linarith [k i]
  linarith
lemma D_pi (f : Fin 5 → X1) (v x : E5) : D v (fun x : E5 => ∏ i, (f i).1 (x i)) x = ∑ i, ∏ j, (if j = i then D (v j) (f j).1 else (f j).1) (x j) := by
  have := HasFDerivAt.finset_prod (u := univ) (g := fun i (x : E5) => (f i).1 (x i)) (x := x) fun i _ => ((sm (f i)).d (x i)).hasFDerivAt.comp x (hasFDerivAt_apply (𝕜 := ℝ) i x)
  --> this : HasFDerivAt (fun x => ∏ i, ↑(f i) (x i)) (∑ i, (∏ j ∈ univ.erase i, ↑(f j) (x j)) • fderiv ℝ (↑(f i)) (x i) ∘SL ContinuousLinearMap.proj i) x
  rw [D, this.fderiv, ContinuousLinearMap.sum_apply]; refine sum_congr rfl fun i _ => ?_
  --> i : Fin 5;  x✝ : i ∈ univ
  --> ⊢ ((∏ j ∈ univ.erase i, ↑(f j) (x j)) • fderiv ℝ (↑(f i)) (x i) ∘SL ContinuousLinearMap.proj i) v = …
  rw [← prod_erase_mul _ _ (mem_univ i), if_pos rfl]
  --> ⊢ … = (∏ x_1 ∈ univ.erase i, (if x_1 = i then D (v x_1) ↑(f x_1) else ↑(f x_1)) (x x_1)) * D (v i) (↑(f i)) (x i)
  show (∏ j ∈ univ.erase i, (f j).1 (x j)) * D (v i) (f i).1 (x i) = _
  --> ⊢ (∏ j ∈ univ.erase i, ↑(f j) (x j)) * D (v i) (↑(f i)) (x i) = …
  congr 1; refine prod_congr rfl fun j h => ?_; /-> j : Fin 5;  h : j ∈ univ.erase i  ⊢ ↑(f j) (x j) = (if j = i then D (v j) ↑(f j) else ↑(f j)) (x j) -/ rw [if_neg (ne_of_mem_erase h)]
def t5 (f : Fin 5 → X1) : X5 := ⟨fun x => ∏ i, (f i).1 (x i), contDiff_prod fun i _ => (sm (f i)).comp (contDiff_apply ℝ Space i), Dec.pi fun i => dec (f i), fun v =>
  (Dec.sum univ fun i => Dec.pi (f := fun j => if j = i then D (v j) (f j).1 else (f j).1) fun j => by split_ifs; exacts [decD _ _, dec _]).of_eq (D_pi f v)⟩
lemma t5_ap (f x) : (t5 f).1 x = ∏ i, (f i).1 (x i) := rfl
def pL (σ : Pr) : E5 →L[ℝ] E5 := .pi fun i => .proj (σ.symm i)
lemma pL_ap (σ x i) : pL σ x i = x (σ.symm i) := rfl
lemma pL_n (σ x) : ‖x‖ ≤ ‖pL σ x‖ := (pi_norm_le_iff_of_nonempty _).2 fun i => by simpa [pL_ap] using norm_le_pi_norm (pL σ x) (σ i)
lemma Dec.pe {f : E5 → ℝ} (h : Dec f) (σ) : Dec fun x => f (pL σ x) :=
  ⟨h.1.comp (pL σ).continuous, fun n => (h.2 n).imp fun C c x => le_trans (by gcongr; exact pL_n σ x) (c (pL σ x))⟩
lemma D_pL (σ) (f : X5) (v x) : D v (fun x => f.1 (pL σ x)) x = D (pL σ v) f.1 (pL σ x) :=
  congrArg (· v) (((sm f).d _).hasFDerivAt.comp x (pL σ).hasFDerivAt).fderiv
def pe (σ : Pr) : X5 →ₗ[ℝ] X5 := ⟨⟨fun f => ⟨fun x => f.1 (pL σ x), (sm f).comp (pL σ).contDiff, (dec f).pe σ, fun v => ((decD f _).pe σ).of_eq (D_pL σ f v)⟩, fun _ _ => rfl⟩, fun _ _ => rfl⟩
lemma pe_ap (σ f x) : (pe σ f).1 x = f.1 (pL σ x) := rfl
lemma D_pe (σ f v x) : D v (pe σ f).1 x = D (pL σ v) f.1 (pL σ x) := D_pL σ f v x
lemma pe_t (σ f) : pe σ (t5 f) = t5 fun i => f (σ i) := by
  ext x; rw [pe_ap, t5_ap, t5_ap, ← Equiv.prod_comp σ]; /-> x : E5  ⊢ ∏ i, ↑(f (σ i)) ((pL σ) x (σ i)) = ∏ i, ↑(f (σ i)) (x i) -/ simp [pL_ap]
lemma pe_mul (σ τ f) : pe (τ * σ) f = pe σ (pe τ f) := rfl
lemma pL_e (σ) : ⇑(pL σ) = MeasurableEquiv.piCongrLeft (fun _ => Space) σ := by
  funext x i; /-> x : E5;  i : Fin 5  ⊢ (pL σ) x i = (MeasurableEquiv.piCongrLeft (fun x => Space) σ) x i -/ simp [pL_ap, MeasurableEquiv.piCongrLeft, Equiv.piCongrLeft_apply]
lemma int_pL (σ) (f : E5 → ℝ) : ∫ x, f (pL σ x) = ∫ x, f x := by
  rw [pL_e]; /-> ⊢ ∫ (x : E5), f ((MeasurableEquiv.piCongrLeft (fun x => Space) σ) x) = ∫ (x : E5), f x -/ exact (volume_measurePreserving_piCongrLeft (fun _ => Space) σ).integral_comp' f
lemma Wt.pe {w : E5 → ℝ} (h : Wt w) (σ) : Wt fun x => w (pL σ x) := fun f d => by
  --> ⊢ Integrable (fun x => (fun x => w ((pL σ) x)) x * f x) volume
  have := (volume_measurePreserving_piCongrLeft (fun _ => Space) σ).integrable_comp_of_integrable (h _ (d.pe σ.symm))
  --> this : Integrable ((fun x => w x * f ((pL (Equiv.symm σ)) x)) ∘ ⇑(MeasurableEquiv.piCongrLeft (fun x => Space) σ)) volume
  rw [← pL_e] at this
  --> this : Integrable ((fun x => w x * f ((pL (Equiv.symm σ)) x)) ∘ ⇑(pL σ)) volume
  exact this.ofe fun x => by simp only [Function.comp]; congr 2; funext i; /-> x : Fin 5 → Space;  i : Fin 5  ⊢ x i = (pL (Equiv.symm σ)) ((pL σ) x) i -/ simp [pL_ap]
lemma WF_pe {w u : E5 → ℝ} (h : Wt w) (k : Wt u) (σ) (e : ∀ x, w x = u (pL σ x)) (f g) : WF h (pe σ f) (pe σ g) = WF k f g := by
  rw [WF_ap, WF_ap]; /-> ⊢ ∫ (x : E5), w x * (↑((pe σ) f) x * ↑((pe σ) g) x) = ∫ (x : E5), u x * (↑f x * ↑g x) -/ exact (icg fun x => by rw [e]; rfl).trans (int_pL σ _)
lemma SF_pe (σ f g) : SF (pe σ f) (pe σ g) = SF f g := WF_pe (Tmp.const 1).wt (Tmp.const 1).wt σ (fun _ => rfl) f g
lemma DF_pe (σ : Pr) (i) (v : Space) (f g) : DF (Pi.single i v : E5) (pe σ f) (pe σ g) = DF (Pi.single (σ i) v : E5) f g := by
  have : pL σ (Pi.single i v) = Pi.single (σ i) v := by funext j; /-> j : Fin 5  ⊢ (pL σ) (Pi.single i v) j = Pi.single (σ i) v j -/ simp [pL_ap, Pi.single_apply, Equiv.symm_apply_eq]
  rw [DF_ap, DF_ap]; /-> ⊢ ∫ (x : Fin 5 → Space), D (Pi.single i v) (↑((pe σ) f)) x * D (Pi.single i v) (↑((pe σ) g)) x = ∫ (x : Fin 5 → Space), D (Pi.single (σ i) v) (↑f) x * D (Pi.single (σ i) v) (↑g) x -/ exact (icg fun x => by rw [D_pe, D_pe, this]).trans (int_pL σ _)
lemma wt50 (c : (Fin 4 → Space) → Space) (mc : Measurable c) : Wt fun x : E5 => ‖x 0 - c fun i => x i.succ‖⁻¹ := fun f h => by
  --> ⊢ Integrable (fun x => (fun x => ‖x 0 - c fun i => x i.succ‖⁻¹) x * f x) volume
  obtain ⟨K, i, p, l⟩ := cou_split
  --> K : Space → ℝ;  i : Integrable K volume;  p : ∀ (x : Space), 0 ≤ K x
  --> l : ∀ (x : Space), ‖x‖⁻¹ ≤ 1 + K x
  obtain ⟨C, b⟩ := h.2 13
  --> C : ℝ;  b : ∀ (x : E5), (1 + ‖x‖) ^ 13 * |f x| ≤ C
  have m1 := (MeasurePreserving.id (volume : Measure (Fin 4 → Space))).skew_product (μc := volume) (μd := volume) (g := fun y (x : Space) => x - c y) (by fun_prop) (.of_forall fun y => map_sub_right_eq_self _ _)
  --> m1 : MeasurePreserving (fun p => (id p.1, p.2 - c p.1)) (volume.prod volume) (volume.prod volume)
  have m2 := (m1.comp Measure.measurePreserving_swap).comp (volume_preserving_piFinSuccAbove (fun _ : Fin 5 => Space) 0)
  --> m2 : MeasurePreserving (((fun p => (id p.1, p.2 - c p.1)) ∘ Prod.swap) ∘ ⇑(MeasurableEquiv.piFinSuccAbove (fun x => Space) 0)) volume (volume.prod volume)
  have : Integrable fun x : E5 => ((1 + ‖fun i : Fin 4 => x i.succ‖) ^ 13)⁻¹ * C * K (x 0 - c fun i => x i.succ) :=
    m2.integrable_comp_of_integrable (((int_rho (E := Fin 4 → Space) (n := 13) (by simp [Module.finrank_pi_fintype])).mul_const C).mul_prod i)
  have m := h.1.measurable
  --> m : Measurable f
  refine (h.abs.int.add this).mono' (Measurable.aestronglyMeasurable (by fun_prop)) (.of_forall fun x => ?_)
  --> x : E5
  --> ⊢ ‖…‖ ≤ ((fun x => |f x|) + fun x => ((1 + ‖fun i => x i.succ‖) ^ 13)⁻¹ * C * K (x 0 - c fun i => x i.succ)) x
  have b : |f x| ≤ ((1 + ‖fun i : Fin 4 => x i.succ‖) ^ 13)⁻¹ * C := by
    rw [le_inv_mul_iff₀ (by positivity)]; refine le_trans ?_ (b x); gcongr; /-> ⊢ ‖fun i => x i.succ‖ ≤ ‖x‖ -/ exact (pi_norm_le_iff_of_nonempty _).2 fun i => norm_le_pi_norm x _
  simp only [norm_mul, norm_inv, norm_norm, Real.norm_eq_abs, abs_norm, Pi.add_apply]
  --> ⊢ ‖x 0 - c fun i => x i.succ‖⁻¹ * |f x| ≤ |f x| + …
  generalize (x 0 - c fun i => x i.succ) = z
  --> z : Space  ⊢ ‖z‖⁻¹ * |f x| ≤ |f x| + ((1 + ‖fun i => x i.succ‖) ^ 13)⁻¹ * C * K z
  linarith [mul_le_mul_of_nonneg_left b (p z), mul_le_mul_of_nonneg_right (l z) (abs_nonneg (f x))]
lemma wt5U (i) (c : Space) : Wt fun x : E5 => ‖x i - c‖⁻¹ := by
  simpa [pL_ap] using (wt50 (fun _ => c) measurable_const).pe (Equiv.swap 0 i)
lemma wt5V (i j) : Wt fun x : E5 => ‖x i - x j‖⁻¹ := by
  have k (j) : Wt fun x : E5 => ‖x 0 - x j‖⁻¹ := by
    refine Fin.cases ?_ (fun j => wt50 (· j) (measurable_pi_apply j)) j
    --> ⊢ Wt fun x => ‖x 0 - x 0‖⁻¹
    simpa using (Tmp.const (E := E5) 0).wt
  simpa [pL_ap] using (k (Equiv.swap 0 i j)).pe (Equiv.swap 0 i)
lemma ga_le (x) : ga 1.2 (nuc 2) x ≤ 1 := Real.exp_le_one_iff.2 (by nlinarith [sq_nonneg ‖x - v3 (nuc 2)‖])
lemma wt5P (i) : Wt fun x : E5 => ga 1.2 (nuc 2) (x i) :=
  (Tmp.bdd (by fun_prop) 1 fun x => (abs_of_pos (Real.exp_pos _)).trans_le (ga_le _)).wt
def k5 (i : Fin 5) : BF5 := (1 / 2 : ℝ) • ∑ k, DF (Pi.single i (ee k) : E5)
def u5 (v : ℕ) (i : Fin 5) : BF5 := WF (wt5U i (v3 (nuc v)))
def p5 (i : Fin 5) : BF5 := WF (wt5P i)
def V5 (i j : Fin 5) : BF5 := WF (wt5V i j)
def h5 (l : ℝ) (i : Fin 5) : BF5 := k5 i + (-4:ℝ) • u5 0 i + (-4:ℝ) • u5 1 i + (-1:ℝ) • u5 2 i + l • p5 i
def H5 (l : ℝ) : BF5 := ∑ i, h5 l i + (1 / 2 : ℝ) • ∑ i, ∑ j, V5 i j
def P5 : BF5 := ∑ i, p5 i
macro "lap" : tactic => `(tactic| simp only [LinearMap.add_apply, LinearMap.sub_apply, LinearMap.smul_apply, LinearMap.sum_apply, smul_eq_mul])
lemma p5_pe (σ : Pr) (i f g) : p5 i (pe σ f) (pe σ g) = p5 (σ i) f g := WF_pe _ _ σ (by simp [pL_ap]) f g
lemma u5_pe (σ : Pr) (v i f g) : u5 v i (pe σ f) (pe σ g) = u5 v (σ i) f g := WF_pe _ _ σ (by simp [pL_ap]) f g
lemma V5_pe (σ : Pr) (i j f g) : V5 i j (pe σ f) (pe σ g) = V5 (σ i) (σ j) f g := WF_pe _ _ σ (by simp [pL_ap]) f g
lemma h5_pe (σ : Pr) (l i f g) : h5 l i (pe σ f) (pe σ g) = h5 l (σ i) f g := by unfold h5 k5; lap; /-> ⊢ 1 / 2 * ∑ d, ((DF (Pi.single i (ee d))) ((pe σ) f)) ((pe σ) g) + -4 * ((u5 0 i) ((pe σ) f)) ((pe σ) g) + -4 * ((u5 1 i) ((pe σ) f)) ((pe σ) g) + -1 * ((u5 2 i) ((pe σ) f)) ((pe σ) g) + l * ((p5 i) ((pe σ) f)) ((pe σ) g) = 1 / 2 * ∑ d, ((DF (Pi.single (σ i) (ee d))) f) g + -4 * ((u5 0 (σ i)) f) g + -4 * ((u5 1 (σ i)) f) g + -1 * ((u5 2 (σ i)) f) g + l * ((p5 (σ i)) f) g -/ simp only [p5_pe, u5_pe, DF_pe]
lemma P5_pe (σ f g) : P5 (pe σ f) (pe σ g) = P5 f g := by unfold P5; lap; /-> ⊢ ∑ d, ((p5 d) ((pe σ) f)) ((pe σ) g) = ∑ d, ((p5 d) f) g -/ exact Fintype.sum_equiv σ _ _ fun i => p5_pe ..
lemma H5_pe (l σ f g) : H5 l (pe σ f) (pe σ g) = H5 l f g := by
  unfold H5; lap
  --> ⊢ ∑ d, ((h5 l d) ((pe σ) f)) ((pe σ) g) + 1 / 2 * ∑ x, ∑ d, ((V5 x d) ((pe σ) f)) ((pe σ) g) = ∑ d, ((h5 l d) f) g + 1 / 2 * ∑ x, ∑ d, ((V5 x d) f) g
  exact congrArg₂ (· + 1 / 2 * ·) (Fintype.sum_equiv σ _ _ fun i => h5_pe ..) (Fintype.sum_equiv σ _ _ fun i => Fintype.sum_equiv σ _ _ fun j => V5_pe ..)
lemma V5_c (i j f g) : V5 i j f g = V5 j i f g := by simp only [V5, WF_ap, norm_sub_rev]
lemma H5_ap (l f g) : H5 l f g = ∑ i, (h5 l i f g + (V5 i (i + 1) f g + V5 i (i + 2) f g)) := by
  have z (i) : V5 i i f g = 0 := by simp [V5, WF_ap]
  have c (i j) := V5_c i j f g
  --> c : ∀ (i j : Fin 5), ((V5 i j) f) g = ((V5 j i) f) g
  unfold H5; lap; simp only [Fin.sum_univ_five, z, Fin.reduceAdd]
  linarith [c 0 1, c 0 2, c 0 3, c 0 4, c 1 2, c 1 3, c 1 4, c 2 3, c 2 4, c 3 4]
lemma H5_l (l f g) : H5 l f g = H5 0 f g + l * P5 f g := by unfold H5 P5 h5; lap; simp only [Fin.sum_univ_five]; ring
lemma P5_s (f g) : P5 f g = P5 g f := by unfold P5 p5; lap; /-> ⊢ ∑ d, ((WF ⋯) f) g = ∑ d, ((WF ⋯) g) f -/ simp only [WF_s _ f]
lemma H5_s (l f g) : H5 l f g = H5 l g f := by unfold H5 h5 k5 u5 p5 V5; lap; /-> ⊢ ∑ x, (1 / 2 * ∑ d, ((DF (Pi.single x (ee d))) f) g + -4 * ((WF ⋯) f) g + -4 * ((WF ⋯) f) g + -1 * ((WF ⋯) f) g + l * ((WF ⋯) f) g) + 1 / 2 * ∑ x, ∑ d, ((WF ⋯) f) g = ∑ x, (1 / 2 * ∑ d, ((DF (Pi.single x (ee d))) g) f + -4 * ((WF ⋯) g) f + -4 * ((WF ⋯) g) f + -1 * ((WF ⋯) g) f + l * ((WF ⋯) g) f) + 1 / 2 * ∑ x, ∑ d, ((WF ⋯) g) f -/ simp only [WF_s _ f, DF_s _ f]
lemma S_t5 (f g) : SF (t5 f) (t5 g) = ∏ i, SF (f i) (g i) := by
  simp only [SF_ap, t5_ap, ← prod_mul_distrib]; /-> ⊢ ∫ (x : E5), ∏ x_1, ↑(f x_1) (x x_1) * ↑(g x_1) (x x_1) = ∏ x, ∫ (x_1 : Space), ↑(f x) x_1 * ↑(g x) x_1 -/ exact integral_fintype_prod_volume_eq_prod fun i x => (f i).1 x * (g i).1 x
lemma int_t (w : Space → ℝ) (f g : Fin 5 → X1) (F : E5 → ℝ) (e : ∀ x, F x = w (x 0) * ∏ i : Fin 4, (f i.succ).1 (x i.succ) * (g i.succ).1 (x i.succ)) : ∫ x, F x = (∫ x, w x) * ∏ i : Fin 4, SF (f i.succ) (g i.succ) := by
  have := integral_fintype_prod_volume_eq_prod (Fin.cons w fun (i : Fin 4) x => (f i.succ).1 x * (g i.succ).1 x : Fin 5 → Space → ℝ)
  --> this : ∫ (x : Fin (4 + 1) → Space), ∏ i, Fin.cons w (fun i x => ↑(f i.succ) x * ↑(g i.succ) x) i (x i) = ∏ i, ∫ (x : Space), Fin.cons w (fun i x => ↑(f i.succ) x * ↑(g i.succ) x) i x
  simpa only [Fin.prod_univ_succ (n := 4), Fin.cons_zero, Fin.cons_succ, e, SF_ap] using this
lemma WF_t {w : Space → ℝ} (h : Wt w) (k : Wt fun x : E5 => w (x 0)) (f g) : WF k (t5 f) (t5 g) = WF h (f 0) (g 0) * ∏ i : Fin 4, SF (f i.succ) (g i.succ) := by
  rw [WF_ap, WF_ap]; /-> ⊢ ∫ (x : E5), w (x 0) * (↑(t5 f) x * ↑(t5 g) x) = (∫ (x : Space), w x * (↑(f 0) x * ↑(g 0) x)) * ∏ i, (SF (f i.succ)) (g i.succ) -/ exact int_t _ f g _ fun x => by simp only [t5_ap, Fin.prod_univ_succ (n := 4), prod_mul_distrib]; /-> x : E5  ⊢ w (x 0) * ((↑(f 0) (x 0) * ∏ i, ↑(f i.succ) (x i.succ)) * (↑(g 0) (x 0) * ∏ i, ↑(g i.succ) (x i.succ))) = w (x 0) * (↑(f 0) (x 0) * ↑(g 0) (x 0)) * ((∏ i, ↑(f i.succ) (x i.succ)) * ∏ i, ↑(g i.succ) (x i.succ)) -/ ring
lemma DF_t (v : Space) (f g) : DF (Pi.single 0 v : E5) (t5 f) (t5 g) = DF v (f 0) (g 0) * ∏ i : Fin 4, SF (f i.succ) (g i.succ) := by
  have k (f x) : D (Pi.single 0 v : E5) (t5 f).1 x = D v (f 0).1 (x 0) * ∏ i : Fin 4, (f i.succ).1 (x i.succ) := by
    refine (D_pi f _ x).trans ?_; /-> ⊢ ∑ i, ∏ j, (if j = i then D (Pi.single 0 v j) ↑(f j) else ↑(f j)) (x j) = … -/ simp [Fin.sum_univ_five, Fin.prod_univ_five, Fin.prod_univ_four, D, mul_assoc]
  rw [DF_ap, DF_ap]; /-> ⊢ ∫ (x : Fin 5 → Space), D (Pi.single 0 v) (↑(t5 f)) x * D (Pi.single 0 v) (↑(t5 g)) x = (∫ (x : Space), D v (↑(f 0)) x * D v (↑(g 0)) x) * ∏ i, (SF (f i.succ)) (g i.succ) -/ exact int_t _ f g _ fun x => by simp only [k, prod_mul_distrib]; /-> x : E5  ⊢ (D v (↑(f 0)) (x 0) * ∏ i, ↑(f i.succ) (x i.succ)) * (D v (↑(g 0)) (x 0) * ∏ i, ↑(g i.succ) (x i.succ)) = D v (↑(f 0)) (x 0) * D v (↑(g 0)) (x 0) * ((∏ i, ↑(f i.succ) (x i.succ)) * ∏ i, ↑(g i.succ) (x i.succ)) -/ ring
def hh (l : ℝ) (f g : X1) : ℝ := T1 f g - 4 * UF 0 f g - 4 * UF 1 f g - UF 2 f g + l * PF f g
lemma V5_t0 (f g) : V5 0 1 (t5 f) (t5 g) = V2 (tp (f 0) (f 1)) (tp (g 0) (g 1)) * ∏ i : Fin 3, SF (f i.succ.succ) (g i.succ.succ) := by
  have m := ((volume_preserving_piFinSuccAbove (fun _ : Fin 5 => Space) 0).trans (e' := (MeasurableEquiv.refl Space).prodCongr (MeasurableEquiv.piFinSuccAbove (fun _ : Fin 4 => Space) 0)) ((MeasurePreserving.id volume).prod (volume_preserving_piFinSuccAbove (fun _ : Fin 4 => Space) 0))).trans (volume_preserving_prodAssoc.symm _)
  --> m : MeasurePreserving (⇑(((MeasurableEquiv.piFinSuccAbove (fun x => Space) 0).trans ((MeasurableEquiv.refl Space).prodCongr (MeasurableEquiv.piFinSuccAbove (fun x => Space) 0))).trans MeasurableEquiv.prodAssoc.symm)) volume volume
  simp only [SF_ap]
  --> ⊢ ((V5 0 1) (t5 f)) (t5 g) = … * ∏ x, ∫ (x_1 : Space), ↑(f x.succ.succ) x_1 * ↑(g x.succ.succ) x_1
  rw [V5, V2, WF_ap, W2_ap, ← integral_fintype_prod_volume_eq_prod, ← integral_prod_mul]
  --> ⊢ ∫ (x : E5), ‖x 0 - x 1‖⁻¹ * (↑(t5 f) x * ↑(t5 g) x) = ∫ (z : SP × (Fin 3 → Space)), ‖z.1.1 - z.1.2‖⁻¹ * (↑((tp (f 0)) (f 1)) z.1 * ↑((tp (g 0)) (g 1)) z.1) * ∏ i, ↑(f i.succ.succ) (z.2 i) * ↑(g i.succ.succ) (z.2 i) ∂volume.prod volume
  refine Eq.trans (icg fun x => ?_) (m.integral_comp' _)
  --> x : E5  ⊢ (long)
  change _ = ‖x 0 - x 1‖⁻¹ * ((f 0).1 (x 0) * (f 1).1 (x 1) * ((g 0).1 (x 0) * (g 1).1 (x 1))) * ∏ i : Fin 3, (f i.succ.succ).1 (x i.succ.succ) * (g i.succ.succ).1 (x i.succ.succ)
  --> ⊢ … = ‖x 0 - x 1‖⁻¹ * (↑(f 0) (x 0) * ↑(f 1) (x 1) * (↑(g 0) (x 0) * ↑(g 1) (x 1))) * ∏ i, ↑(f i.succ.succ) (x i.succ.succ) * ↑(g i.succ.succ) (x i.succ.succ)
  simp [t5_ap, Fin.prod_univ_five, Fin.prod_univ_three]; /-> ⊢ ‖x 0 - x 1‖⁻¹ * (↑(f 0) (x 0) * ↑(f 1) (x 1) * ↑(f 2) (x 2) * ↑(f 3) (x 3) * ↑(f 4) (x 4) * (↑(g 0) (x 0) * ↑(g 1) (x 1) * ↑(g 2) (x 2) * ↑(g 3) (x 3) * ↑(g 4) (x 4))) = … * (↑(f 2) (x 2) * ↑(g 2) (x 2) * (↑(f 3) (x 3) * ↑(g 3) (x 3)) * (↑(f 4) (x 4) * ↑(g 4) (x 4))) -/ ring
section
variable (a b c d e : Fin 5) (h : Function.Bijective ![a, b, c, d, e]) (f g : Fin 5 → X1)
include h
lemma p5_t : p5 a (t5 f) (t5 g) = PF (f a) (g a) * (SF (f b) (g b) * SF (f c) (g c) * SF (f d) (g d) * SF (f e) (g e)) := by
  refine (p5_pe (.ofBijective _ h) 0 _ _).symm.trans ?_
  --> ⊢ ((p5 0) ((pe (Equiv.ofBijective ![a, b, c, d, e] h)) (t5 f))) ((pe (Equiv.ofBijective ![a, b, c, d, e] h)) (t5 g)) = …
  rw [pe_t, pe_t, p5, WF_t (ga_tmp (a := 1.2) (by norm_num) (nuc 2)).wt, Fin.prod_univ_four]; rfl
lemma h5_t (l) : h5 l a (t5 f) (t5 g) = hh l (f a) (g a) * (SF (f b) (g b) * SF (f c) (g c) * SF (f d) (g d) * SF (f e) (g e)) := by
  have k (f g) : h5 l 0 (t5 f) (t5 g) = hh l (f 0) (g 0) * ∏ i : Fin 4, SF (f i.succ) (g i.succ) := by
    unfold h5 k5 u5 p5 hh T1 UF PF; lap
    --> ⊢ 1 / 2 * ∑ d, ((DF (Pi.single 0 (ee d))) (t5 f)) (t5 g) + -4 * ((WF ⋯) (t5 f)) (t5 g) + -4 * ((WF ⋯) (t5 f)) (t5 g) + -1 * ((WF ⋯) (t5 f)) (t5 g) + l * ((WF ⋯) (t5 f)) (t5 g) = (1 / 2 * ∑ d, ((DF (ee d)) (f 0)) (g 0) - 4 * ((WF ⋯) (f 0)) (g 0) - 4 * ((WF ⋯) (f 0)) (g 0) - ((WF ⋯) (f 0)) (g 0) + l * ((WF PF._proof_1) (f 0)) (g 0)) * ∏ i, (SF (f i.succ)) (g i.succ)
    rw [WF_t (wtU _), WF_t (wtU _), WF_t (wtU _), WF_t (ga_tmp (a := 1.2) (by norm_num) (nuc 2)).wt]; simp only [DF_t, ← sum_mul]; /-> ⊢ 1 / 2 * ((∑ i, ((DF (ee i)) (f 0)) (g 0)) * ∏ i, (SF (f i.succ)) (g i.succ)) + -4 * (((WF ⋯) (f 0)) (g 0) * ∏ i, (SF (f i.succ)) (g i.succ)) + -4 * (((WF ⋯) (f 0)) (g 0) * ∏ i, (SF (f i.succ)) (g i.succ)) + -1 * (((WF ⋯) (f 0)) (g 0) * ∏ i, (SF (f i.succ)) (g i.succ)) + l * (((WF ⋯) (f 0)) (g 0) * ∏ i, (SF (f i.succ)) (g i.succ)) = … -/ ring
  refine (h5_pe (.ofBijective _ h) l 0 _ _).symm.trans ?_
  --> ⊢ ((h5 l 0) ((pe (Equiv.ofBijective ![a, b, c, d, e] h)) (t5 f))) ((pe (Equiv.ofBijective ![a, b, c, d, e] h)) (t5 g)) = …
  rw [pe_t, pe_t, k, Fin.prod_univ_four]; rfl
lemma V5_t : V5 a b (t5 f) (t5 g) = V2 (tp (f a) (f b)) (tp (g a) (g b)) * (SF (f c) (g c) * SF (f d) (g d) * SF (f e) (g e)) := by
  refine (V5_pe (.ofBijective _ h) 0 1 _ _).symm.trans ?_
  --> ⊢ ((V5 0 1) ((pe (Equiv.ofBijective ![a, b, c, d, e] h)) (t5 f))) ((pe (Equiv.ofBijective ![a, b, c, d, e] h)) (t5 g)) = …
  rw [pe_t, pe_t, V5_t0, Fin.prod_univ_three]; rfl
end
def prf (s : Fin 12) (i : Fin 5) : Fin 5 := Fin.ofNat 5 (pm s i)
def prm (s : Fin 12) : Pr := ⟨prf s, (prf s)^[5], by revert s; unfold Function.LeftInverse; decide +kernel, by revert s; unfold Function.RightInverse Function.LeftInverse; /-> ⊢ ∀ (s : Fin 12) (x : Fin 5), prf s ((prf s)^[5] x) = x -/ decide +kernel⟩
def As : X5 →ₗ[ℝ] X5 := ∑ s : Fin 12, sg s • pe (prm s)
lemma As_ap (f) : As f = ∑ s : Fin 12, sg s • pe (prm s) f := by unfold As; /-> ⊢ (∑ s, sg ↑s • pe (prm s)) f = ∑ s, sg ↑s • (pe (prm s)) f -/ lap
def XA : Submodule ℝ X5 where
  carrier := {f | ∀ i j : Fin 5, i ≠ j ∧ (i.val < 3 ↔ j.val < 3) → pe (Equiv.swap i j) f = (-1 : ℝ) • f}
  zero_mem' := by simp
  add_mem' a b i j h := by rw [map_add, a i j h, b i j h, smul_add]
  smul_mem' c _ a i j h := by rw [map_smul, a i j h, smul_comm]
lemma XA_iff (f : X5) : f ∈ XA ↔ Pauli 3 f.1 :=
  ⟨fun h i j a b x => (congrArg (·.1 x) (h i j ⟨a, b⟩)).trans (neg_one_mul _), fun h i j a => Subtype.ext (funext fun x => (h i j a.1 a.2 x).trans (neg_one_mul _).symm)⟩
lemma sg_eq (s) : sg s = (-1) ^ ((s + s / 2) % 2) := by
  rcases Nat.mod_two_eq_zero_or_one (s + s / 2) with h | h <;> simp [sg, h]
lemma As_mem (f) : As f ∈ XA := fun i j h => by
  --> ⊢ (pe (Equiv.swap i j)) (As f) = -1 • As f
  have k : ∀ s : Fin 12, ∃ t : Fin 12, (∀ x, prf t x = prf s (Equiv.swap i j x)) ∧ (t.1 + t.1 / 2) % 2 = (s.1 + s.1 / 2 + 1) % 2 := by revert i j; /-> ⊢ ∀ (i j : Fin 5), i ≠ j ∧ (↑i < 3 ↔ ↑j < 3) → … -/ decide +kernel
  have I : ∀ s t, (∀ x, prf s x = prf t x) → s = t := by decide +kernel
  choose t a b using k
  --> t : Fin 12 → Fin 12;  a : ∀ (s : Fin 12) (x : Fin 5), prf (t s) x = prf s ((Equiv.swap i j) x)
  --> b : ∀ (s : Fin 12), (↑(t s) + ↑(t s) / 2) % 2 = (↑s + ↑s / 2 + 1) % 2
  rw [As_ap, map_sum, smul_sum]
  --> ⊢ ∑ x, (pe (Equiv.swap i j)) (sg ↑x • (pe (prm x)) f) = ∑ x, -1 • sg ↑x • (pe (prm x)) f
  refine Fintype.sum_bijective t (Finite.injective_iff_bijective.1 fun s u e => I _ _ fun x => ?_) _ _ fun s => ?_
  --> s u : Fin 12;  e : t s = t u;  x : Fin 5  ⊢ prf s x = prf u x
  · have := a s (Equiv.swap i j x); rw [e, a] at this; /-> this : prf u ((Equiv.swap i j) ((Equiv.swap i j) x)) = prf s ((Equiv.swap i j) ((Equiv.swap i j) x)) -/ simpa using this.symm
  --> s : Fin 12  ⊢ (pe (Equiv.swap i j)) (sg ↑s • (pe (prm s)) f) = -1 • sg ↑(t s) • (pe (prm (t s))) f
  rw [map_smul, ← pe_mul, smul_smul, show prm (t s) = prm s * Equiv.swap i j from Equiv.ext (a s), sg_eq, sg_eq, b, ← neg_one_pow_eq_pow_mod_two, ← neg_one_pow_eq_pow_mod_two]; congr 1; /-> ⊢ (-1) ^ (↑s + ↑s / 2) = -1 * (-1) ^ (↑s + ↑s / 2 + 1) -/ ring
lemma XA_pe {f} (h : f ∈ XA) (s : Fin 12) : sg s • pe (prm s) f = f := by
  let G : Fin 3 → Pr := ![Equiv.swap 0 1, Equiv.swap 1 2, Equiv.swap 3 4]
  have a (i) : pe (G i) f = (-1 : ℝ) • f := by fin_cases i; /-> ⊢ (pe (G ((fun i => i) ⟨0, ⋯⟩))) f = -1 • f -/ exacts [h 0 1 (by decide), h 1 2 (by decide), h 3 4 (by decide)]
  have b (i) (n : ℕ) : pe (G i ^ n) f = (-1 : ℝ) ^ n • f := by
    induction n with
    --> ⊢ (pe (G i ^ 0)) f = (-1) ^ 0 • f
    | zero => rw [pow_zero, pow_zero, one_smul]; /-> ⊢ (pe 1) f = f -/ rfl
    --> k : (pe (G i ^ n)) f = (-1) ^ n • f  ⊢ (pe (G i ^ (n + 1))) f = (-1) ^ (n + 1) • f
    | succ n k => rw [pow_succ, pe_mul, k, map_smul, a, smul_smul, pow_succ]
  obtain ⟨p, q, r, t, e, k⟩ : ∃ p q r t : Fin 2, (∀ x, prf s x = (G 0 ^ p.1 * G 1 ^ q.1 * G 0 ^ r.1 * G 2 ^ t.1) x) ∧ (s.1 + s.1 / 2) % 2 = (p.1 + q.1 + r.1 + t.1) % 2 := by
    clear a b; revert s; simp only [G]; /-> ⊢ ∀ (s : Fin 12), ∃ p q r t, (∀ (x : Fin 5), prf s x = (![Equiv.swap 0 1, Equiv.swap 1 2, Equiv.swap 3 4] 0 ^ ↑p * ![Equiv.swap 0 1, Equiv.swap 1 2, Equiv.swap 3 4] 1 ^ ↑q * ![Equiv.swap 0 1, Equiv.swap 1 2, Equiv.swap 3 4] 0 ^ ↑r * ![Equiv.swap 0 1, Equiv.swap 1 2, Equiv.swap 3 4] 2 ^ ↑t) x) ∧ … -/ decide +kernel
  rw [show prm s = _ from Equiv.ext e, sg_eq, k, ← neg_one_pow_eq_pow_mod_two]
  --> ⊢ (-1) ^ (↑p + ↑q + ↑r + ↑t) • (pe (G 0 ^ ↑p * G 1 ^ ↑q * G 0 ^ ↑r * G 2 ^ ↑t)) f = f
  simp only [pe_mul, b, map_smul, smul_smul, ← pow_add]; /-> ⊢ (-1) ^ (↑p + ↑q + ↑r + ↑t + (↑p + ↑q + ↑r + ↑t)) • f = f -/ rw [Even.neg_one_pow ⟨p.1 + q.1 + r.1 + t.1, by ring⟩, one_smul]
lemma As_id {f} (h : f ∈ XA) : As ((1 / 12 : ℝ) • f) = f := by
  rw [map_smul, As_ap]; simp only [XA_pe h, sum_const, card_univ, Fintype.card_fin]; /-> ⊢ (1 / 12) • 12 • f = f -/ module
lemma As_B (B : BF5) (i : ∀ σ f g, B (pe σ f) (pe σ g) = B f g) (f) {g} (h : g ∈ XA) : B (As f) g = 12 * B f g := by
  have k (s : Fin 12) : B (sg s • pe (prm s) f) g = B f g := by
    conv_lhs => rw [← XA_pe h s]
    --> ⊢ (B (sg ↑s • (pe (prm s)) f)) (sg ↑s • (pe (prm s)) g) = (B f) g
    simp only [map_smul, LinearMap.smul_apply, i, sg]; /-> ⊢ (if (↑s + ↑s / 2) % 2 = 0 then 1 else -1) • (if (↑s + ↑s / 2) % 2 = 0 then 1 else -1) • (B f) g = (B f) g -/ split_ifs <;> simp
  rw [As_ap, map_sum, LinearMap.sum_apply]; simp only [k]; /-> ⊢ ∑ x, (B f) g = 12 * (B f) g -/ simp
def tN (f : ℕ → X1) : X5 := t5 fun i => f i
lemma As_tN (f) : As (tN f) = ∑ s ∈ range 12, sg s • tN fun i => f (pm s (i % 5)) := by
  have k : ∀ s i, (prm s i).1 = pm s (i.1 % 5) := by decide +kernel
  rw [As_ap, sum_range]; /-> ⊢ ∑ s, sg ↑s • (pe (prm s)) (tN f) = ∑ i, sg ↑i • tN fun i_1 => f (pm (↑i) (i_1 % 5)) -/ simp only [tN, pe_t, k]
def TS : Submodule ℝ X5 := Submodule.span ℝ (Set.range t5)
lemma As_TS {f} (h : f ∈ TS) : As f ∈ TS := by
  refine (Submodule.span_le (p := TS.comap As)).2 ?_ h
  --> ⊢ Set.range t5 ⊆ ↑(Submodule.comap As TS)
  rintro _ ⟨f, rfl⟩; change As _ ∈ TS; rw [As_ap]
  --> h : f✝ ∈ TS;  f : Fin 5 → ↥X1  ⊢ ∑ s, sg ↑s • (pe (prm s)) (t5 f) ∈ TS
  exact sum_mem fun s _ => TS.smul_mem _ (Submodule.subset_span ⟨_, (pe_t _ _).symm⟩)

end FileT5

section FileDen
def DC (v : ℕ → E5 → ℝ) (f : E5 → ℝ) : Prop := (∃ g, Dec g ∧ ∀ n x, |v n x| ≤ g x) ∧ ∀ x, Tendsto (v · x) atTop (𝓝 (f x))
lemma DC.ofe {v w f g} (h : DC v f) (a : ∀ n x, w n x = v n x) (b : ∀ x, g x = f x) : DC w g := by rwa [funext₂ a, funext b]
lemma DC.add {v w f g} : DC v f → DC w g → DC (fun n x => v n x + w n x) fun x => f x + g x :=
  fun ⟨⟨_, a, b⟩, c⟩ ⟨⟨_, d, e⟩, k⟩ => ⟨⟨_, a.add d, fun n x => (abs_add_le _ _).trans (add_le_add (b n x) (e n x))⟩, fun x => (c x).add (k x)⟩
lemma DC.smul {v f} (t : ℝ) : DC v f → DC (fun n x => t * v n x) fun x => t * f x :=
  fun ⟨⟨_, a, b⟩, c⟩ => ⟨⟨_, a.cmul |t|, fun n x => by rw [abs_mul]; gcongr; exact b n x⟩, fun x => (c x).const_mul t⟩
lemma DC.pe {v f} (σ) : DC v f → DC (fun n x => v n (pL σ x)) fun x => f (pL σ x) :=
  fun ⟨⟨_, a, b⟩, c⟩ => ⟨⟨_, a.pe σ, fun n _ => b n _⟩, fun _ => c _⟩
lemma DC.mk' {v : ℕ → E5 → ℝ} {f g : E5 → ℝ} (d : Dec g) (C : ℝ) (h : ∀ x, g x ≠ 0 → (∀ n, |v n x| ≤ C) ∧ Tendsto (v · x) atTop (𝓝 (f x))) : DC (fun n x => g x * v n x) fun x => g x * f x := by
  refine ⟨⟨_, d.abs.cmul C, fun n x => ?_⟩, fun x => ?_⟩ <;> by_cases z : g x = 0
  --> n : ℕ;  x : E5;  z : g x = 0  ⊢ |(fun n x => g x * v n x) n x| ≤ C * |g x|
  · simp [z]
  --> n : ℕ;  x : E5;  z : ¬g x = 0  ⊢ |(fun n x => g x * v n x) n x| ≤ C * |g x|
  · rw [abs_mul, mul_comm]; gcongr; /-> ⊢ |v n x| ≤ C -/ exact (h x z).1 n
  --> x : E5;  z : g x = 0
  --> ⊢ Tendsto (fun x_1 => (fun n x => g x * v n x) x_1 x) atTop (𝓝 ((fun x => g x * f x) x))
  · simp [z]
  --> x : E5;  z : ¬g x = 0
  --> ⊢ Tendsto (fun x_1 => (fun n x => g x * v n x) x_1 x) atTop (𝓝 ((fun x => g x * f x) x))
  · exact (h x z).2.const_mul _
lemma DC.const {f} (d : Dec f) : DC (fun _ => f) f := ⟨⟨_, d.abs, fun _ _ => le_rfl⟩, fun _ => tendsto_const_nhds⟩
lemma DC.int {v u f g} {w : E5 → ℝ} (h : Wt w) (p : ∀ n, Dec (v n)) (q : ∀ n, Dec (u n)) : DC v f → DC u g → Tendsto (fun n => ∫ x, w x * (v n x * u n x)) atTop (𝓝 (∫ x, w x * (f x * g x))) := by
  rintro ⟨⟨F, a, b⟩, c⟩ ⟨⟨G, d, e⟩, k⟩
  --> c : ∀ (x : E5), Tendsto (fun x_1 => v x_1 x) atTop (𝓝 (f x));  F : E5 → ℝ;  a : Dec F
  --> b : ∀ (n : ℕ) (x : E5), |v n x| ≤ F x;  k : ∀ (x : E5), Tendsto (fun x_1 => u x_1 x) atTop (𝓝 (g x))
  --> G : E5 → ℝ;  d : Dec G;  e : ∀ (n : ℕ) (x : E5), |u n x| ≤ G x
  refine tendsto_integral_of_dominated_convergence _ (fun n => (h _ ((p n).mul (q n))).1) (h _ (a.mul d)).norm (fun n => .of_forall fun x => ?_) (.of_forall fun x => ((c x).mul (k x)).const_mul _)
  --> n : ℕ;  x : E5  ⊢ ‖w x * (v n x * u n x)‖ ≤ ‖w x * (F x * G x)‖
  simp only [norm_mul]; gcongr _ * (?_ * ?_); /-> ⊢ ‖v n x‖ ≤ ‖F x‖ -/ exacts [(b n x).trans (le_abs_self _), (e n x).trans (le_abs_self _)]
def Conv (v : ℕ → X5) (f : X5) : Prop := DC (fun n => (v n).1) f.1 ∧ ∀ w, DC (fun n => D w (v n).1) (D w f.1)
lemma Conv.const (f) : Conv (fun _ => f) f := ⟨.const (dec f), fun w => .const (decD f w)⟩
lemma Conv.add {v w f g} (a : Conv v f) (b : Conv w g) : Conv (fun n => v n + w n) (f + g) :=
  ⟨a.1.add b.1, fun u => ((a.2 u).add (b.2 u)).ofe (fun _ => D_add (sm _) (sm _) u) (D_add (sm _) (sm _) u)⟩
lemma Conv.smul {v f} (a : Conv v f) (t : ℝ) : Conv (fun n => t • v n) (t • f) :=
  ⟨a.1.smul t, fun u => ((a.2 u).smul t).ofe (fun _ => D_smul (sm _) t u) (D_smul (sm _) t u)⟩
lemma Conv.as {v f} (a : Conv v f) : Conv (fun n => As (v n)) (As f) := by
  have k (σ) : Conv (fun n => pe σ (v n)) (pe σ f) := ⟨a.1.pe σ, fun u => ((a.2 _).pe σ).ofe (fun _ => D_pe σ _ u) (D_pe σ _ u)⟩
  simp only [As_ap]
  --> ⊢ Conv (fun n => ∑ s, sg ↑s • (pe (prm s)) (v n)) (∑ s, sg ↑s • (pe (prm s)) f)
  induction (univ : Finset (Fin 12)) using Finset.induction with
  --> ⊢ Conv (fun n => ∑ s ∈ ∅, sg ↑s • (pe (prm s)) (v n)) (∑ s ∈ ∅, sg ↑s • (pe (prm s)) f)
  | empty => exact .const 0
  --> s : Fin 12;  t : Finset (Fin 12);  h : s ∉ t
  --> i : Conv (fun n => ∑ s ∈ t, sg ↑s • (pe (prm s)) (v n)) (∑ s ∈ t, sg ↑s • (pe (prm s)) f)
  --> ⊢ Conv (fun n => ∑ s ∈ insert s t, sg ↑s • (pe (prm s)) (v n)) (∑ s ∈ insert s t, sg ↑s • (pe (prm s)) f)
  | insert s t h i => simp only [sum_insert h]; /-> ⊢ Conv (fun n => sg ↑s • (pe (prm s)) (v n) + ∑ s ∈ t, sg ↑s • (pe (prm s)) (v n)) (sg ↑s • (pe (prm s)) f + ∑ s ∈ t, sg ↑s • (pe (prm s)) f) -/ exact ((k _).smul _).add i
def Ct (B : BF5) : Prop := ∀ {v u f g}, Conv v f → Conv u g → Tendsto (fun n => B (v n) (u n)) atTop (𝓝 (B f g))
lemma Ct.add {A B} (a : Ct A) (b : Ct B) : Ct (A + B) := fun p q => (a p q).add (b p q)
lemma Ct.smul {A} (t : ℝ) (a : Ct A) : Ct (t • A) := fun p q => (a p q).const_mul t
lemma Ct.sum {n} {A : Fin n → BF5} (a : ∀ i, Ct (A i)) : Ct (∑ i, A i) := fun p q => by lap; /-> ⊢ Tendsto (fun n_1 => ∑ d, ((A d) (v✝ n_1)) (u✝ n_1)) atTop (𝓝 (∑ d, ((A d) f✝) g✝)) -/ exact tendsto_finset_sum _ fun i _ => a i p q
lemma ctW {w} (h : Wt w) : Ct (WF h) := fun p q => by simp only [WF_ap]; /-> ⊢ Tendsto (fun n => ∫ (x : E5), w x * (↑(v✝ n) x * ↑(u✝ n) x)) atTop (𝓝 (∫ (x : E5), w x * (↑f✝ x * ↑g✝ x))) -/ exact DC.int h (fun _ => dec _) (fun _ => dec _) p.1 q.1
lemma ctD (w) : Ct (DF w) := fun p q => by simpa only [DF_ap, one_mul] using DC.int (Tmp.const 1).wt (fun _ => decD _ w) (fun _ => decD _ w) (p.2 w) (q.2 w)
lemma ctS : Ct SF := ctW _
lemma ctH (l) : Ct (H5 l) := Ct.add (Ct.sum fun _ => Ct.add (Ct.add (Ct.add (Ct.add (Ct.smul _ (Ct.sum fun _ => ctD _)) (Ct.smul _ (ctW _))) (Ct.smul _ (ctW _))) (Ct.smul _ (ctW _))) (Ct.smul _ (ctW _))) (Ct.smul _ (Ct.sum fun _ => Ct.sum fun _ => ctW _))
def CS5 : Submodule ℝ X5 where
  carrier := {f | HasCompactSupport f.1}
  zero_mem' := HasCompactSupport.zero
  add_mem' a b := HasCompactSupport.add a b
  smul_mem' c _ a := HasCompactSupport.mul_left (f := fun _ => c) a
lemma As_CS {f} (h : f ∈ CS5) : As f ∈ CS5 := by
  obtain ⟨R, _, r⟩ := HasCompactSupport.exists_pos_le_norm h
  --> R : ℝ;  left✝ : 0 < R;  r : ∀ (x : E5), R ≤ ‖x‖ → ↑f x = 0
  rw [As_ap]; refine sum_mem fun s _ => CS5.smul_mem _ (HasCompactSupport.intro (isCompact_closedBall 0 R) fun x k => r _ (le_trans ?_ (pL_n _ x)))
  --> s : Fin 12;  x✝ : s ∈ univ;  x : E5;  k : x ∉ Metric.closedBall 0 R  ⊢ R ≤ ‖x‖
  simp at k; /-> k : R < ‖x‖ -/ exact k.le
lemma cut (f : X5) : ∃ v : ℕ → X5, (∀ n, v n ∈ CS5) ∧ Conv v f := by
  let b : ContDiffBump (0 : E5) := ⟨1, 2, one_pos, one_lt_two⟩
  let B : X5 := ⟨b, Ni_cs b.contDiff b.hasCompactSupport⟩
  let t (n : ℕ) : ℝ := 1 / (n + 1)
  have tp (n) : 0 < t n := by positivity
  have t0 : Tendsto t atTop (𝓝 0) := tendsto_one_div_add_atTop_nhds_zero_nat
  have s (n) : Sm fun x : E5 => b (t n • x) := b.contDiff.comp (contDiff_const_smul _)
  have c (n) : HasCompactSupport fun x => f.1 x * b (t n • x) := (b.hasCompactSupport.comp_smul (tp n).ne').mul_left
  have L {g : E5 → ℝ} (c : Continuous g) (x : E5) : Tendsto (fun n => g (t n • x)) atTop (𝓝 (g 0)) := (c.tendsto 0).comp (by simpa using t0.smul_const x)
  have k {g} (d : Dec g) : DC (fun n x => g x * b (t n • x)) g :=
    (DC.mk' (f := fun _ => b 0) d 1 fun x _ => ⟨fun n => (abs_of_nonneg b.nonneg).trans_le b.le_one, L b.continuous x⟩).ofe (fun _ _ => rfl) fun x => by rw [b.one_of_mem_closedBall (by simp [b]), mul_one]
  refine ⟨fun n => ⟨_, Ni_cs ((sm f).mul (s n)) (c n)⟩, c, k (dec f), fun w => ?_⟩
  --> w : E5  ⊢ DC (fun n => D w ↑((fun n => ⟨fun x => ↑f x * ↑b (t n • x), ⋯⟩) n)) (D w ↑f)
  obtain ⟨C, h⟩ := (decD B w).bdd
  --> C : ℝ;  h : ∀ (x : E5), |D w (↑B) x| ≤ C
  have m := DC.mk' (v := fun n x => t n * D w B.1 (t n • x)) (f := fun _ => 0 * D w B.1 0) (dec f) (1 * C) fun x _ => ⟨fun n => by
    --> x : E5;  x✝ : ↑f x ≠ 0;  n : ℕ  ⊢ |t n * D w (↑B) (t n • x)| ≤ 1 * C
    rw [abs_mul]; refine mul_le_mul ?_ (h _) (abs_nonneg _) zero_le_one; rw [abs_of_pos (tp n)]; exact div_le_one_of_le₀ (by simp) (by positivity), t0.mul (L (decD B w).1 x)⟩
  --> m : DC (fun n x => ↑f x * (t n * D w (↑B) (t n • x))) fun x => ↑f x * (0 * D w (↑B) 0)
  refine (m.add (k (decD f w))).ofe (fun n x => (D_mul (sm f) (s n) w x).trans ?_) (by simp)
  --> n : ℕ;  x : E5
  --> ⊢ ↑f x * D w (fun x => ↑b (t n • x)) x + D w (↑f) x * ↑b (t n • x) = ↑f x * (t n * D w (↑B) (t n • x)) + D w (↑f) x * ↑b (t n • x)
  simp [D, fderiv_comp_smul, B]
def eK (k : E5) : C(E5, ℝ) := ⟨fun x => ∏ i, Real.exp (inner ℝ (k i) (x i)), by fun_prop⟩
def eM : Submonoid C(E5, ℝ) where
  carrier := Set.range eK
  one_mem' := ⟨0, by ext; /-> a✝ : E5  ⊢ (eK 0) a✝ = 1 a✝ -/ simp [eK]⟩
  mul_mem' := by rintro _ _ ⟨a, rfl⟩ ⟨b, rfl⟩; /-> a b : E5  ⊢ eK a * eK b ∈ Set.range eK -/ exact ⟨a + b, by ext; /-> ⊢ (eK (a + b)) a✝ = (eK a * eK b) a✝ -/ simp [eK, inner_add_left, Real.exp_add, prod_mul_distrib]⟩
def cvl (g K : E5 → ℝ) (x : E5) : ℝ := ∫ y, g y * K (x - y)
lemma cvl_i {g K : E5 → ℝ} (a : Continuous g) (b : HasCompactSupport g) (c : Continuous K) (x) : Integrable fun y => g y * K (x - y) :=
  Continuous.integrable_of_hasCompactSupport (by fun_prop) b.mul_right
lemma kern (R : ℝ) : ∃ K : ℕ → C(E5, ℝ), (∀ n, K n ∈ Submodule.span ℝ (Set.range eK)) ∧ ∀ g χ : E5 → ℝ, Dec g → Dec χ → (∀ x, g x ≠ 0 → ‖x‖ ≤ R) → (∀ x, χ x ≠ 0 → ‖x‖ ≤ R) → DC (fun n x => χ x * cvl g (K n) x) fun x => χ x * g x := by
  let t (n : ℕ) : ℝ := 1 / (n + 1)
  have tp (n) : 0 < t n := by positivity
  have t0 : Tendsto t atTop (𝓝 0) := tendsto_one_div_add_atTop_nhds_zero_nat
  let b (n) : ContDiffBump (0 : E5) := ⟨t n / 2, t n, half_pos (tp n), half_lt_self (tp n)⟩
  have S : (Algebra.adjoin ℝ (eM : Set C(E5, ℝ))).SeparatesPoints := fun x y h => by
    --> x y : E5;  h : x ≠ y  ⊢ ∃ f ∈ (fun f => ⇑f) '' ↑(Algebra.adjoin ℝ ↑eM), f x ≠ f y
    refine ⟨_, ⟨eK (x - y), Algebra.subset_adjoin ⟨_, rfl⟩, rfl⟩, fun e => h ?_⟩
    --> e : (fun f => ⇑f) (eK (x - y)) x = (fun f => ⇑f) (eK (x - y)) y  ⊢ x = y
    simp only [eK, ContinuousMap.coe_mk, ← Real.exp_sum, Real.exp_eq_exp] at e
    --> e : ∑ x_1, inner ℝ ((x - y) x_1) (x x_1) = ∑ x_1, inner ℝ ((x - y) x_1) (y x_1)
    rw [← sub_eq_zero, ← sum_sub_distrib] at e; simp only [← inner_sub_right, Pi.sub_apply] at e
    --> e : ∑ x_1, inner ℝ (x x_1 - y x_1) (x x_1 - y x_1) = 0
    exact funext fun i => sub_eq_zero.1 (inner_self_eq_zero.1 ((sum_eq_zero_iff_of_nonneg fun _ _ => real_inner_self_nonneg).1 e i (mem_univ i)))
  choose K m k using fun n => ContinuousMap.exists_mem_subalgebra_near_continuous_of_isCompact_of_separatesPoints S ⟨(b n).normed volume, (b n).continuous_normed⟩ (isCompact_closedBall 0 (R + R)) (tp n)
  --> K : ℕ → C(E5, ℝ);  m : ∀ (n : ℕ), K n ∈ Algebra.adjoin ℝ ↑eM
  --> k : ∀ (n : ℕ), ∀ x ∈ Metric.closedBall 0 (R + R), ‖(K n) x - { toFun := (b n).normed volume, continuous_toFun := ⋯ } x‖ < t n
  refine ⟨K, fun n => ?_, fun g χ d e p q => ?_⟩
  --> n : ℕ  ⊢ K n ∈ Submodule.span ℝ (Set.range eK)
  · have := m n; /-> this : K n ∈ Algebra.adjoin ℝ ↑eM -/ rwa [← Subalgebra.mem_toSubmodule, Algebra.adjoin_eq_span, Submonoid.closure_eq] at this
  --> g χ : E5 → ℝ;  d : Dec g;  e : Dec χ;  p : ∀ (x : E5), g x ≠ 0 → ‖x‖ ≤ R
  --> q : ∀ (x : E5), χ x ≠ 0 → ‖x‖ ≤ R
  obtain ⟨C, c⟩ := d.bdd
  --> C : ℝ;  c : ∀ (x : E5), |g x| ≤ C
  have cs : HasCompactSupport g := .intro (isCompact_closedBall 0 R) fun x h => by by_contra z; /-> x : E5;  h : x ∉ Metric.closedBall 0 R;  z : ¬g x = 0  ⊢ False -/ exact h (by simpa using p x z)
  refine DC.mk' e (C + ∫ y, |g y|) fun x z => ?_
  --> x : E5;  z : χ x ≠ 0
  --> ⊢ (∀ (n : ℕ), |cvl g (⇑(K n)) x| ≤ C + ∫ (y : E5), |g y|) ∧ Tendsto (fun x_1 => cvl g (⇑(K x_1)) x) atTop (𝓝 (g x))
  have A (n) : ‖cvl g (K n) x - cvl g ((b n).normed volume) x‖ ≤ (∫ y, |g y|) * t n := by
    rw [cvl, cvl, ← integral_sub (cvl_i d.1 cs (K n).continuous x) (cvl_i d.1 cs (b n).continuous_normed x), ← integral_mul_const]
    --> ⊢ ‖∫ (a : E5), g a * (K n) (x - a) - g a * (b n).normed volume (x - a)‖ ≤ ∫ (a : E5), |g a| * t n
    refine norm_integral_le_of_norm_le (d.abs.int.mul_const _) (.of_forall fun y => ?_)
    --> y : E5  ⊢ ‖g y * (K n) (x - y) - g y * (b n).normed volume (x - y)‖ ≤ |g y| * t n
    by_cases w : g y = 0
    --> w : g y = 0
    · simp [w]
    --> w : ¬g y = 0
    rw [← mul_sub, norm_mul]; /-> ⊢ ‖g y‖ * ‖(K n) (x - y) - (b n).normed volume (x - y)‖ ≤ |g y| * t n -/ exact mul_le_mul_of_nonneg_left (k n _ (mem_closedBall_zero_iff.2 (norm_sub_le_of_le (q x z) (p y w)))).le (abs_nonneg _)
  have B (n) : ‖cvl g ((b n).normed volume) x‖ ≤ C := by
    refine (norm_integral_le_of_norm_le (((b n).integrable_normed (μ := volume).comp_sub_left x).const_mul C) (.of_forall fun y => ?_)).trans ?_
    --> y : E5  ⊢ ‖g y * (b n).normed volume (x - y)‖ ≤ C * (b n).normed volume (x - y)
    · rw [norm_mul, Real.norm_of_nonneg ((b n).nonneg_normed _)]; /-> ⊢ ‖g y‖ * (b n).normed volume (x - y) ≤ C * (b n).normed volume (x - y) -/ exact mul_le_mul_of_nonneg_right (c y) ((b n).nonneg_normed _)
    --> ⊢ ∫ (x_1 : E5), C * (b n).normed volume (x - x_1) ≤ C
    rw [integral_const_mul, integral_sub_left_eq_self, (b n).integral_normed, mul_one]
  have T : Tendsto (fun n => cvl g ((b n).normed volume) x) atTop (𝓝 (g x)) :=
    (ContDiffBump.convolution_tendsto_right_of_continuous (μ := volume) (φ := b) t0 d.1 x).congr fun n => by rw [convolution_eq_swap]; /-> n : ℕ  ⊢ ∫ (t : E5), ((ContinuousLinearMap.lsmul ℝ ℝ) ((b n).normed volume (x - t))) (g t) = cvl g ((b n).normed volume) x -/ exact icg fun y => mul_comm _ _
  refine ⟨fun n => ?_, by simpa using (squeeze_zero_norm A (by simpa using t0.const_mul _)).add T⟩
  --> n : ℕ  ⊢ |cvl g (⇑(K n)) x| ≤ C + ∫ (y : E5), |g y|
  have a := (A n).trans (mul_le_of_le_one_right (integral_nonneg fun _ => abs_nonneg _) (div_le_one_of_le₀ (by simp) (by positivity)))
  --> a : ‖cvl g (⇑(K n)) x - cvl g ((b n).normed volume) x‖ ≤ ∫ (y : E5), |g y|
  simpa using norm_add_le_of_le (B n) a
lemma dens {f : X5} (h : HasCompactSupport f.1) : ∃ v : ℕ → X5, (∀ n, v n ∈ TS) ∧ Conv v f := by
  obtain ⟨R, p, r⟩ := h.exists_pos_le_norm
  --> R : ℝ;  p : 0 < R;  r : ∀ (x : E5), R ≤ ‖x‖ → ↑f x = 0
  let b : ContDiffBump (0 : Space) := ⟨R, R + 1, p, by simp⟩
  obtain ⟨χ, eχ⟩ : ∃ χ : X5, ∀ x, χ.1 x = ∏ i, b (x i) := ⟨t5 fun _ => ⟨b, Ni_cs b.contDiff b.hasCompactSupport⟩, fun _ => rfl⟩
  have s0 (x) (z : f.1 x ≠ 0) : ‖x‖ ≤ R := (not_le.1 fun k => z (r x k)).le
  have s1 (x) (z : f.1 x ≠ 0) : ‖x‖ ≤ R + 1 := by linarith [s0 x z]
  have s2 (x) (z : χ.1 x ≠ 0) : ‖x‖ ≤ R + 1 := (pi_norm_le_iff_of_nonempty _).2 fun i => (not_le.1 fun k => z ((eχ x).trans (prod_eq_zero (mem_univ i) (b.zero_of_le_dist (by simpa using k))))).le
  have sD {g : E5 → ℝ} (s : ∀ x, g x ≠ 0 → ‖x‖ ≤ R + 1) (w x) (z : D w g x ≠ 0) : ‖x‖ ≤ R + 1 :=
    closure_minimal (t := {x : E5 | ‖x‖ ≤ R + 1}) s (isClosed_le continuous_norm continuous_const) (support_fderiv_subset ℝ (f := g) fun e => z (by simp [D, e]))
  have e : f.1 = fun x => χ.1 x * f.1 x := funext fun x => by
    --> x : E5  ⊢ ↑f x = ↑χ x * ↑f x
    by_cases z : f.1 x = 0
    --> z : ↑f x = 0
    · simp [z]
    --> z : ¬↑f x = 0
    rw [eχ, prod_eq_one fun i _ => b.one_of_mem_closedBall (mem_closedBall_zero_iff.2 ((norm_le_pi_norm x i).trans (s0 x z))), one_mul]
  have M (K) (m : K ∈ Submodule.span ℝ (Set.range eK)) : ∃ v ∈ TS, ∀ x, v.1 x = χ.1 x * cvl f.1 K x := by
    induction m using Submodule.span_induction with
    --> ⊢ ∃ v ∈ TS, ∀ (x : E5), ↑v x = ↑χ x * cvl (↑f) (⇑0) x
    | zero => exact ⟨0, zero_mem _, by simp [cvl]⟩
    --> L : C(E5, ℝ);  hy✝ : L ∈ Submodule.span ℝ (Set.range eK)
    --> a : ∃ v ∈ TS, ∀ (x : E5), ↑v x = ↑χ x * cvl (↑f) (⇑K) x
    --> c : ∃ v ∈ TS, ∀ (x : E5), ↑v x = ↑χ x * cvl (↑f) (⇑L) x
    --> ⊢ ∃ v ∈ TS, ∀ (x : E5), ↑v x = ↑χ x * cvl (↑f) (⇑(K + L)) x
    | add K L _ _ a c => obtain ⟨u, i, a⟩ := a; obtain ⟨v, j, c⟩ := c; /-> u : ↥X5;  i : u ∈ TS;  a : ∀ (x : E5), ↑u x = ↑χ x * cvl (↑f) (⇑K) x;  v : ↥X5;  j : v ∈ TS;  c : ∀ (x : E5), ↑v x = ↑χ x * cvl (↑f) (⇑L) x -/ exact ⟨u + v, add_mem i j, fun x => by simp [a, c, cvl, mul_add, integral_add (cvl_i (dec f).1 h K.continuous x) (cvl_i (dec f).1 h L.continuous x)]⟩
    --> t : ℝ;  a : ∃ v ∈ TS, ∀ (x : E5), ↑v x = ↑χ x * cvl (↑f) (⇑K) x
    --> ⊢ ∃ v ∈ TS, ∀ (x : E5), ↑v x = ↑χ x * cvl (↑f) (⇑(t • K)) x
    | smul t K _ a => obtain ⟨u, i, a⟩ := a; /-> u : ↥X5;  i : u ∈ TS;  a : ∀ (x : E5), ↑u x = ↑χ x * cvl (↑f) (⇑K) x -/ exact ⟨t • u, TS.smul_mem _ i, fun x => by simp [a, cvl, mul_left_comm _ t, integral_const_mul]⟩
    | mem _ m =>
      --> m : x✝ ∈ Set.range eK  ⊢ ∃ v ∈ TS, ∀ (x : E5), ↑v x = ↑χ x * cvl (↑f) (⇑x✝) x
      obtain ⟨k, rfl⟩ := m
      --> k : E5  ⊢ ∃ v ∈ TS, ∀ (x : E5), ↑v x = ↑χ x * cvl (↑f) (⇑(eK k)) x
      refine ⟨cvl f.1 (eK k) 0 • t5 fun i => ⟨fun x => b x * Real.exp (inner ℝ (k i) x), Ni_cs (b.contDiff.mul (contDiff_const.inner ℝ contDiff_id).exp) b.hasCompactSupport.mul_right⟩, TS.smul_mem _ (Submodule.subset_span ⟨_, rfl⟩), fun x => ?_⟩
      --> x : E5
      --> ⊢ ↑(cvl (↑f) (⇑(eK k)) 0 • t5 fun i => ⟨fun x => ↑b x * Real.exp (inner ℝ (k i) x), ⋯⟩) x = ↑χ x * cvl (↑f) (⇑(eK k)) x
      have : cvl f.1 (eK k) x = eK k x * cvl f.1 (eK k) 0 := by
        rw [cvl, cvl, ← integral_const_mul]; /-> ⊢ ∫ (y : E5), ↑f y * (eK k) (x - y) = ∫ (a : E5), (eK k) x * (↑f a * (eK k) (0 - a)) -/ exact icg fun y => by simp [eK, inner_sub_right, Real.exp_sub, Real.exp_neg]; /-> y : E5  ⊢ ↑f y * ((∏ x_1, Real.exp (inner ℝ (k x_1) (x x_1))) / ∏ x, Real.exp (inner ℝ (k x) (y x))) = (∏ i, Real.exp (inner ℝ (k i) (x i))) * (↑f y * (∏ x, Real.exp (inner ℝ (k x) (y x)))⁻¹) -/ ring
      rw [this, eχ]; simp only [Submodule.coe_smul, Pi.smul_apply, t5_ap, prod_mul_distrib, smul_eq_mul, eK, ContinuousMap.coe_mk]; /-> ⊢ cvl (↑f) (fun x => ∏ i, Real.exp (inner ℝ (k i) (x i))) 0 * ((∏ x_1, ↑b (x x_1)) * ∏ x_1, Real.exp (inner ℝ (k x_1) (x x_1))) = (∏ x_1, ↑b (x x_1)) * ((∏ i, Real.exp (inner ℝ (k i) (x i))) * cvl (↑f) (fun x => ∏ i, Real.exp (inner ℝ (k i) (x i))) 0) -/ ring
  obtain ⟨K, m, k⟩ := kern (R + 1)
  --> K : ℕ → C(E5, ℝ);  m : ∀ (n : ℕ), K n ∈ Submodule.span ℝ (Set.range eK)
  --> k : ∀ (g χ : E5 → ℝ), Dec g → Dec χ → (∀ (x : E5), g x ≠ 0 → ‖x‖ ≤ R + 1) → (∀ (x : E5), χ x ≠ 0 → ‖x‖ ≤ R + 1) → DC (fun n x => χ x * cvl g (⇑(K n)) x) fun x => χ x * g x
  choose v a c using fun n => M _ (m n)
  --> v : ℕ → ↥X5;  a : ∀ (n : ℕ), v n ∈ TS;  c : ∀ (n : ℕ) (x : E5), ↑(v n) x = ↑χ x * cvl (↑f) (⇑(K n)) x
  refine ⟨v, a, (k _ _ (dec f) (dec χ) s1 s2).ofe c (congrFun e), fun w => ((k _ _ (decD f w) (dec χ) (sD s1 w) s2).add (k _ _ (dec f) (decD χ w) s1 (sD s2 w))).ofe (fun n x => ?_) fun x => ?_⟩
  --> w : E5;  n : ℕ;  x : E5
  --> ⊢ D w (↑(v n)) x = ↑χ x * cvl (D w ↑f) (⇑(K n)) x + D w (↑χ) x * cvl (↑f) (⇑(K n)) x
  · have l : LocallyIntegrable (K n) := (K n).continuous.locallyIntegrable
    have s : Sm (cvl f.1 (K n)) := h.contDiff_convolution_left (ContinuousLinearMap.mul ℝ ℝ) (sm f) l
    have d : HasFDerivAt (cvl f.1 (K n)) _ x := h.hasFDerivAt_convolution_left (ContinuousLinearMap.mul ℝ ℝ) ((sm f).of_le (by simp)) l x
    --> d : HasFDerivAt (cvl ↑f ⇑(K n)) (MeasureTheory.convolution (fderiv ℝ ↑f) (⇑(K n)) (ContinuousLinearMap.precompL E5 (ContinuousLinearMap.mul ℝ ℝ)) volume x) x
    rw [funext (c n), D_mul (sm χ) s]; congr 2
    --> ⊢ D w (cvl ↑f ⇑(K n)) x = cvl (D w ↑f) (⇑(K n)) x
    rw [D, d.fderiv, convolution_def, ContinuousLinearMap.integral_apply]
    --> ⊢ ∫ (x_1 : E5), (((ContinuousLinearMap.precompL E5 (ContinuousLinearMap.mul ℝ ℝ)) (fderiv ℝ (↑f) x_1)) ((K n) (x - x_1))) w ∂volume = cvl (D w ↑f) (⇑(K n)) x
    · rfl
    --> ⊢ Integrable (fun t => ((ContinuousLinearMap.precompL E5 (ContinuousLinearMap.mul ℝ ℝ)) (fderiv ℝ (↑f) t)) ((K n) (x - t))) volume
    exact (h.fderiv ℝ).convolutionExists_left _ ((sm f).continuous_fderiv (by simp)) l x
  --> w x : E5  ⊢ D w (↑f) x = ↑χ x * D w (↑f) x + D w (↑χ) x * ↑f x
  rw [← D_mul (sm χ) (sm f), ← e]

end FileDen

section FileLo
lemma SF_z {f : X1} (h : SF f f = 0) : f = 0 := by
  rw [SF_ap, integral_eq_zero_iff_of_nonneg (fun _ => mul_self_nonneg _) ((dec f).mul (dec f)).int] at h
  --> h : (fun x => ↑f x * ↑f x) =ᵐ[volume] 0
  ext x; /-> x : Space  ⊢ ↑f x = ↑0 x -/ exact mul_self_eq_zero.1 (congrFun ((((dec f).mul (dec f)).1.ae_eq_iff_eq volume continuous_const).1 h) x)
lemma nB2' (hF : Facts) : 2 ≤ nB := by have := fact% hF 0; /-> this : 2 ≤ nC ∧ nC ≤ nW ∧ nW ≤ nB ∧ (∀ j < nB, 0 < GS j j) ∧ (∀ j < 2, ∀ a < nB, a < nC ∨ OB j a = 0) ∧ ∀ j < nW, ∀ a < nB, a < nW ∨ OB j a = 0 -/ omega
namespace OS
variable (O : OS)
def WS : Submodule ℝ X1 := Submodule.span ℝ (O.o '' Set.Iio O.N)
def cf (f : X1) : A1 := fun a => SF (O.o a) f
lemma ev_mem (a) : O.ev a ∈ O.WS := by
  rw [ev_ap]; /-> ⊢ lc O.N a O.o ∈ O.WS -/ exact sum_mem fun i h => Submodule.smul_mem _ _ (Submodule.subset_span ⟨i, mem_range.1 h, rfl⟩)
lemma ev_cf {f} (h : f ∈ O.WS) : O.ev (O.cf f) = f := by
  refine LinearMap.eqOn_span (f := O.ev ∘ₗ LinearMap.pi fun a => SF (O.o a)) (g := .id) ?_ h
  --> ⊢ Set.EqOn (⇑(O.ev ∘ₗ LinearMap.pi fun a => SF (O.o a))) (⇑LinearMap.id) (O.o '' Set.Iio O.N)
  rintro _ ⟨i, h, rfl⟩; change O.ev (O.cf (O.o i)) = O.o i
  --> i : ℕ;  h : i ∈ Set.Iio O.N
  rw [ev_ap, lc, sum_eq_single_of_mem i (mem_range.2 h)]
  --> ⊢ O.cf (O.o i) i • O.o i = O.o i
  · simp [cf, O.on i h i h, kd]
  --> ⊢ ∀ b ∈ range O.N, b ≠ i → O.cf (O.o i) b • O.o b = 0
  intro j k n; /-> j : ℕ;  k : j ∈ range O.N;  n : j ≠ i  ⊢ O.cf (O.o i) j • O.o j = 0 -/ simp [cf, O.on j (mem_range.1 k) i h, kd, n]
lemma pars {f} (h : f ∈ O.WS) (g) : SF f g = ∑ a ∈ range O.N, O.cf f a * O.cf g a := by
  conv_lhs => rw [← O.ev_cf h, ev_ap, lc_l]
  --> ⊢ ∑ i ∈ range O.N, O.cf f i * (SF (O.o i)) g = ∑ a ∈ range O.N, O.cf f a * O.cf g a
  rfl
lemma grow (f) : ∃ Q : OS, O.WS ≤ Q.WS ∧ f ∈ Q.WS := by
  obtain ⟨r, e⟩ : ∃ r, r = f - O.ev (O.cf f) := ⟨_, rfl⟩
  rcases (SF_p r).eq_or_lt with z | z
  --> z : 0 = (SF r) r
  · exact ⟨O, le_rfl, by rw [sub_eq_zero.1 (e.symm.trans (SF_z z.symm))]; /-> ⊢ O.ev (O.cf f) ∈ O.WS -/ exact O.ev_mem _⟩
  --> z : 0 < (SF r) r
  have p := Real.sqrt_pos.2 z
  --> p : 0 < √((SF r) r)
  have o (j) (h : j < O.M + 2) : SF (O.o j) r = 0 := by rw [e, map_sub, O.S_ev h]; /-> ⊢ (SF (O.o j)) f - O.cf f j = 0 -/ exact sub_self _
  let Q : OS := ⟨O.M + 1, fun j => if j < O.M + 2 then O.o j else (√(SF r r))⁻¹ • r, O.hF, by have := O.le; omega, fun i a j b => by
    --> i : ℕ;  a : i < O.M + 1 + 2;  j : ℕ;  b : j < O.M + 1 + 2
    --> ⊢ (SF (if i < O.M + 2 then O.o i else (√((SF r) r))⁻¹ • r)) (if j < O.M + 2 then O.o j else (√((SF r) r))⁻¹ • r) = kd i j
    split_ifs with c d d
    --> c : i < O.M + 2;  d : j < O.M + 2  ⊢ (SF (O.o i)) (O.o j) = kd i j
    · exact O.on i c j d
    --> c : i < O.M + 2;  d : ¬j < O.M + 2  ⊢ (SF (O.o i)) ((√((SF r) r))⁻¹ • r) = kd i j
    · simp [o i c, kd, show i ≠ j by omega]
    --> c : ¬i < O.M + 2;  d : j < O.M + 2  ⊢ (SF ((√((SF r) r))⁻¹ • r)) (O.o j) = kd i j
    · simp [SF_s r, o j d, kd, show i ≠ j by omega]
    --> c : ¬i < O.M + 2;  d : ¬j < O.M + 2  ⊢ (SF ((√((SF r) r))⁻¹ • r)) ((√((SF r) r))⁻¹ • r) = kd i j
    · simp only [map_smul, LinearMap.smul_apply, smul_eq_mul, kd, if_pos (show i = j by omega)]; field_simp; rw [Real.sq_sqrt z.le]; simp, fun j h => by rw [if_pos (h.trans_le O.le), O.eq j h]⟩
  have l : O.WS ≤ Q.WS := Submodule.span_mono (by rintro _ ⟨i, h, rfl⟩; /-> i : ℕ;  h : i ∈ Set.Iio O.N  ⊢ O.o i ∈ Q.o '' Set.Iio Q.N -/ exact ⟨i, Nat.lt_succ_of_lt h, if_pos h⟩)
  have m : r ∈ Q.WS := (Q.WS.smul_mem_iff (inv_pos.2 p).ne').1 (Submodule.subset_span ⟨O.M + 2, Nat.lt_succ_self _, if_neg (lt_irrefl _)⟩)
  exact ⟨Q, l, by simpa [e] using add_mem m (l (O.ev_mem (O.cf f)))⟩
end OS
def TW (s : Set X1) : Submodule ℝ X5 := Submodule.span ℝ (t5 '' {f | ∀ i, f i ∈ s})
lemma TW_m {s t} (h : s ⊆ t) : TW s ≤ TW t := Submodule.span_mono (Set.image_mono fun _ k i => h (k i))
lemma exO (hF : Facts) {F} (h : F ∈ TS) : ∃ O : OS, F ∈ TW O.WS := by
  classical
  have k (s : Finset X1) : ∃ O : OS, ∀ f ∈ s, f ∈ O.WS := by
    have := nB2' hF
    --> this : 2 ≤ nB
    induction s using Finset.induction with
    --> ⊢ ∃ O, ∀ f ∈ ∅, f ∈ O.WS
    | empty => exact ⟨⟨nB - 2, ob, hF, by omega, fun i a j b => S_o hF (by omega) (by omega), fun _ _ => rfl⟩, by simp⟩
    --> f : ↥X1;  a✝ : f ∉ s;  i : ∃ O, ∀ f ∈ s, f ∈ O.WS  ⊢ ∃ O, ∀ f_1 ∈ insert f s, f_1 ∈ O.WS
    | insert f s _ i => obtain ⟨O, i⟩ := i; obtain ⟨Q, a, b⟩ := O.grow f; /-> O : OS;  i : ∀ f ∈ s, f ∈ O.WS;  Q : OS;  a : O.WS ≤ Q.WS;  b : f ∈ Q.WS -/ exact ⟨Q, (forall_mem_insert _ _ _).2 ⟨b, fun g h => a (i g h)⟩⟩
  obtain ⟨s, m⟩ : ∃ s : Finset X1, F ∈ TW s := by
    induction h using Submodule.span_induction with
    --> ⊢ ∃ s, 0 ∈ TW ↑s
    | zero => exact ⟨∅, zero_mem _⟩
    --> hx✝ : x✝ ∈ Submodule.span ℝ (Set.range t5);  hy✝ : y✝ ∈ Submodule.span ℝ (Set.range t5)
    --> a : ∃ s, x✝ ∈ TW ↑s;  b : ∃ s, y✝ ∈ TW ↑s  ⊢ ∃ s, x✝ + y✝ ∈ TW ↑s
    | add _ _ _ _ a b => obtain ⟨s, a⟩ := a; obtain ⟨t, b⟩ := b; /-> s : Finset ↥X1;  a : x✝ ∈ TW ↑s;  t : Finset ↥X1;  b : y✝ ∈ TW ↑t -/ exact ⟨s ∪ t, add_mem (TW_m (by simp) a) (TW_m (by simp) b)⟩
    --> t : ℝ;  hx✝ : x✝ ∈ Submodule.span ℝ (Set.range t5);  a : ∃ s, x✝ ∈ TW ↑s  ⊢ ∃ s, t • x✝ ∈ TW ↑s
    | smul t _ _ a => exact a.imp fun _ => Submodule.smul_mem _ _
    --> h : x✝ ∈ Set.range t5  ⊢ ∃ s, x✝ ∈ TW ↑s
    | mem _ h => obtain ⟨f, rfl⟩ := h; /-> f : Fin 5 → ↥X1  ⊢ ∃ s, t5 f ∈ TW ↑s -/ exact ⟨univ.image f, Submodule.subset_span ⟨f, by simp, rfl⟩⟩
  exact (k s).imp fun O h => TW_m h m
lemma TW_e {s F} (h : F ∈ TW s) (A B : BF5) (e : ∀ f g : Fin 5 → X1, (∀ i, f i ∈ s) → (∀ i, g i ∈ s) → A (t5 f) (t5 g) = B (t5 f) (t5 g)) : A F F = B F F := by
  refine LinearMap.eqOn_span (f := A F) (g := B F) ?_ h
  --> ⊢ Set.EqOn (⇑(A F)) (⇑(B F)) (t5 '' {f | ∀ (i : Fin 5), f i ∈ s})
  rintro _ ⟨g, b, rfl⟩
  --> g : Fin 5 → ↥X1;  b : g ∈ {f | ∀ (i : Fin 5), f i ∈ s}  ⊢ (A F) (t5 g) = (B F) (t5 g)
  refine LinearMap.eqOn_span (f := A.flip (t5 g)) (g := B.flip (t5 g)) ?_ h
  --> ⊢ Set.EqOn (⇑((LinearMap.flip A) (t5 g))) (⇑((LinearMap.flip B) (t5 g))) (t5 '' {f | ∀ (i : Fin 5), f i ∈ s})
  rintro _ ⟨f, a, rfl⟩; /-> f : Fin 5 → ↥X1;  a : f ∈ {f | ∀ (i : Fin 5), f i ∈ s}  ⊢ ((LinearMap.flip A) (t5 g)) (t5 f) = ((LinearMap.flip B) (t5 g)) (t5 f) -/ exact e f g a b
namespace OS
variable (O : OS)
def c5 (p : Fin 5 → ℕ) : X5 →ₗ[ℝ] ℝ := SF (t5 fun i => O.o (p i))
lemma ev2_t (x y : A1) : O.ev2 (fun a b => x a * y b) = tp (O.ev x) (O.ev y) := by
  rw [ev2_r, O.ev_ap x, lc, map_sum, LinearMap.sum_apply]; refine sum_congr rfl fun a _ => ?_
  --> a : ℕ;  x✝ : a ∈ range O.N  ⊢ (tp (O.o a)) (O.ev fun b => x a * y b) = (tp (x a • O.o a)) (O.ev y)
  rw [show (fun b => x a * y b) = x a • y from rfl]; /-> ⊢ (tp (O.o a)) (O.ev (x a • y)) = (tp (x a • O.o a)) (O.ev y) -/ simp only [map_smul, LinearMap.smul_apply]
section
variable {F : X5} (m : F ∈ TW O.WS) (i j k l n : Fin 5) (h : Function.Bijective ![i, j, k, l, n]) (p : ℕ → ℕ → ℕ → ℕ → ℕ → Fin 5 → ℕ) (hp : ∀ a b c d e, p a b c d e i = a ∧ p a b c d e j = b ∧ p a b c d e k = c ∧ p a b c d e l = d ∧ p a b c d e n = e)
include h hp
lemma c5_t (a b c d e f) : O.c5 (p a b c d e) (t5 f) = O.cf (f i) a * O.cf (f j) b * O.cf (f k) c * O.cf (f l) d * O.cf (f n) e := by
  rw [c5, S_t5, ← h.prod_comp, Fin.prod_univ_five]; /-> ⊢ (SF (O.o (p a b c d e (![i, j, k, l, n] 0)))) (f (![i, j, k, l, n] 0)) * (SF (O.o (p a b c d e (![i, j, k, l, n] 1)))) (f (![i, j, k, l, n] 1)) * (SF (O.o (p a b c d e (![i, j, k, l, n] 2)))) (f (![i, j, k, l, n] 2)) * (SF (O.o (p a b c d e (![i, j, k, l, n] 3)))) (f (![i, j, k, l, n] 3)) * (SF (O.o (p a b c d e (![i, j, k, l, n] 4)))) (f (![i, j, k, l, n] 4)) = … -/ simp [hp, cf]
include m
lemma sl1 (t) : h5 (Numerics.lp t - lm t) i F F = ∑ b ∈ range O.N, ∑ c ∈ range O.N, ∑ d ∈ range O.N, ∑ e ∈ range O.N, O.hA t (fun a => O.c5 (p a b c d e) F) (fun a => O.c5 (p a b c d e) F) := by
  let L (b c d e) : X5 →ₗ[ℝ] A1 := .pi fun a => O.c5 (p a b c d e)
  have q (b c d e f) : L b c d e (t5 f) = O.cf (f j) b • O.cf (f k) c • O.cf (f l) d • O.cf (f n) e • O.cf (f i) := by
    ext a; simp only [L, LinearMap.pi_apply, O.c5_t i j k l n h p hp, Pi.smul_apply, smul_eq_mul]; /-> a : ℕ  ⊢ O.cf (f i) a * O.cf (f j) b * O.cf (f k) c * O.cf (f l) d * O.cf (f n) e = O.cf (f j) b * (O.cf (f k) c * (O.cf (f l) d * (O.cf (f n) e * O.cf (f i) a))) -/ ring
  refine (TW_e m _ (∑ b ∈ range O.N, ∑ c ∈ range O.N, ∑ d ∈ range O.N, ∑ e ∈ range O.N, (O.hA t).compl₁₂ (L b c d e) (L b c d e)) fun f g x y => ?_).trans (by lap; /-> ⊢ ∑ x ∈ range O.N, ∑ x_1 ∈ range O.N, ∑ x_2 ∈ range O.N, ∑ d ∈ range O.N, ((LinearMap.compl₁₂ (O.hA t) (L x x_1 x_2 d) (L x x_1 x_2 d)) F) F = … -/ rfl)
  --> f g : Fin 5 → ↥X1;  x : ∀ (i : Fin 5), f i ∈ ↑O.WS;  y : ∀ (i : Fin 5), g i ∈ ↑O.WS
  --> ⊢ ((h5 (Numerics.lp t - lm t) i) (t5 f)) (t5 g) = ((∑ b ∈ range O.N, ∑ c ∈ range O.N, ∑ d ∈ range O.N, ∑ e ∈ range O.N, LinearMap.compl₁₂ (O.hA t) (L b c d e) (L b c d e)) (t5 f)) (t5 g)
  have : O.hA t (O.cf (f i)) (O.cf (g i)) = hh (Numerics.lp t - lm t) (f i) (g i) := by rw [hA, LinearMap.compl₁₂_apply, O.ev_cf (x i), O.ev_cf (y i)]; /-> ⊢ ((hL1 (Numerics.lp t - lm t)) (f i)) (g i) = hh (Numerics.lp t - lm t) (f i) (g i) -/ rfl
  rw [h5_t i j k l n h, mul_comm]; lap; simp only [mul_assoc, LinearMap.compl₁₂_apply, q, map_smul, LinearMap.smul_apply, this, smul_eq_mul]
  --> ⊢ (SF (f j)) (g j) * ((SF (f k)) (g k) * ((SF (f l)) (g l) * ((SF (f n)) (g n) * hh (Numerics.lp t - lm t) (f i) (g i)))) = ∑ x ∈ range O.N, ∑ x_1 ∈ range O.N, ∑ x_2 ∈ range O.N, ∑ d ∈ range O.N, O.cf (g j) x * (O.cf (g k) x_1 * (O.cf (g l) x_2 * (O.cf (g n) d * (O.cf (f j) x * (O.cf (f k) x_1 * (O.cf (f l) x_2 * (O.cf (f n) d * hh (Numerics.lp t - lm t) (f i) (g i))))))))
  simp only [O.pars (x _), sum_mul]; simp only [mul_sum]
  --> ⊢ ∑ x ∈ range O.N, ∑ x_1 ∈ range O.N, ∑ x_2 ∈ range O.N, ∑ i_1 ∈ range O.N, O.cf (f j) x * O.cf (g j) x * (O.cf (f k) x_1 * O.cf (g k) x_1 * (O.cf (f l) x_2 * O.cf (g l) x_2 * (O.cf (f n) i_1 * O.cf (g n) i_1 * …))) = …
  iterate 4 refine sum_congr rfl fun _ _ => ?_
  --> x✝⁶ : x✝⁷ ∈ range O.N;  x✝⁴ : x✝⁵ ∈ range O.N;  x✝² : x✝³ ∈ range O.N;  x✝ : x✝¹ ∈ range O.N
  --> ⊢ O.cf (f j) x✝⁷ * O.cf (g j) x✝⁷ * (O.cf (f k) x✝⁵ * O.cf (g k) x✝⁵ * (O.cf (f l) x✝³ * O.cf (g l) x✝³ * (O.cf (f n) x✝¹ * O.cf (g n) x✝¹ * …))) = O.cf (g j) x✝⁷ * (O.cf (g k) x✝⁵ * (O.cf (g l) x✝³ * (O.cf (g n) x✝¹ * (O.cf (f j) x✝⁷ * (O.cf (f k) x✝⁵ * (O.cf (f l) x✝³ * (O.cf (f n) x✝¹ * …)))))))
  ring
lemma sl2 : V5 i j F F = ∑ c ∈ range O.N, ∑ d ∈ range O.N, ∑ e ∈ range O.N, O.VA (fun a b => O.c5 (p a b c d e) F) (fun a b => O.c5 (p a b c d e) F) := by
  let L (c d e) : X5 →ₗ[ℝ] A2 := .pi fun a => .pi fun b => O.c5 (p a b c d e)
  have q (c d e f) : L c d e (t5 f) = O.cf (f k) c • O.cf (f l) d • O.cf (f n) e • (fun a b => O.cf (f i) a * O.cf (f j) b : A2) := by
    ext a b; simp only [L, LinearMap.pi_apply, O.c5_t i j k l n h p hp, Pi.smul_apply, smul_eq_mul]; /-> a b : ℕ  ⊢ O.cf (f i) a * O.cf (f j) b * O.cf (f k) c * O.cf (f l) d * O.cf (f n) e = O.cf (f k) c * (O.cf (f l) d * (O.cf (f n) e * (O.cf (f i) a * O.cf (f j) b))) -/ ring
  refine (TW_e m _ (∑ c ∈ range O.N, ∑ d ∈ range O.N, ∑ e ∈ range O.N, O.VA.compl₁₂ (L c d e) (L c d e)) fun f g x y => ?_).trans (by lap; /-> ⊢ ∑ x ∈ range O.N, ∑ x_1 ∈ range O.N, ∑ d ∈ range O.N, ((O.VA.compl₁₂ (L x x_1 d) (L x x_1 d)) F) F = … -/ rfl)
  --> f g : Fin 5 → ↥X1;  x : ∀ (i : Fin 5), f i ∈ ↑O.WS;  y : ∀ (i : Fin 5), g i ∈ ↑O.WS
  --> ⊢ ((V5 i j) (t5 f)) (t5 g) = ((∑ c ∈ range O.N, ∑ d ∈ range O.N, ∑ e ∈ range O.N, O.VA.compl₁₂ (L c d e) (L c d e)) (t5 f)) (t5 g)
  rw [V5_t i j k l n h, mul_comm]; lap; simp only [mul_assoc, VA, LinearMap.compl₁₂_apply, q, map_smul, LinearMap.smul_apply, ev2_t, O.ev_cf (x _), O.ev_cf (y _), smul_eq_mul]
  --> ⊢ (SF (f k)) (g k) * ((SF (f l)) (g l) * ((SF (f n)) (g n) * (V2 ((tp (f i)) (f j))) ((tp (g i)) (g j)))) = ∑ x ∈ range O.N, ∑ x_1 ∈ range O.N, ∑ d ∈ range O.N, O.cf (g k) x * (O.cf (g l) x_1 * (O.cf (g n) d * (O.cf (f k) x * (O.cf (f l) x_1 * (O.cf (f n) d * (V2 ((tp (f i)) (f j))) ((tp (g i)) (g j)))))))
  simp only [O.pars (x _), sum_mul]; simp only [mul_sum]
  --> ⊢ ∑ x ∈ range O.N, ∑ x_1 ∈ range O.N, ∑ i_1 ∈ range O.N, O.cf (f k) x * O.cf (g k) x * (O.cf (f l) x_1 * O.cf (g l) x_1 * (O.cf (f n) i_1 * O.cf (g n) i_1 * …)) = …
  iterate 3 refine sum_congr rfl fun _ _ => ?_
  --> x✝⁵ : ℕ;  x✝⁴ : x✝⁵ ∈ range O.N;  x✝³ : ℕ;  x✝² : x✝³ ∈ range O.N;  x✝¹ : ℕ;  x✝ : x✝¹ ∈ range O.N
  --> ⊢ O.cf (f k) x✝⁵ * O.cf (g k) x✝⁵ * (O.cf (f l) x✝³ * O.cf (g l) x✝³ * (O.cf (f n) x✝¹ * O.cf (g n) x✝¹ * …)) = O.cf (g k) x✝⁵ * (O.cf (g l) x✝³ * (O.cf (g n) x✝¹ * (O.cf (f k) x✝⁵ * (O.cf (f l) x✝³ * (O.cf (f n) x✝¹ * …)))))
  ring
end
lemma sl0 {F : X5} (m : F ∈ TW O.WS) : SF F F = ∑ a ∈ range O.N, ∑ b ∈ range O.N, ∑ c ∈ range O.N, ∑ d ∈ range O.N, ∑ e ∈ range O.N, O.c5 ![a, b, c, d, e] F ^ 2 := by
  refine (TW_e m _ (∑ a ∈ range O.N, ∑ b ∈ range O.N, ∑ c ∈ range O.N, ∑ d ∈ range O.N, ∑ e ∈ range O.N, (LinearMap.mul ℝ ℝ).compl₁₂ (O.c5 ![a, b, c, d, e]) (O.c5 ![a, b, c, d, e])) fun f g x y => ?_).trans (by lap; simp only [sq]; /-> ⊢ ∑ x ∈ range O.N, ∑ x_1 ∈ range O.N, ∑ x_2 ∈ range O.N, ∑ x_3 ∈ range O.N, ∑ d ∈ range O.N, (((LinearMap.mul ℝ ℝ).compl₁₂ (O.c5 ![x, x_1, x_2, x_3, d]) (O.c5 ![x, x_1, x_2, x_3, d])) F) F = ∑ x ∈ range O.N, ∑ x_1 ∈ range O.N, ∑ x_2 ∈ range O.N, ∑ x_3 ∈ range O.N, ∑ x_4 ∈ range O.N, (O.c5 ![x, x_1, x_2, x_3, x_4]) F * (O.c5 ![x, x_1, x_2, x_3, x_4]) F -/ rfl)
  --> f g : Fin 5 → ↥X1;  x : ∀ (i : Fin 5), f i ∈ ↑O.WS;  y : ∀ (i : Fin 5), g i ∈ ↑O.WS
  --> ⊢ (SF (t5 f)) (t5 g) = ((∑ a ∈ range O.N, ∑ b ∈ range O.N, ∑ c ∈ range O.N, ∑ d ∈ range O.N, ∑ e ∈ range O.N, (LinearMap.mul ℝ ℝ).compl₁₂ (O.c5 ![a, b, c, d, e]) (O.c5 ![a, b, c, d, e])) (t5 f)) (t5 g)
  rw [S_t5, Fin.prod_univ_five]; lap; simp only [mul_assoc, LinearMap.compl₁₂_apply, LinearMap.mul_apply', O.c5_t 0 1 2 3 4 (by decide) (fun a b c d e => ![a, b, c, d, e]) (by simp)]
  --> ⊢ (SF (f 0)) (g 0) * ((SF (f 1)) (g 1) * ((SF (f 2)) (g 2) * ((SF (f 3)) (g 3) * (SF (f 4)) (g 4)))) = ∑ x ∈ range O.N, ∑ x_1 ∈ range O.N, ∑ x_2 ∈ range O.N, ∑ x_3 ∈ range O.N, ∑ d ∈ range O.N, O.cf (f 0) x * (O.cf (f 1) x_1 * (O.cf (f 2) x_2 * (O.cf (f 3) x_3 * (O.cf (f 4) d * (O.cf (g 0) x * (O.cf (g 1) x_1 * (O.cf (g 2) x_2 * (O.cf (g 3) x_3 * O.cf (g 4) d))))))))
  simp only [O.pars (x _), sum_mul]; simp only [mul_sum]
  --> ⊢ ∑ x ∈ range O.N, ∑ x_1 ∈ range O.N, ∑ x_2 ∈ range O.N, ∑ x_3 ∈ range O.N, ∑ i ∈ range O.N, O.cf (f 0) x * O.cf (g 0) x * (O.cf (f 1) x_1 * O.cf (g 1) x_1 * (O.cf (f 2) x_2 * O.cf (g 2) x_2 * (O.cf (f 3) x_3 * O.cf (g 3) x_3 * (O.cf (f 4) i * O.cf (g 4) i)))) = …
  iterate 5 refine sum_congr rfl fun _ _ => ?_
  --> x✝⁹ : ℕ;  x✝⁸ : x✝⁹ ∈ range O.N;  x✝⁷ : ℕ;  x✝⁶ : x✝⁷ ∈ range O.N;  x✝⁵ : ℕ;  x✝⁴ : x✝⁵ ∈ range O.N
  --> x✝³ : ℕ;  x✝² : x✝³ ∈ range O.N;  x✝¹ : ℕ;  x✝ : x✝¹ ∈ range O.N
  --> ⊢ O.cf (f 0) x✝⁹ * O.cf (g 0) x✝⁹ * (O.cf (f 1) x✝⁷ * O.cf (g 1) x✝⁷ * (O.cf (f 2) x✝⁵ * O.cf (g 2) x✝⁵ * (O.cf (f 3) x✝³ * O.cf (g 3) x✝³ * (O.cf (f 4) x✝¹ * O.cf (g 4) x✝¹)))) = O.cf (f 0) x✝⁹ * (O.cf (f 1) x✝⁷ * (O.cf (f 2) x✝⁵ * (O.cf (f 3) x✝³ * (O.cf (f 4) x✝¹ * (O.cf (g 0) x✝⁹ * (O.cf (g 1) x✝⁷ * (O.cf (g 2) x✝⁵ * (O.cf (g 3) x✝³ * O.cf (g 4) x✝¹))))))))
  ring
end OS
def hfv (g : X1) : X5 := tN fun i => if i = 2 then g else ob (i % 3)
def aV (k : ℕ) : X5 := lc nB (Av k) fun b => hfv (ob b)
def Low5 (k : ℕ) (F : X5) : Prop := 12 * bq nA (MM k) (fun j => SF (aV j) F) (fun j => SF (aV j) F) + En k * SF F F ≤ H5 (Numerics.lp k - lm k) F F
lemma lowT (hF : Facts) {k F} (hk : k < 4) (h : F ∈ TS) (x : F ∈ XA) : Low5 k F := by
  obtain ⟨O, m⟩ := exO hF h
  --> O : OS;  m : F ∈ TW ↑O.WS
  have s (i j : Fin 5) (h : i ≠ j ∧ (i.val < 3 ↔ j.val < 3)) (p q : Fin 5 → ℕ) (e : ∀ n, q (Equiv.swap i j n) = p n) : O.c5 p F = -O.c5 q F := by
    have := SF_pe (Equiv.swap i j) (t5 fun i => O.o (q i)) F
    --> this : (SF ((pe (Equiv.swap i j)) (t5 fun i => O.o (q i)))) ((pe (Equiv.swap i j)) F) = (SF (t5 fun i => O.o (q i))) F
    rw [x i j h, pe_t, map_smul] at this; simp only [e, smul_eq_mul] at this; unfold OS.c5; /-> this : -1 * (SF (t5 fun i => O.o (p i))) F = (SF (t5 fun i => O.o (q i))) F  ⊢ (SF (t5 fun i => O.o (p i))) F = -(SF (t5 fun i => O.o (q i))) F -/ linarith
  let P : AS := ⟨fun a b c d e => O.c5 ![a, b, c, d, e] F, fun _ _ _ _ _ => s 0 1 (by decide) _ _ fun n => by fin_cases n <;> rfl, fun _ _ _ _ _ => s 1 2 (by decide) _ _ fun n => by fin_cases n <;> rfl, fun _ _ _ _ _ => s 3 4 (by decide) _ _ fun n => by fin_cases n <;> rfl⟩
  have u (j) : dot (Av j) P.u = SF (aV j) F := by
    have := nB2' hF
    --> this : 2 ≤ nB
    rw [aV, lc_l]; refine sum_congr rfl fun b h => congrArg (fun f => Av j b * SF (t5 f) F) (funext fun i => ?_)
    --> b : ℕ;  h : b ∈ range nB;  i : Fin 5
    --> ⊢ O.o (![0, 1, b, 0, 1] i) = (fun i => if i = 2 then ob b else ob (i % 3)) ↑i
    fin_cases i <;> simp [O.eq 0 (by omega), O.eq 1 (by omega), O.eq b (mem_range.1 h)]
  have K := P.five O hk
  simp only [u] at K; simp only [AS.NS, AS.AU, AS.AD, AS.PU, AS.PM, AS.PD, P] at K
  rw [← O.sl0 m, ← O.sl1 m 0 1 2 3 4 (by decide) (fun a b c d e => ![a, b, c, d, e]) (by simp), ← O.sl1 m 3 0 1 2 4 (by decide) (fun d a b c e => ![a, b, c, d, e]) (by simp),
    ← O.sl2 m 0 1 2 3 4 (by decide) (fun a b c d e => ![a, b, c, d, e]) (by simp), ← O.sl2 m 0 3 1 2 4 (by decide) (fun a d b c e => ![a, b, c, d, e]) (by simp), ← O.sl2 m 3 4 0 1 2 (by decide) (fun d e a b c => ![a, b, c, d, e]) (by simp)] at K
  --> K : (12 * bq nA (MM k) (fun j => (SF (aV j)) F) fun j => (SF (aV j)) F) + En k * (SF F) F ≤ 3 * ((h5 (Numerics.lp k - lm k) 0) F) F + 2 * ((h5 (Numerics.lp k - lm k) 3) F) F + 3 * ((V5 0 1) F) F + 6 * ((V5 0 3) F) F + ((V5 3 4) F) F
  refine K.trans_eq ?_
  --> ⊢ 3 * ((h5 (Numerics.lp k - lm k) 0) F) F + 2 * ((h5 (Numerics.lp k - lm k) 3) F) F + 3 * ((V5 0 1) F) F + 6 * ((V5 0 3) F) F + ((V5 3 4) F) F = ((H5 (Numerics.lp k - lm k)) F) F
  generalize Numerics.lp k - lm k = l
  --> l : ℝ
  --> ⊢ 3 * ((h5 l 0) F) F + 2 * ((h5 l 3) F) F + 3 * ((V5 0 1) F) F + 6 * ((V5 0 3) F) F + ((V5 3 4) F) F = ((H5 l) F) F
  have a (i j : Fin 5) (h : i ≠ j ∧ (i.val < 3 ↔ j.val < 3)) : h5 l j F F = h5 l i F F := by
    have := h5_pe (Equiv.swap i j) l i F F
    --> this : ((h5 l i) ((pe (Equiv.swap i j)) F)) ((pe (Equiv.swap i j)) F) = ((h5 l ((Equiv.swap i j) i)) F) F
    rw [x i j h, Equiv.swap_apply_left] at this; simp only [map_smul, LinearMap.smul_apply, smul_eq_mul] at this; /-> this : -1 * (-1 * ((h5 l i) F) F) = ((h5 l j) F) F -/ linarith
  have b (i j p q r t : Fin 5) (h : (i ≠ j ∧ (i.val < 3 ↔ j.val < 3)) ∧ Equiv.swap i j p = r ∧ Equiv.swap i j q = t) : V5 r t F F = V5 p q F F := by
    have := V5_pe (Equiv.swap i j) p q F F
    --> this : ((V5 p q) ((pe (Equiv.swap i j)) F)) ((pe (Equiv.swap i j)) F) = ((V5 ((Equiv.swap i j) p) ((Equiv.swap i j) q)) F) F
    rw [x i j h.1, h.2.1, h.2.2] at this; simp only [map_smul, LinearMap.smul_apply, smul_eq_mul] at this; /-> this : -1 * (-1 * ((V5 p q) F) F) = ((V5 r t) F) F -/ linarith
  simp only [H5_ap, Fin.sum_univ_five, Fin.reduceAdd]
  --> ⊢ … = ((h5 l 0) F) F + (((V5 0 1) F) F + ((V5 0 2) F) F) + (((h5 l 1) F) F + (((V5 1 2) F) F + ((V5 1 3) F) F)) + (((h5 l 2) F) F + (((V5 2 3) F) F + ((V5 2 4) F) F)) + (((h5 l 3) F) F + (((V5 3 4) F) F + ((V5 3 0) F) F)) + (((h5 l 4) F) F + (((V5 4 0) F) F + ((V5 4 1) F) F))
  linarith only [a 0 1 (by decide), a 0 2 (by decide), a 3 4 (by decide), b 1 2 0 1 0 2 (by decide), b 0 1 0 2 1 2 (by decide), b 0 1 0 3 1 3 (by decide), b 0 2 0 3 2 3 (by decide), b 3 4 2 3 2 4 (by decide), V5_c 0 3 F F, b 3 4 3 0 4 0 (by decide), b 0 1 4 0 4 1 (by decide)]
lemma lower5 (hF : Facts) {k F} (hk : k < 4) (x : F ∈ XA) : Low5 k F := by
  have L {v f} (c : Conv v f) (h : ∀ n, Low5 k (v n)) : Low5 k f := by
    have a (j) := ctS (.const (aV j)) c
    --> a : ∀ (j : ℕ), Tendsto (fun n => (SF (aV j)) (v n)) atTop (𝓝 ((SF (aV j)) f))
    exact le_of_tendsto_of_tendsto' (((tendsto_finset_sum _ fun i _ => tendsto_finset_sum _ fun j _ => ((a i).mul_const _).mul (a j)).const_mul 12).add ((ctS c c).const_mul _)) (ctH _ c c) h
  rw [← As_id x]
  --> ⊢ Low5 k (As ((1 / 12) • F))
  obtain ⟨v, a, c⟩ := cut ((1 / 12 : ℝ) • F)
  --> v : ℕ → ↥X5;  a : ∀ (n : ℕ), v n ∈ CS5;  c : Conv v ((1 / 12) • F)
  refine L c.as fun n => ?_
  --> n : ℕ  ⊢ Low5 k (As (v n))
  obtain ⟨w, b, d⟩ := dens (a n)
  --> w : ℕ → ↥X5;  b : ∀ (n : ℕ), w n ∈ TS;  d : Conv w (v n)
  exact L d.as fun m => lowT hF hk (As_TS (b m)) (As_mem _)
lemma bes5 (hF : Facts) {F} (x : F ∈ XA) : 12 * 0.9999 * bq nA kd (fun j => SF (aV j) F) (fun j => SF (aV j) F) ≤ SF F F := by
  obtain ⟨u, e⟩ : ∃ u : ℕ → ℝ, ∀ b, SF (hfv (ob b)) F = u b := ⟨_, fun _ => rfl⟩
  have p := psd_bq (fact% hF 10).2.2 u
  --> p : 0 ≤ bq nB (fun a b => kd a b - 0.9999 * ∑ k ∈ range nA, Av k a * Av k b) u u
  rw [bq_sub, bq_mul, bq_sum, bq_kd] at p; simp only [bq_one] at p
  --> p : 0 ≤ ∑ i ∈ range nB, u i * u i - 0.9999 * ∑ x ∈ range nA, (∑ i ∈ range nB, Av x i * u i) * ∑ i ∈ range nB, Av x i * u i
  simp only [bq_kd, aV, lc_l, e]
  --> ⊢ 12 * 0.9999 * ∑ i ∈ range nA, (∑ x ∈ range nB, Av i x * u x) * ∑ x ∈ range nB, Av i x * u x ≤ (SF F) F
  have n := nB2' hF
  --> n : 2 ≤ nB
  have l : hfv (lc nB u ob) = lc nB u fun b => hfv (ob b) := by
    ext y; simp [hfv, tN, lc, t5_ap, Fin.prod_univ_five, mul_sum, sum_mul]; /-> y : E5  ⊢ ∑ i ∈ range nB, ↑(ob 0) (y 0) * ↑(ob 1) (y 1) * (u i * ↑(ob i) (y 2)) * ↑(ob 0) (y 3) * ↑(ob 1) (y 4) = ∑ x ∈ range nB, u x * (↑(ob 0) (y 0) * ↑(ob 1) (y 1) * ↑(ob x) (y 2) * ↑(ob 0) (y 3) * ↑(ob 1) (y 4)) -/ exact sum_congr rfl fun _ _ => by ring
  have a : SF (hfv (lc nB u ob)) F = ∑ i ∈ range nB, u i * u i := by simp only [l, lc_l, e]
  have b : SF (lc nB u ob) (lc nB u ob) = ∑ i ∈ range nB, u i * u i := by
    rw [lc_B, ← bq_kd]; /-> ⊢ bq nB (fun i j => (SF (ob i)) (ob j)) u u = bq nB kd u u -/ exact sum_congr rfl fun i h => sum_congr rfl fun j k => by simp only [S_o hF (mem_range.1 h) (mem_range.1 k)]
  clear l; generalize lc nB u ob = g at a b
  --> g : ↥X1;  a : (SF (hfv g)) F = ∑ i ∈ range nB, u i * u i;  b : (SF g) g = ∑ i ∈ range nB, u i * u i
  have c : SF (hfv g) (As (hfv g)) ≤ SF g g := by
    have z : 0 < nB := by omega
    rw [hfv, As_tN]; simp only [map_sum, map_smul, tN, S_t5, Fin.prod_univ_five]
    simp [sum_range_succ, pm, sg, S_o hF z z, S_o hF z n, S_o hF n z, S_o hF n n, kd, SF_s g (ob _)]
    --> ⊢ -((SF (ob 1)) g * (SF (ob 1)) g) ≤ (SF (ob 0)) g * (SF (ob 0)) g
    linarith [mul_self_nonneg (SF (ob 0) g), mul_self_nonneg (SF (ob 1) g)]
  have := SF_p (F + (-1 : ℝ) • As (hfv g))
  --> this : 0 ≤ (SF (F + -1 • As (hfv g))) (F + -1 • As (hfv g))
  simp only [map_add, map_smul, LinearMap.add_apply, LinearMap.smul_apply, smul_eq_mul, SF_s F (As _), As_B SF SF_pe _ x, As_B SF SF_pe _ (As_mem _)] at this
  --> this : 0 ≤ (SF F) F + -1 * (12 * (SF (hfv g)) F) + -1 * (12 * (SF (hfv g)) F + -1 * (12 * (SF (hfv g)) (As (hfv g))))
  linarith

end FileLo

section FileTr
set_option synthInstance.maxSize 2000
def eri (f g h k : X1) : ℝ := V2 (tp f h) (tp g k)
lemma eri1 (f g h k) : eri f g h k = eri g f h k := by simp only [eri, V2, W2_ap, tp_ap]; /-> ⊢ ∫ (z : SP), ‖z.1 - z.2‖⁻¹ * (↑f z.1 * ↑h z.2 * (↑g z.1 * ↑k z.2)) = ∫ (z : SP), ‖z.1 - z.2‖⁻¹ * (↑g z.1 * ↑h z.2 * (↑f z.1 * ↑k z.2)) -/ exact icg fun _ => by ring
lemma eri2 (f g h k) : eri f g h k = eri h k f g := by rw [eri, ← sw_tp, V2_sw, sw_tp, eri]
lemma eri3 (f g h k) : eri f g h k = eri f g k h := by rw [eri2, eri1, eri2]
def gT (p : ℕ) : X1 := gX (tO + p)
def tC (c : ℕ) : X1 := lc nT (tcm c) gT
def tF (l a : ℕ) : X1 := lc nT (tf l a) gT
def Ln (L : X1 → ℝ) : Prop := ∀ c x : ℕ → ℝ, (∀ p < nT, x p = L (gT p)) → ∑ p ∈ range nT, c p * x p = L (lc nT c gT)
lemma ln0 (L : X1 →ₗ[ℝ] ℝ) : Ln L := fun c x h => by rw [lc_r]; /-> ⊢ ∑ p ∈ range nT, c p * x p = ∑ i ∈ range nT, c i * L (gT i) -/ exact sum_congr rfl fun p k => by rw [h p (mem_range.1 k)]
lemma ln4 (f g h) : Ln fun k => eri f g h k := ln0 (V2 (tp f h) ∘ₗ tp g)
lemma ln3 (f g k) : Ln fun h => eri f g h k := by simp only [eri3 f g _ k]; /-> ⊢ Ln fun h => eri f g k h -/ exact ln4 _ _ _
lemma ln2 (f h k) : Ln fun g => eri f g h k := by simp only [eri2 f _ h k]; /-> ⊢ Ln fun g => eri h k f g -/ exact ln4 _ _ _
lemma ln1 (g h k) : Ln fun f => eri f g h k := by simp only [eri2 _ g h k]; /-> ⊢ Ln fun f => eri h k f g -/ exact ln3 _ _ _
lemma tF_c {l} (h : l < 6) (a) : tF l a = tC l := by simp only [tF, tC, lc, tf, if_pos h]
lemma tF_o {l} (h : ¬l < 6) (k : ¬l % 2 = 0) (a) : tF l a = lc nT (tdn (l / 2) a) gT := by simp only [tF, lc, tf, if_neg h, if_neg k]
lemma tf_dl {l a} (X : ℕ → ℝ) (h : 6 ≤ l) (k : l % 2 = 0) (m : twi (l / 2) a < nT) : X (twi (l / 2) a) = ∑ p ∈ range nT, tf l a p * X p := by
  simp [tf, not_lt.2 h, k, kd, m]
lemma O3_eq (o l r a b) : O3 o l r a b = ∑ p ∈ range nT, tf l a p * O2 o r b p := by
  unfold O3; split_ifs with h
  --> h : 6 ≤ l ∧ l % 2 = 0 ∧ twi (l / 2) a < nT
  --> ⊢ O2 o r b (twi (l / 2) a) = ∑ p ∈ range nT, tf l a p * O2 o r b p
  exacts [tf_dl _ (by tauto) (by tauto) (by tauto), rfl]
lemma Vh_eq (t r b q) : Vh t r b q = ∑ p ∈ range nT, tf r b p * Vt t q p := by
  unfold Vh; split_ifs with h
  --> h : 6 ≤ r ∧ r % 2 = 0 ∧ twi (r / 2) b < nT
  --> ⊢ Vt t q (twi (r / 2) b) = ∑ p ∈ range nT, tf r b p * Vt t q p
  exacts [tf_dl _ (by tauto) (by tauto) (by tauto), rfl]
lemma O3_B {o} (B : BF1) (h : ∀ p q, O1 o p q = B (gT p) (gT q)) (l r a b) : B (tF l a) (tF r b) = O3 o l r a b :=
  (ln0 (B.flip (tF r b)) _ _ fun p _ => ln0 (B (gT p)) _ _ fun q _ => h p q).symm.trans (O3_eq ..).symm
lemma O3_0 (l r a b) : SF (tF l a) (tF r b) = O3 0 l r a b := O3_B _ (by simp [O1, gT, S_g]) ..
lemma O3_1 (l r a b) : PF (tF l a) (tF r b) = O3 1 l r a b := O3_B _ (by simp [O1, gT, P_g]) ..
lemma O3_2 (l r a b) : hh 0 (tF l a) (tF r b) = O3 2 l r a b := by
  rw [← O3_B (T1 + (-4 : ℝ) • UF 0 + (-4 : ℝ) • UF 1 + (-1 : ℝ) • UF 2)]
  --> ⊢ hh 0 (tF l a) (tF r b) = ((T1 + -4 • UF 0 + -4 • UF 1 + -1 • UF 2) (tF l a)) (tF r b)
  · unfold hh; lap; /-> ⊢ (T1 (tF l a)) (tF r b) - 4 * ((UF 0) (tF l a)) (tF r b) - 4 * ((UF 1) (tF l a)) (tF r b) - ((UF 2) (tF l a)) (tF r b) + 0 * (PF (tF l a)) (tF r b) = (T1 (tF l a)) (tF r b) + -4 * ((UF 0) (tF l a)) (tF r b) + -4 * ((UF 1) (tF l a)) (tF r b) + -1 * ((UF 2) (tF l a)) (tF r b) -/ ring
  --> ⊢ ∀ (p q : ℕ), O1 2 p q = ((T1 + -4 • UF 0 + -4 • UF 1 + -1 • UF 2) (gT p)) (gT q)
  intro p q; lap; simp [O1, gT, T_g, U_g]; /-> p q : ℕ  ⊢ prim 3 (tO + p) (tO + q) - 4 * prim 0 (tO + p) (tO + q) - 4 * prim 1 (tO + p) (tO + q) - prim 2 (tO + p) (tO + q) = prim 3 (tO + p) (tO + q) + -(4 * prim 0 (tO + p) (tO + q)) + -(4 * prim 1 (tO + p) (tO + q)) + -prim 2 (tO + p) (tO + q) -/ ring
def Jx (x c d : ℕ) (f g : X1) : ℝ := if x = 0 then eri f g (tC c) (tC d) else eri (tC c) g f (tC d)
lemma lnR (x c d f) : Ln fun g => Jx x c d f g := by unfold Jx; /-> ⊢ Ln fun g => if x = 0 then eri f g (tC c) (tC d) else eri (tC c) g f (tC d) -/ split_ifs <;> exact ln2 _ _ _
lemma lnL (x c d g) : Ln fun f => Jx x c d f g := by unfold Jx; split_ifs; /-> h✝ : x = 0  ⊢ Ln fun f => eri f g (tC c) (tC d) -/ exacts [ln1 _ _ _, ln3 _ _ _]
def PW (l0 l1 l2 l3 l4 m0 m1 m2 m3 m4 : ℕ) : ℝ := ∑ a ∈ range nK, ∑ b ∈ range nK, w3 l2 l3 l4 m2 m3 m4 a b * eri (tF l0 a) (tF m0 b) (tF l1 a) (tF m1 b)
def Gd (l0 l1 l2 l3 l4 : ℕ) : Prop := l0 < 2 * nH ∧ l1 < 2 * nH ∧ (6 ≤ l0 ∧ 6 ≤ l1 → l0 / 2 = l1 / 2 ∧ l0 ≠ l1 ∧ l2 < 6 ∧ l3 < 6 ∧ l4 < 6)
def rawT (t s : ℕ) : X5 := ∑ a ∈ range nK, tN fun i => tF (lq t s i) a
def termT (t : ℕ) : X5 := As (rawT t 0)
lemma lq0 (t i) : lq t 0 i = lab t (pm 0 (i % 5)) := rfl
lemma termT_eq (t) : termT t = ∑ s ∈ range 12, sg s • rawT t s := by
  have k : ∀ s < 12, ∀ i < 5, pm 0 (pm s i % 5) = pm s i := by decide +kernel
  simp only [termT, rawT, map_sum, As_tN, smul_sum]; rw [sum_comm]; refine sum_congr rfl fun s h => ?_
  --> s : ℕ;  h : s ∈ range 12
  --> ⊢ (∑ x ∈ range nK, sg s • tN fun i => tF (lq t 0 (pm s (i % 5))) x) = ∑ x ∈ range nK, sg s • tN fun i => tF (lq t s i) x
  simp only [lq, k s (mem_range.1 h) _ (Nat.mod_lt _ (by decide : 0 < 5))]
section
variable (hF : Facts)
include hF
lemma ER_eq {p q r s} (a : p < nT) (b : q < nT) (c : r < nT) (d : s < nT) : ER (tx p q) (tx r s) = eri (gT p) (gT q) (gT r) (gT s) := by
  have k {p q r s} (a : p < nT) (b : q < nT) (c : r < nT) (d : s < nT) (l : tx r s ≤ tx p q) : EQ (tx p q) (tx r s) = eri (gT p) (gT q) (gT r) (gT s) := by
    obtain ⟨u, v⟩ := (fact% hF 7) p a q b
    --> u : tx p q < 2 * nU
    --> v : un1 (tx p q) = tO + p ∧ un2 (tx p q) = tO + q ∨ un1 (tx p q) = tO + q ∧ un2 (tx p q) = tO + p
    obtain ⟨_, w⟩ := (fact% hF 7) r c s d
    --> left✝ : tx r s < 2 * nU
    --> w : un1 (tx r s) = tO + r ∧ un2 (tx r s) = tO + s ∨ un1 (tx r s) = tO + s ∧ un2 (tx r s) = tO + r
    have : EQ (tx p q) (tx r s) = Numerics.V2 (tx p q) (tx r s) := by
      simp only [EQ, EP]; split_ifs
      --> h✝ : tx p q < nU  ⊢ Numerics.V2 (tx p q) (tx r s) = Numerics.V2 (tx p q) (tx r s)
      · rfl
      --> h✝¹ : ¬tx p q < nU;  h✝ : 2 * nU - tx r s ≤ 2 * nU - 1 - tx p q
      --> ⊢ Numerics.V2 (2 * nU - 1 - tx p q) (2 * nU - tx r s) = Numerics.V2 (tx p q) (tx r s)
      · omega
      --> h✝¹ : ¬tx p q < nU;  h✝ : ¬2 * nU - tx r s ≤ 2 * nU - 1 - tx p q
      --> ⊢ Numerics.V2 (2 * nU - 1 - (2 * nU - 1 - tx p q)) (2 * nU - (2 * nU - tx r s)) = Numerics.V2 (tx p q) (tx r s)
      · congr 1 <;> omega
    have V (a b c d) : V4 a b c d = eri (gX a) (gX b) (gX c) (gX d) := (V_g a c b d).symm
    rw [this, Numerics.V2, V]; unfold gT
    --> ⊢ eri (gX (un1 (tx p q))) (gX (un2 (tx p q))) (gX (un1 (tx r s))) (gX (un2 (tx r s))) = eri (gX (tO + p)) (gX (tO + q)) (gX (tO + r)) (gX (tO + s))
    rcases v with v | v <;> rcases w with w | w <;> rw [v.1, v.2, w.1, w.2]
    --> v : un1 (tx p q) = tO + p ∧ un2 (tx p q) = tO + q;  w : un1 (tx r s) = tO + s ∧ un2 (tx r s) = tO + r
    --> ⊢ eri (gX (tO + p)) (gX (tO + q)) (gX (tO + s)) (gX (tO + r)) = …
    exacts [eri3 .., eri1 .., (eri1 ..).trans (eri3 ..)]
  unfold ER; split_ifs with h
  --> h : tx r s ≤ tx p q  ⊢ EQ (tx p q) (tx r s) = eri (gT p) (gT q) (gT r) (gT s)
  exacts [k a b c d h, (k c d a b (by omega)).trans (eri2 ..)]
lemma twi_lt {l a} (h : l < 2 * nH) (k : a < nK) : twi (l / 2) a < nT := (fact% hF 8).1 _ (by omega) a k
lemma tF_e {l a} (p : l < 2 * nH) (q : a < nK) (h : ¬l < 6) (k : l % 2 = 0) : tF l a = gT (twi (l / 2) a) := by
  simp only [tF, lc, tf, if_neg h, if_pos k]; /-> ⊢ ∑ x ∈ range nT, kd (twi (l / 2) a) x • gT x = gT (twi (l / 2) a) -/ simp [kd, twi_lt hF p q]
lemma JK_eq (x c d) {p q} (a : p < nT) (b : q < nT) : JK x c d p q = Jx x c d (gT p) (gT q) := by
  have k {p q r} (a : p < nT) (b : q < nT) (c : r < nT) : Ei p q r d = eri (gT p) (gT q) (gT r) (tC d) := by
    unfold Ei Eh; split_ifs
    --> h✝ : q ≤ p  ⊢ ∑ s ∈ range nT, tcm d s * ER (tx p q) (tx r s) = eri (gT p) (gT q) (gT r) (tC d)
    · exact ln4 _ _ _ _ _ fun s h => ER_eq hF a b c h
    --> h✝¹ : ¬q ≤ p;  h✝ : p ≤ q
    --> ⊢ ∑ s ∈ range nT, tcm d s * ER (tx q p) (tx r s) = eri (gT p) (gT q) (gT r) (tC d)
    · rw [eri1]; /-> ⊢ ∑ s ∈ range nT, tcm d s * ER (tx q p) (tx r s) = eri (gT q) (gT p) (gT r) (tC d) -/ exact ln4 _ _ _ _ _ fun s h => ER_eq hF b a c h
    --> h✝¹ : ¬q ≤ p;  h✝ : ¬p ≤ q  ⊢ 0 = eri (gT p) (gT q) (gT r) (tC d)
    omega
  unfold JK Jx; split_ifs
  --> h✝ : x = 0  ⊢ ∑ x ∈ range nT, tcm c x * Ei p q x d = eri (gT p) (gT q) (tC c) (tC d)
  exacts [ln3 _ _ _ _ _ fun r h => k a b h, ln1 _ _ _ _ _ fun r h => k h b a]
lemma Jf_Jx (x c d) {l a r b} (hl : l < 2 * nH) (ha : a < nK) (hr : r < 2 * nH) (hb : b < nK) : Numerics.Jf x c d l a r b = Jx x c d (tF l a) (tF r b) := by
  have e (c d) {l a r b} (hl : l < 2 * nH) (ha : a < nK) (hr : r < 2 * nH) (hb : b < nK) : Je x c d l a r b = Jx x c d (tF l a) (tF r b) := by
    have k (p) (h : p < nT) : Jh x c d r b p = Jx x c d (gT p) (tF r b) := by
      unfold Jh; split_ifs with u v
      --> u : r < 6  ⊢ Jb x c d r p = Jx x c d (gT p) (tF r b)
      · rw [tF_c u]; /-> ⊢ Jb x c d r p = Jx x c d (gT p) (tC r) -/ exact lnR _ _ _ _ _ _ fun q k => JK_eq hF x c d h k
      --> u : ¬r < 6;  v : r % 2 = 0  ⊢ JK x c d p (twi (r / 2) b) = Jx x c d (gT p) (tF r b)
      · rw [tF_e hF hr hb u v]; /-> ⊢ JK x c d p (twi (r / 2) b) = Jx x c d (gT p) (gT (twi (r / 2) b)) -/ exact JK_eq hF x c d h (twi_lt hF hr hb)
      --> u : ¬r < 6;  v : ¬r % 2 = 0  ⊢ Jg x c d (r / 2) b p = Jx x c d (gT p) (tF r b)
      · rw [tF_o u v]; /-> ⊢ Jg x c d (r / 2) b p = Jx x c d (gT p) (lc nT (tdn (r / 2) b) gT) -/ exact lnR _ _ _ _ _ _ fun q k => JK_eq hF x c d h k
    unfold Je; split_ifs with u v
    --> u : l < 6  ⊢ Jc x c d l r b = Jx x c d (tF l a) (tF r b)
    · rw [tF_c u]; /-> ⊢ Jc x c d l r b = Jx x c d (tC l) (tF r b) -/ exact lnL _ _ _ _ _ _ k
    --> u : ¬l < 6;  v : l % 2 = 0  ⊢ Jh x c d r b (twi (l / 2) a) = Jx x c d (tF l a) (tF r b)
    · rw [tF_e hF hl ha u v]; /-> ⊢ Jh x c d r b (twi (l / 2) a) = Jx x c d (gT (twi (l / 2) a)) (tF r b) -/ exact k _ (twi_lt hF hl ha)
    --> u : ¬l < 6;  v : ¬l % 2 = 0
    --> ⊢ ∑ p ∈ range nT, tdn (l / 2) a p * Jh x c d r b p = Jx x c d (tF l a) (tF r b)
    · rw [tF_o u v]; /-> ⊢ ∑ p ∈ range nT, tdn (l / 2) a p * Jh x c d r b p = Jx x c d (lc nT (tdn (l / 2) a) gT) (tF r b) -/ exact lnL _ _ _ _ _ _ k
  unfold Numerics.Jf; split_ifs
  --> h✝ : l < 6 ∨ l % 2 = 0  ⊢ Je x c d l a r b = Jx x c d (tF l a) (tF r b)
  · exact e c d hl ha hr hb
  --> h✝ : ¬(l < 6 ∨ l % 2 = 0)  ⊢ Je x d c r b l a = Jx x c d (tF l a) (tF r b)
  rw [e d c hr hb hl ha]; unfold Jx; split_ifs
  --> h✝ : x = 0  ⊢ eri (tF r b) (tF l a) (tC d) (tC c) = eri (tF l a) (tF r b) (tC c) (tC d)
  · rw [eri1, eri3]
  --> h✝ : ¬x = 0  ⊢ eri (tC d) (tF l a) (tF r b) (tC c) = eri (tC c) (tF r b) (tF l a) (tC d)
  · rw [eri1, eri3, eri2]
lemma PT_eq {l0 l1 l2 l3 l4} (g : Gd l0 l1 l2 l3 l4) (h : 6 ≤ l0 ∧ 6 ≤ l1) (m0 m1 m2 m3 m4) : (if l0 % 2 = 0 then PT (l0 / 2) l2 l3 l4 m0 m1 m2 m3 m4 else PT (l0 / 2) l2 l3 l4 m1 m0 m2 m3 m4) = PW l0 l1 l2 l3 l4 m0 m1 m2 m3 m4 := by
  obtain ⟨g0, g1, g⟩ := g; obtain ⟨e, n, g2, g3, g4⟩ := g h
  --> g0 : l0 < 2 * nH;  g1 : l1 < 2 * nH
  --> g : 6 ≤ l0 ∧ 6 ≤ l1 → l0 / 2 = l1 / 2 ∧ l0 ≠ l1 ∧ l2 < 6 ∧ l3 < 6 ∧ l4 < 6;  e : l0 / 2 = l1 / 2
  --> n : l0 ≠ l1;  g2 : l2 < 6;  g3 : l3 < 6;  g4 : l4 < 6
  have k (l r m0 m1) (p : l < 2 * nH) (u : ¬l < 6) (v : l % 2 = 0) (w : r = l + 1) : PT (l / 2) l2 l3 l4 m0 m1 m2 m3 m4 = PW l r l2 l3 l4 m0 m1 m2 m3 m4 := by
    have W (a b) : w3 l2 l3 l4 m2 m3 m4 a b = w3 l2 l3 l4 m2 m3 m4 0 b := by simp only [w3, ← O3_0, tF_c g2, tF_c g3, tF_c g4]
    have S {L : ℕ → X1 → ℝ} (h : ∀ a, Ln (L a)) : Ln fun f => ∑ a ∈ range nK, L a f := fun c x k => by
      --> L : ℕ → ↥X1 → ℝ;  h : ∀ (a : ℕ), Ln (L a);  c x : ℕ → ℝ
      --> k : ∀ p < nT, x p = (fun f => ∑ a ∈ range nK, L a f) (gT p)
      --> ⊢ ∑ p ∈ range nT, c p * x p = (fun f => ∑ a ∈ range nK, L a f) (lc nT c gT)
      rw [sum_congr rfl fun p m => by rw [k p (mem_range.1 m), mul_sum], sum_comm]; /-> ⊢ ∑ y ∈ range nK, ∑ x ∈ range nT, c x * L y (gT x) = (fun f => ∑ a ∈ range nK, L a f) (lc nT c gT) -/ exact sum_congr rfl fun a _ => h a _ _ fun _ _ => rfl
    rw [PW, sum_comm]; refine sum_congr rfl fun b _ => ?_
    --> b : ℕ;  x✝ : b ∈ range nK
    --> ⊢ w3 l2 l3 l4 m2 m3 m4 0 b * ∑ q ∈ range nT, tf m1 b q * Vh (l / 2) m0 b q = ∑ x ∈ range nK, w3 l2 l3 l4 m2 m3 m4 x b * eri (tF l x) (tF m0 b) (tF r x) (tF m1 b)
    conv_rhs => enter [2, a]; rw [W a]
    --> ⊢ … = ∑ a ∈ range nK, w3 l2 l3 l4 m2 m3 m4 0 b * eri (tF l a) (tF m0 b) (tF r a) (tF m1 b)
    rw [← mul_sum]; congr 1
    --> ⊢ ∑ q ∈ range nT, tf m1 b q * Vh (l / 2) m0 b q = ∑ i ∈ range nK, eri (tF l i) (tF m0 b) (tF r i) (tF m1 b)
    refine S (fun a => ln4 (tF l a) (tF m0 b) (tF r a)) _ _ fun q hq => (Vh_eq ..).trans <| S (fun a => ln2 (tF l a) (tF r a) (gT q)) _ _ fun s hs => ?_
    --> q : ℕ;  hq : q < nT;  s : ℕ;  hs : s < nT
    --> ⊢ Vt (l / 2) q s = (fun f => ∑ a ∈ range nK, eri (tF l a) f (tF r a) (gT q)) (gT s)
    rw [Vt, Numerics.Vs, if_neg (by omega)]; refine sum_congr rfl fun a ha => ?_
    --> a : ℕ;  ha : a ∈ range nK
    --> ⊢ ∑ r ∈ range nT, tdn (l / 2) a r * ER (tx (twi (l / 2) a) s) (tx q r) = eri (tF l a) (gT s) (tF r a) (gT q)
    rw [eri3, tF_e hF p (mem_range.1 ha) u v, tF_o (by omega) (by omega), show r / 2 = l / 2 by omega]
    --> ⊢ … = eri (gT (twi (l / 2) a)) (gT s) (gT q) (lc nT (tdn (l / 2) a) gT)
    exact ln4 _ _ _ _ _ fun t ht => ER_eq hF (twi_lt hF p (mem_range.1 ha)) hs hq ht
  split_ifs with z
  --> z : l0 % 2 = 0  ⊢ PT (l0 / 2) l2 l3 l4 m0 m1 m2 m3 m4 = PW l0 l1 l2 l3 l4 m0 m1 m2 m3 m4
  · exact k _ _ _ _ g0 (by omega) z (by omega)
  --> z : ¬l0 % 2 = 0  ⊢ PT (l0 / 2) l2 l3 l4 m1 m0 m2 m3 m4 = PW l0 l1 l2 l3 l4 m0 m1 m2 m3 m4
  rw [e, k l1 l0 _ _ g1 (by omega) (by omega) (by omega)]; /-> ⊢ PW l1 l0 l2 l3 l4 m1 m0 m2 m3 m4 = PW l0 l1 l2 l3 l4 m0 m1 m2 m3 m4 -/ exact sum_congr rfl fun a _ => sum_congr rfl fun b _ => by rw [eri2]
lemma PV_eq {l0 l1 l2 l3 l4 m0 m1 m2 m3 m4} (g : Gd l0 l1 l2 l3 l4) (k : Gd m0 m1 m2 m3 m4) : PV l0 l1 l2 l3 l4 m0 m1 m2 m3 m4 = PW l0 l1 l2 l3 l4 m0 m1 m2 m3 m4 := by
  unfold PV; by_cases p : 6 ≤ l0 ∧ 6 ≤ l1
  --> p : 6 ≤ l0 ∧ 6 ≤ l1  ⊢ (long)
  · rw [if_pos p, PT_eq hF g p]
  --> p : ¬(6 ≤ l0 ∧ 6 ≤ l1)  ⊢ (long)
  rw [if_neg p]; by_cases q : 6 ≤ m0 ∧ 6 ≤ m1
  --> q : 6 ≤ m0 ∧ 6 ≤ m1
  --> ⊢ (if 6 ≤ m0 ∧ 6 ≤ m1 then if m0 % 2 = 0 then PT (m0 / 2) m2 m3 m4 l0 l1 l2 l3 l4 else PT (m0 / 2) m2 m3 m4 l1 l0 l2 l3 l4 else if l1 < 6 then if m1 < 6 then PJ 0 l0 l1 l2 l3 l4 m0 m1 m2 m3 m4 else PJ 1 l0 l1 l2 l3 l4 m1 m0 m2 m3 m4 else if m1 < 6 then PJ 1 l1 l0 l2 l3 l4 m0 m1 m2 m3 m4 else PJ 0 l1 l0 l2 l3 l4 m1 m0 m2 m3 m4) = PW l0 l1 l2 l3 l4 m0 m1 m2 m3 m4
  · rw [if_pos q, PT_eq hF k q, PW, sum_comm]; refine sum_congr rfl fun a _ => sum_congr rfl fun b _ => ?_
    --> a : ℕ;  x✝¹ : a ∈ range nK;  b : ℕ;  x✝ : b ∈ range nK
    --> ⊢ w3 m2 m3 m4 l2 l3 l4 b a * eri (tF m0 b) (tF l0 a) (tF m1 b) (tF l1 a) = w3 l2 l3 l4 m2 m3 m4 a b * eri (tF l0 a) (tF m0 b) (tF l1 a) (tF m1 b)
    rw [eri1, eri3]; /-> ⊢ w3 m2 m3 m4 l2 l3 l4 b a * … = w3 l2 l3 l4 m2 m3 m4 a b * eri (tF l0 a) (tF m0 b) (tF l1 a) (tF m1 b) -/ simp only [w3, ← O3_0, SF_s (tF _ b) (tF _ a)]
  --> q : ¬(6 ≤ m0 ∧ 6 ≤ m1)
  --> ⊢ (if 6 ≤ m0 ∧ 6 ≤ m1 then if m0 % 2 = 0 then PT (m0 / 2) m2 m3 m4 l0 l1 l2 l3 l4 else PT (m0 / 2) m2 m3 m4 l1 l0 l2 l3 l4 else if l1 < 6 then if m1 < 6 then PJ 0 l0 l1 l2 l3 l4 m0 m1 m2 m3 m4 else PJ 1 l0 l1 l2 l3 l4 m1 m0 m2 m3 m4 else if m1 < 6 then PJ 1 l1 l0 l2 l3 l4 m0 m1 m2 m3 m4 else PJ 0 l1 l0 l2 l3 l4 m1 m0 m2 m3 m4) = PW l0 l1 l2 l3 l4 m0 m1 m2 m3 m4
  have := g.1; have := g.2.1; have := k.1; have := k.2.1
  --> this✝² : l0 < 2 * nH;  this✝¹ : l1 < 2 * nH;  this✝ : m0 < 2 * nH;  this : m1 < 2 * nH
  rw [if_neg q]; split_ifs with u v v <;> refine sum_congr rfl fun a ha => sum_congr rfl fun b hb => congrArg _ ?_ <;> rw [Jf_Jx hF _ _ _ (by assumption) (mem_range.1 ha) (by assumption) (mem_range.1 hb)] <;> simp only [Jx, if_true, one_ne_zero, if_false]
  --> u : l1 < 6;  v : m1 < 6;  a : ℕ;  ha : a ∈ range nK;  b : ℕ;  hb : b ∈ range nK
  --> ⊢ eri (tF l0 a) (tF m0 b) (tC l1) (tC m1) = eri (tF l0 a) (tF m0 b) (tF l1 a) (tF m1 b)
  · rw [tF_c u, tF_c v]
  --> u : l1 < 6;  v : ¬m1 < 6;  a : ℕ;  ha : a ∈ range nK;  b : ℕ;  hb : b ∈ range nK
  --> ⊢ eri (tC l1) (tF m1 b) (tF l0 a) (tC m0) = eri (tF l0 a) (tF m0 b) (tF l1 a) (tF m1 b)
  · rw [tF_c u, tF_c (l := m0) (by omega), eri2]
  --> u : ¬l1 < 6;  v : m1 < 6;  a : ℕ;  ha : a ∈ range nK;  b : ℕ;  hb : b ∈ range nK
  --> ⊢ eri (tC l0) (tF m0 b) (tF l1 a) (tC m1) = eri (tF l0 a) (tF m0 b) (tF l1 a) (tF m1 b)
  · rw [tF_c v, tF_c (l := l0) (by omega)]
  --> u : ¬l1 < 6;  v : ¬m1 < 6;  a : ℕ;  ha : a ∈ range nK;  b : ℕ;  hb : b ∈ range nK
  --> ⊢ eri (tF l1 a) (tF m1 b) (tC l0) (tC m0) = eri (tF l0 a) (tF m0 b) (tF l1 a) (tF m1 b)
  · rw [tF_c (l := l0) (by omega), tF_c (l := m0) (by omega), eri2]
lemma Gd_lq {t s i d} (h : t < nM) (hs : s < 12) (hi : i < 5) (hd : d < 3) (z : d ≠ 0) : Gd (lq t s i) (lq t s (i + d)) (lq t s (i + 2 * d)) (lq t s (i + 3 * d)) (lq t s (i + 4 * d)) := by
  have p (i) : pm s i < 5 := by unfold pm; /-> ⊢ (if i < 3 then (s / 4 + (1 + s % 2) * i) % 3 else 3 + (i + 1 + s / 2) % 2) < 5 -/ split_ifs <;> omega
  have n : ∀ s < 12, ∀ i < 5, ∀ d < 3, d ≠ 0 → ∀ a b : Fin 5, a ≠ b → pm s ((i + a * d) % 5) ≠ pm s ((i + b * d) % 5) := by decide +kernel
  have k (a b : ℕ) (e : a < b ∧ b < 5) : lq t s (i + a * d) < 6 ∨ lq t s (i + b * d) < 6 ∨ lq t s (i + a * d) / 2 = lq t s (i + b * d) / 2 ∧ lq t s (i + a * d) ≠ lq t s (i + b * d) := by
    have := (fact% hF 9) t h _ (p ((i + a * d) % 5)) _ (p ((i + b * d) % 5))
    --> this : pm s ((i + a * d) % 5) = pm s ((i + b * d) % 5) ∨ lab t (pm s ((i + a * d) % 5)) < 6 ∨ lab t (pm s ((i + b * d) % 5)) < 6 ∨ lab t (pm s ((i + a * d) % 5)) / 2 = lab t (pm s ((i + b * d) % 5)) / 2 ∧ ¬lab t (pm s ((i + a * d) % 5)) = lab t (pm s ((i + b * d) % 5))
    have m : pm s ((i + a * d) % 5) ≠ pm s ((i + b * d) % 5) := n s hs i hi d hd z ⟨a, by omega⟩ ⟨b, e.2⟩ (by simp; /-> ⊢ ¬a = b -/ omega)
    unfold lq; /-> ⊢ lab t (pm s ((i + a * d) % 5)) < 6 ∨ lab t (pm s ((i + b * d) % 5)) < 6 ∨ lab t (pm s ((i + a * d) % 5)) / 2 = lab t (pm s ((i + b * d) % 5)) / 2 ∧ lab t (pm s ((i + a * d) % 5)) ≠ lab t (pm s ((i + b * d) % 5)) -/ omega
  refine ⟨(fact% hF 8).2 t h _ (p _), (fact% hF 8).2 t h _ (p _), fun u => ?_⟩
  --> u : 6 ≤ lq t s i ∧ 6 ≤ lq t s (i + d)
  --> ⊢ lq t s i / 2 = lq t s (i + d) / 2 ∧ lq t s i ≠ lq t s (i + d) ∧ lq t s (i + 2 * d) < 6 ∧ lq t s (i + 3 * d) < 6 ∧ lq t s (i + 4 * d) < 6
  have a := k 0 1 (by decide)
  --> a : lq t s (i + 0 * d) < 6 ∨ lq t s (i + 1 * d) < 6 ∨ lq t s (i + 0 * d) / 2 = lq t s (i + 1 * d) / 2 ∧ lq t s (i + 0 * d) ≠ lq t s (i + 1 * d)
  simp only [zero_mul, one_mul, add_zero] at a
  --> a : lq t s i < 6 ∨ lq t s (i + d) < 6 ∨ lq t s i / 2 = lq t s (i + d) / 2 ∧ lq t s i ≠ lq t s (i + d)
  have q (b) (e : 1 < b ∧ b < 5) : lq t s (i + b * d) < 6 := by
    have x := k 0 b (by omega); have y := k 1 b e
    --> x : lq t s (i + 0 * d) < 6 ∨ lq t s (i + b * d) < 6 ∨ lq t s (i + 0 * d) / 2 = lq t s (i + b * d) / 2 ∧ lq t s (i + 0 * d) ≠ lq t s (i + b * d)
    --> y : lq t s (i + 1 * d) < 6 ∨ lq t s (i + b * d) < 6 ∨ lq t s (i + 1 * d) / 2 = lq t s (i + b * d) / 2 ∧ lq t s (i + 1 * d) ≠ lq t s (i + b * d)
    simp only [zero_mul, one_mul, add_zero] at x y; /-> x : lq t s i < 6 ∨ lq t s (i + b * d) < 6 ∨ lq t s i / 2 = lq t s (i + b * d) / 2 ∧ lq t s i ≠ lq t s (i + b * d);  y : lq t s (i + d) < 6 ∨ lq t s (i + b * d) < 6 ∨ lq t s (i + d) / 2 = lq t s (i + b * d) / 2 ∧ lq t s (i + d) ≠ lq t s (i + b * d) -/ omega
  exact ⟨by omega, by omega, q 2 (by decide), q 3 (by decide), q 4 (by decide)⟩
end
def B5 (o : ℕ) : BF5 := if o = 0 then SF else if o = 1 then P5 else H5 0
lemma raw_B (B : BF5) (t u s) : B (rawT t 0) (rawT u s) = ∑ a ∈ range nK, ∑ b ∈ range nK, B (t5 fun i => tF (lq t 0 i) a) (t5 fun i => tF (lq u s i) b) := by
  rw [rawT, map_sum, LinearMap.sum_apply]; /-> ⊢ ∑ d ∈ range nK, (B (tN fun i => tF (lq t 0 i) d)) (rawT u s) = … -/ exact sum_congr rfl fun a _ => map_sum ..
lemma raw_eq (hF : Facts) {t u s o} (ht : t < nM) (hu : u < nM) (hs : s < 12) (ho : o < 3) : B5 o (rawT t 0) (rawT u s) = if o = 0 then EO 0 t u s 0 else ∑ i ∈ range 5, (EO o t u s i + if o = 2 then EV t u s i 1 + EV t u s i 2 else 0) := by
  have L (t s) (i j : Fin 5) : lq t s (i + j).1 = lq t s (i.1 + j.1) := by simp only [lq, Fin.val_add, Nat.mod_mod]
  have M (t s i) : lq t s (i + 5) = lq t s i := by simp [lq]
  have b1 : ∀ i : Fin 5, Function.Bijective ![i, i + 1, i + 2, i + 3, i + 4] := by decide +kernel
  have b2 : ∀ i : Fin 5, Function.Bijective ![i, i + 2, i + 4, i + 1, i + 3] := by decide +kernel
  have v : (0 : Fin 5).1 = 0 ∧ (1 : Fin 5).1 = 1 ∧ (2 : Fin 5).1 = 2 ∧ (3 : Fin 5).1 = 3 ∧ (4 : Fin 5).1 = 4 := by decide
  interval_cases o <;> simp only [B5, Nat.reduceEqDiff, one_ne_zero, if_true, if_false, add_zero]
  --> ho : 0 < 3  ⊢ (SF (rawT t 0)) (rawT u s) = EO 0 t u s 0
  · rw [raw_B]; refine sum_congr rfl fun a _ => sum_congr rfl fun b _ => ?_
    --> a : ℕ;  x✝¹ : a ∈ range nK;  b : ℕ;  x✝ : b ∈ range nK
    --> ⊢ (SF (t5 fun i => tF (lq t 0 ↑i) a)) (t5 fun i => tF (lq u s ↑i) b) = w3 (lq t 0 (0 + 2)) (lq t 0 (0 + 3)) (lq t 0 (0 + 4)) (lq u s (0 + 2)) (lq u s (0 + 3)) (lq u s (0 + 4)) a b * (O3 0 (lq t 0 0) (lq u s 0) a b * O3 0 (lq t 0 (0 + 1)) (lq u s (0 + 1)) a b)
    simp only [S_t5, Fin.prod_univ_five, O3_0, w3, v, zero_add]; /-> ⊢ O3 0 (lq t 0 0) (lq u s 0) a b * O3 0 (lq t 0 1) (lq u s 1) a b * O3 0 (lq t 0 2) (lq u s 2) a b * O3 0 (lq t 0 3) (lq u s 3) a b * O3 0 (lq t 0 4) (lq u s 4) a b = O3 0 (lq t 0 2) (lq u s 2) a b * O3 0 (lq t 0 3) (lq u s 3) a b * O3 0 (lq t 0 4) (lq u s 4) a b * (O3 0 (lq t 0 0) (lq u s 0) a b * O3 0 (lq t 0 1) (lq u s 1) a b) -/ ring
  --> ho : 1 < 3  ⊢ (P5 (rawT t 0)) (rawT u s) = ∑ x ∈ range 5, EO 1 t u s x
  · rw [sum_range, P5]; lap; refine sum_congr rfl fun i _ => ?_
    --> i : Fin 5;  x✝ : i ∈ univ  ⊢ ((p5 i) (rawT t 0)) (rawT u s) = EO 1 t u s ↑i
    rw [raw_B]; refine sum_congr rfl fun a _ => sum_congr rfl fun b _ => ?_
    --> a : ℕ;  x✝¹ : a ∈ range nK;  b : ℕ;  x✝ : b ∈ range nK
    --> ⊢ ((p5 i) (t5 fun i => tF (lq t 0 ↑i) a)) (t5 fun i => tF (lq u s ↑i) b) = w3 (lq t 0 (↑i + 2)) (lq t 0 (↑i + 3)) (lq t 0 (↑i + 4)) (lq u s (↑i + 2)) (lq u s (↑i + 3)) (lq u s (↑i + 4)) a b * (O3 1 (lq t 0 ↑i) (lq u s ↑i) a b * O3 0 (lq t 0 (↑i + 1)) (lq u s (↑i + 1)) a b)
    simp only [p5_t _ _ _ _ _ (b1 i), O3_0, O3_1, w3, L, v]; /-> ⊢ O3 1 (lq t 0 ↑i) (lq u s ↑i) a b * (… * O3 0 (lq t 0 (↑i + 2)) (lq u s (↑i + 2)) a b * O3 0 (lq t 0 (↑i + 3)) (lq u s (↑i + 3)) a b * O3 0 (lq t 0 (↑i + 4)) (lq u s (↑i + 4)) a b) = O3 0 (lq t 0 (↑i + 2)) (lq u s (↑i + 2)) a b * O3 0 (lq t 0 (↑i + 3)) (lq u s (↑i + 3)) a b * O3 0 (lq t 0 (↑i + 4)) (lq u s (↑i + 4)) a b * (O3 1 (lq t 0 ↑i) (lq u s ↑i) a b * O3 0 (lq t 0 (↑i + 1)) (lq u s (↑i + 1)) a b) -/ ring
  --> ho : 2 < 3
  --> ⊢ ((H5 0) (rawT t 0)) (rawT u s) = ∑ x ∈ range 5, (EO 2 t u s x + (EV t u s x 1 + EV t u s x 2))
  rw [sum_range, H5_ap]; refine sum_congr rfl fun i _ => congrArg₂ _ ?_ (congrArg₂ _ ?_ ?_)
  --> i : Fin 5;  x✝ : i ∈ univ  ⊢ ((h5 0 i) (rawT t 0)) (rawT u s) = EO 2 t u s ↑i
  · rw [raw_B]; refine sum_congr rfl fun a _ => sum_congr rfl fun b _ => ?_
    --> a : ℕ;  x✝¹ : a ∈ range nK;  b : ℕ;  x✝ : b ∈ range nK
    --> ⊢ ((h5 0 i) (t5 fun i => tF (lq t 0 ↑i) a)) (t5 fun i => tF (lq u s ↑i) b) = w3 (lq t 0 (↑i + 2)) (lq t 0 (↑i + 3)) (lq t 0 (↑i + 4)) (lq u s (↑i + 2)) (lq u s (↑i + 3)) (lq u s (↑i + 4)) a b * (O3 2 (lq t 0 ↑i) (lq u s ↑i) a b * O3 0 (lq t 0 (↑i + 1)) (lq u s (↑i + 1)) a b)
    simp only [h5_t _ _ _ _ _ (b1 i), O3_0, O3_2, w3, L, v]; /-> ⊢ O3 2 (lq t 0 ↑i) (lq u s ↑i) a b * (… * O3 0 (lq t 0 (↑i + 2)) (lq u s (↑i + 2)) a b * O3 0 (lq t 0 (↑i + 3)) (lq u s (↑i + 3)) a b * O3 0 (lq t 0 (↑i + 4)) (lq u s (↑i + 4)) a b) = O3 0 (lq t 0 (↑i + 2)) (lq u s (↑i + 2)) a b * O3 0 (lq t 0 (↑i + 3)) (lq u s (↑i + 3)) a b * O3 0 (lq t 0 (↑i + 4)) (lq u s (↑i + 4)) a b * (O3 2 (lq t 0 ↑i) (lq u s ↑i) a b * O3 0 (lq t 0 (↑i + 1)) (lq u s (↑i + 1)) a b) -/ ring
  --> i : Fin 5;  x✝ : i ∈ univ  ⊢ ((V5 i (i + 1)) (rawT t 0)) (rawT u s) = EV t u s (↑i) 1
  all_goals rw [raw_B, EV, PV_eq hF (Gd_lq hF ht (by decide) i.2 (by decide) (by decide)) (Gd_lq hF hu hs i.2 (by decide) (by decide))]; refine sum_congr rfl fun a _ => sum_congr rfl fun b _ => ?_
  --> a : ℕ;  x✝¹ : a ∈ range nK;  b : ℕ;  x✝ : b ∈ range nK
  --> ⊢ ((V5 i (i + 1)) (t5 fun i => tF (lq t 0 ↑i) a)) (t5 fun i => tF (lq u s ↑i) b) = w3 (lq t 0 (↑i + 2 * 1)) (lq t 0 (↑i + 3 * 1)) (lq t 0 (↑i + 4 * 1)) (lq u s (↑i + 2 * 1)) (lq u s (↑i + 3 * 1)) (lq u s (↑i + 4 * 1)) a b * eri (tF (lq t 0 ↑i) a) (tF (lq u s ↑i) b) (tF (lq t 0 (↑i + 1)) a) (tF (lq u s (↑i + 1)) b)
  · simp only [V5_t _ _ _ _ _ (b1 i), O3_0, w3, L, v, eri, mul_one]; exact mul_comm _ _
  --> a : ℕ;  x✝¹ : a ∈ range nK;  b : ℕ;  x✝ : b ∈ range nK
  --> ⊢ ((V5 i (i + 2)) (t5 fun i => tF (lq t 0 ↑i) a)) (t5 fun i => tF (lq u s ↑i) b) = w3 (lq t 0 (↑i + 2 * 2)) (lq t 0 (↑i + 3 * 2)) (lq t 0 (↑i + 4 * 2)) (lq u s (↑i + 2 * 2)) (lq u s (↑i + 3 * 2)) (lq u s (↑i + 4 * 2)) a b * eri (tF (lq t 0 ↑i) a) (tF (lq u s ↑i) b) (tF (lq t 0 (↑i + 2)) a) (tF (lq u s (↑i + 2)) b)
  · simp only [V5_t _ _ _ _ _ (b2 i), O3_0, w3, L, v, eri]; rw [← M t 0 (i + 1), ← M t 0 (i + 3), ← M u s (i + 1), ← M u s (i + 3)]; exact mul_comm _ _
lemma B5_s (o f g) : B5 o f g = B5 o g f := by unfold B5; split_ifs; /-> h✝ : o = 0  ⊢ (SF f) g = (SF g) f -/ exacts [SF_s f g, P5_s f g, H5_s 0 f g]
lemma term_eq (hF : Facts) {t u o} (ht : t < nM) (h : ¬t < u) (ho : o < 3) : B5 o (termT t) (termT u) = TM t u o := by
  have i : ∀ σ f g, B5 o (pe σ f) (pe σ g) = B5 o f g := by unfold B5; split_ifs; /-> h✝ : o = 0  ⊢ ∀ (σ : Pr) (f g : ↥X5), (SF ((pe σ) f)) ((pe σ) g) = (SF f) g -/ exacts [SF_pe, P5_pe, H5_pe 0]
  refine (As_B _ i _ (g := termT u) (As_mem _)).trans ?_
  --> ⊢ 12 * ((B5 o) (rawT t 0)) (termT u) = TM t u o
  rw [TM, if_neg h, termT_eq, map_sum]; refine congrArg _ (sum_congr rfl fun s k => ?_)
  --> s : ℕ;  k : s ∈ range 12
  --> ⊢ ((B5 o) (rawT t 0)) (sg s • rawT u s) = sg s * if o = 0 then EO 0 t u s 0 else ∑ i ∈ range 5, (EO o t u s i + if o = 2 then EV t u s i 1 + EV t u s i 2 else 0)
  rw [map_smul, raw_eq hF ht (by omega) (mem_range.1 k) ho]; /-> ⊢ (sg s • …) = sg s * if o = 0 then EO 0 t u s 0 else ∑ i ∈ range 5, (EO o t u s i + if o = 2 then EV t u s i 1 + EV t u s i 2 else 0) -/ rfl
def PhT (l : ℕ) : X5 := lc nM (tco l) termT
lemma PhT_mem (l) : PhT l ∈ XA := sum_mem fun _ _ => XA.smul_mem _ (As_mem _)
lemma PhT_B (hF : Facts) (o) (ho : o < 3) (l m) : B5 o (PhT l) (PhT m) = PM o l m := by
  rw [PhT, lc_l]; refine sum_congr rfl fun t ht => congrArg _ ?_
  --> t : ℕ;  ht : t ∈ range nM
  --> ⊢ ((B5 o) (termT t)) (PhT m) = ∑ u ∈ range nM, tco m u * if t < u then TM u t o else TM t u o
  rw [PhT, lc_r]; refine sum_congr rfl fun u hu => congrArg _ ?_
  --> u : ℕ;  hu : u ∈ range nM  ⊢ ((B5 o) (termT t)) (termT u) = if t < u then TM u t o else TM t u o
  split_ifs with h
  --> h : t < u  ⊢ ((B5 o) (termT t)) (termT u) = TM u t o
  exacts [(B5_s ..).trans (term_eq hF (mem_range.1 hu) (by omega) ho), term_eq hF (mem_range.1 ht) h ho]

end FileTr

section FileMain
lemma PhT_a (k l) : SF (aV k) (PhT l) = Pa l k := by
  have T (j l a) : Tf j l a = SF (ob j) (tF l a) := ln0 (SF (ob j)) _ _ fun p _ => by simp only [To, ob, lc_l, gT, S_g]
  rw [PhT, lc_r]; refine sum_congr rfl fun t _ => congrArg _ ?_
  --> t : ℕ;  x✝ : t ∈ range nM  ⊢ (SF (aV k)) (termT t) = ∑ b ∈ range nB, Av k b * Tu t b
  rw [aV, lc_l]; refine sum_congr rfl fun b _ => congrArg _ ?_
  --> b : ℕ;  x✝ : b ∈ range nB  ⊢ (SF (hfv (ob b))) (termT t) = Tu t b
  rw [termT_eq, map_sum]; refine sum_congr rfl fun s _ => ?_
  --> s : ℕ;  x✝ : s ∈ range 12
  --> ⊢ (SF (hfv (ob b))) (sg s • rawT t s) = sg s * ∑ a ∈ range nK, Tf 0 (lq t s 0) a * Tf 1 (lq t s 1) a * Tf b (lq t s 2) a * Tf 0 (lq t s 3) a * Tf 1 (lq t s 4) a
  rw [map_smul, rawT, map_sum, smul_eq_mul]; refine congrArg _ (sum_congr rfl fun a _ => ?_)
  --> a : ℕ;  x✝ : a ∈ range nK  ⊢ (SF (hfv (ob b))) (tN fun i => tF (lq t s i) a) = …
  simp [hfv, tN, S_t5, Fin.prod_univ_five, T]
lemma nuc_eq : v3 (nuc 0) = !₂[0.646, 0.628, 0] ∧ v3 (nuc 1) = !₂[-0.341, -1.336, 0] ∧ v3 (nuc 2) = !₂[-1.218, 2.828, 0] := by
  refine ⟨?_, ?_, ?_⟩ <;> norm_num [v3, nuc]
def HI (f : E5 → ℝ) (c : ℝ) : Prop := Integrable f ∧ ∫ x, f x = c
lemma HI.add {f g a b} (h : HI f a) (k : HI g b) : HI (fun x => f x + g x) (a + b) := ⟨h.1.add k.1, by rw [integral_add h.1 k.1, h.2, k.2]⟩
lemma HI.mul {f a} (h : HI f a) (c : ℝ) : HI (fun x => c * f x) (c * a) := ⟨h.1.const_mul c, by rw [integral_const_mul, h.2]⟩
lemma HI.sum {n} {f : Fin n → E5 → ℝ} {a : Fin n → ℝ} (h : ∀ i, HI (f i) (a i)) : HI (fun x => ∑ i, f i x) (∑ i, a i) := …  -- left out, as it's much like another proof
lemma hiW {w : E5 → ℝ} (h : Wt w) (f g : X5) : HI (fun x => w x * (f.1 x * g.1 x)) (WF h f g) := ⟨h _ ((dec f).mul (dec g)), rfl⟩
lemma en5 (f : X5) : (molecule 5 3 nuclei).energy f.1 = H5 0 f f + nuclearRepulsion nuclei * SF f f := by
  have d (v : E5) : HI (fun x => D v f.1 x * D v f.1 x) (DF v f f) := ⟨((decD f v).mul (decD f v)).int, rfl⟩
  have u (v i) := hiW (wt5U i (v3 (nuc v))) f f
  --> u : ∀ (v : ℕ) (i : Fin 5), HI (fun x => ‖x i - v3 (nuc v)‖⁻¹ * (↑f x * ↑f x)) (((WF ⋯) f) f)
  have := (((HI.sum fun i => ((((HI.sum fun k => d (Pi.single i (ee k))).mul (1 / 2)).add ((u 0 i).mul (-4))).add ((u 1 i).mul (-4))).add ((u 2 i).mul (-1))).add ((HI.sum fun i => HI.sum fun j => hiW (wt5V i j) f f).mul (1 / 2))).add ((hiW (Tmp.const 1).wt f f).mul (nuclearRepulsion nuclei))).2
  refine (icg fun x => ?_).trans (this.trans ?_)
  --> x : Fin 5 → Space
  --> ⊢ kinetic (molecule 5 3 nuclei).mass (↑f) x + (molecule 5 3 nuclei).potential x * ↑f x ^ 2 = ∑ i, (1 / 2 * ∑ i_1, D (Pi.single i (ee i_1)) (↑f) x * D (Pi.single i (ee i_1)) (↑f) x + -4 * (‖x i - v3 (nuc 0)‖⁻¹ * (↑f x * ↑f x)) + -4 * (‖x i - v3 (nuc 1)‖⁻¹ * (↑f x * ↑f x)) + -1 * (‖x i - v3 (nuc 2)‖⁻¹ * (↑f x * ↑f x))) + 1 / 2 * ∑ i, ∑ i_1, ‖x i - x i_1‖⁻¹ * (↑f x * ↑f x) + nuclearRepulsion nuclei * (1 * (↑f x * ↑f x))
  · have I (i : Fin 5) : Iio i = univ.filter (· < i) := by ext; /-> ⊢ a✝ ∈ Iio i ↔ a✝ ∈ {x | x < i} -/ simp
    simp only [molecule]; generalize nuclearRepulsion nuclei = c
    --> c : ℝ
    --> ⊢ kinetic (fun x => 1) (↑f) x + (coulomb nuclei x + c) * ↑f x ^ 2 = … + c * (1 * (↑f x * ↑f x))
    simp only [kinetic, coulomb, nuclei, ← nuc_eq.1, ← nuc_eq.2.1, ← nuc_eq.2.2, I, sum_filter, D, ee, List.map, List.sum_cons, List.sum_nil, Fin.sum_univ_five, Fin.sum_univ_three, Fin.reduceLT, if_true, if_false, sub_self, norm_zero, inv_zero, norm_sub_rev (x _) (x _)]
    ring
  --> ⊢ ∑ i, (1 / 2 * ∑ i_1, ((DF (Pi.single i (ee i_1))) f) f + -4 * ((WF ⋯) f) f + -4 * ((WF ⋯) f) f + -1 * ((WF ⋯) f) f) + 1 / 2 * ∑ i, ∑ i_1, ((WF ⋯) f) f + nuclearRepulsion nuclei * ((WF ⋯) f) f = …
  unfold H5 h5 k5 u5 V5 SF; lap; /-> ⊢ … = ∑ x, (1 / 2 * ∑ d, ((DF (Pi.single x (ee d))) f) f + -4 * ((WF ⋯) f) f + -4 * ((WF ⋯) f) f + -1 * ((WF ⋯) f) f + 0 * ((p5 x) f) f) + 1 / 2 * ∑ x, ∑ d, ((WF ⋯) f) f + nuclearRepulsion nuclei * ((WF ⋯) f) f -/ simp only [zero_mul, add_zero]
lemma mainZ (hF : Facts) : bLo ≤ quantity ∧ quantity ≤ bHi := by
  let R (B : BF5) : XA →ₗ[ℝ] XA →ₗ[ℝ] ℝ := B.compl₁₂ XA.subtype XA.subtype
  suffices h : bLo / 2 ≤ (molecule 5 3 nuclei).sumOverStates probe 0 ∧ (molecule 5 3 nuclei).sumOverStates probe 0 ≤ bHi / 2 by
    --> h : bLo / 2 ≤ (molecule 5 3 nuclei).sumOverStates probe 0 ∧ (molecule 5 3 nuclei).sumOverStates probe 0 ≤ bHi / 2
    unfold quantity; /-> ⊢ bLo ≤ 2 * (molecule 5 3 nuclei).sumOverStates probe 0 ∧ 2 * (molecule 5 3 nuclei).sumOverStates probe 0 ≤ bHi -/ constructor <;> linarith [h.1, h.2]
  refine final (X := XA) hF (R SF) (R P5) (R (H5 0)) (fun k => SF (aV k) ∘ₗ XA.subtype) (fun l => ⟨PhT l, PhT_mem l⟩) ?_ ?_ ?_ ?_ ?_ ?_ ?_ ?_ ?_ ?_ ?_ ?_ (CS5.comap XA.subtype) _ (fun f => f.1.1) (nuclearRepulsion nuclei) ?_ ?_ ?_ ?_ ?_
  --> ⊢ ∀ (f g : ↥XA), ((R SF) f) g = ((R SF) g) f
  all_goals simp only [R, LinearMap.compl₁₂_apply, LinearMap.comp_apply, Submodule.subtype_apply]
  --> ⊢ ∀ (f g : ↥XA), (SF ↑f) ↑g = (SF ↑g) ↑f
  · exact fun _ _ => SF_s _ _
  --> ⊢ ∀ (f g : ↥XA), (P5 ↑f) ↑g = (P5 ↑g) ↑f
  · exact fun _ _ => P5_s _ _
  --> ⊢ ∀ (f g : ↥XA), ((H5 0) ↑f) ↑g = ((H5 0) ↑g) ↑f
  · exact fun _ _ => H5_s _ _ _
  --> ⊢ ∀ i < 4, ∀ (f : ↥XA), (12 * bq nA (MM i) (fun x => (SF (aV x)) ↑f) fun x => (SF (aV x)) ↑f) ≤ ((H5 0) ↑f) ↑f + (Numerics.lp i - lm i) * (P5 ↑f) ↑f - En i * (SF ↑f) ↑f
  · intro i h f; have := lower5 hF h f.2; rw [Low5, H5_l] at this; /-> i : ℕ;  h : i < 4;  f : ↥XA;  this : (12 * bq nA (MM i) (fun j => (SF (aV j)) ↑f) fun j => (SF (aV j)) ↑f) + En i * (SF ↑f) ↑f ≤ ((H5 0) ↑f) ↑f + (Numerics.lp i - lm i) * (P5 ↑f) ↑f -/ linarith
  --> ⊢ ∀ (f : ↥XA), (12 * 0.9999 * bq nA kd (fun x => (SF (aV x)) ↑f) fun x => (SF (aV x)) ↑f) ≤ (SF ↑f) ↑f
  · exact fun f => bes5 hF f.2
  --> ⊢ ∀ (f : ↥XA), 0 ≤ (P5 ↑f) ↑f
  · intro f; unfold P5; lap; /-> f : ↥XA  ⊢ 0 ≤ ∑ d, ((p5 d) ↑f) ↑f -/ exact sum_nonneg fun i _ => WF_p _ (fun _ => (Real.exp_pos _).le) _
  --> ⊢ ∀ (f : ↥XA), (P5 ↑f) ↑f ≤ 5 * (SF ↑f) ↑f
  · intro f
    --> f : ↥XA
    have k (i) : p5 i f.1 f.1 ≤ SF f.1 f.1 := integral_mono (hiW (wt5P i) f.1 f.1).1 (hiW (Tmp.const 1).wt f.1 f.1).1 fun x => mul_le_mul_of_nonneg_right (ga_le _) (mul_self_nonneg _)
    unfold P5; lap; /-> ⊢ ∑ d, ((p5 d) ↑f) ↑f ≤ 5 * (SF ↑f) ↑f -/ exact (sum_le_sum fun i _ => k i).trans (by simp)
  --> ⊢ ∀ (l m : ℕ), (SF (PhT l)) (PhT m) = PM 0 l m
  · simpa [B5] using PhT_B hF 0 (by decide)
  --> ⊢ ∀ (l m : ℕ), (P5 (PhT l)) (PhT m) = PM 1 l m
  · simpa [B5] using PhT_B hF 1 (by decide)
  --> ⊢ ∀ (l m : ℕ), ((H5 0) (PhT l)) (PhT m) = PM 2 l m
  · simpa [B5] using PhT_B hF 2 (by decide)
  --> ⊢ ∀ (k l : ℕ), (SF (aV k)) (PhT l) = Pa l k
  · exact PhT_a
  --> ⊢ ∀ (k : ℕ), ∃ C, ∀ (f : ↥XA), (SF (aV k)) ↑f ^ 2 ≤ C * (SF ↑f) ↑f
  · exact fun k => ⟨_, fun f => bcs (X := X5) SF SF_s SF_p (aV k) f.1⟩
  --> ⊢ ∀ (ψ : (Fin 5 → Space) → ℝ), (molecule 5 3 nuclei).IsState ψ ↔ ∃ f ∈ Submodule.comap XA.subtype CS5, (SF ↑f) ↑f = 1 ∧ ↑↑f = ψ
  · refine fun ψ => ⟨fun ⟨a, b, c, d⟩ => ⟨⟨⟨ψ, Ni_cs a b⟩, (XA_iff _).2 c⟩, b, by simpa only [SF_ap, sq] using d, rfl⟩, ?_⟩
    --> ψ : (Fin 5 → Space) → ℝ
    --> ⊢ (∃ f ∈ Submodule.comap XA.subtype CS5, (SF ↑f) ↑f = 1 ∧ ↑↑f = ψ) → (molecule 5 3 nuclei).IsState ψ
    rintro ⟨f, a, b, rfl⟩; /-> f : ↥XA;  a : f ∈ Submodule.comap XA.subtype CS5;  b : (SF ↑f) ↑f = 1  ⊢ (molecule 5 3 nuclei).IsState ↑↑f -/ exact ⟨sm f.1, a, (XA_iff _).1 f.2, by simpa only [SF_ap, sq] using b⟩
  --> ⊢ ∀ (f : ↥XA), (molecule 5 3 nuclei).energy ↑↑f = ((H5 0) ↑f) ↑f + nuclearRepulsion nuclei * (SF ↑f) ↑f
  · exact fun f => en5 f.1
  --> ⊢ ∀ (f g : ↥XA), ∫ (x : Fin 5 → Space), ↑↑f x * ↑↑g x = (SF ↑f) ↑g
  · exact fun f g => (SF_ap _ _).symm
  --> ⊢ ∀ (f g : ↥XA), ∫ (x : Fin 5 → Space), (probe * ↑↑f) x * ↑↑g x = (P5 ↑f) ↑g
  · intro f g; unfold P5; lap
    --> f g : ↥XA  ⊢ ∫ (x : Fin 5 → Space), (probe * ↑↑f) x * ↑↑g x = ∑ d, ((p5 d) ↑f) ↑g
    refine (icg fun x => ?_).trans (HI.sum fun i => hiW (wt5P i) f.1 g.1).2
    --> x : Fin 5 → Space  ⊢ (probe * ↑↑f) x * ↑↑g x = ∑ i, ga 1.2 (nuc 2) (x i) * (↑↑f x * ↑↑g x)
    simp only [Pi.mul_apply, probe, ga, nuc_eq.2.2, sum_mul, mul_assoc]
  --> ⊢ ∀ (f : ↥XA), ∃ v, (∀ (n : ℕ), v n ∈ Submodule.comap XA.subtype CS5) ∧ Tendsto (fun n => (SF ↑(v n - f)) ↑(v n - f)) atTop (𝓝 0) ∧ Tendsto (fun n => ((H5 0) ↑(v n)) ↑(v n)) atTop (𝓝 (((H5 0) ↑f) ↑f)) ∧ Tendsto (fun n => (SF ↑(v n)) ↑(v n)) atTop (𝓝 ((SF ↑f) ↑f))
  intro f
  --> f : ↥XA
  obtain ⟨v, a, c⟩ := cut ((1 / 12 : ℝ) • f.1)
  --> v : ℕ → ↥X5;  a : ∀ (n : ℕ), v n ∈ CS5;  c : Conv v ((1 / 12) • ↑f)
  have c := c.as; rw [As_id f.2] at c
  --> c : Conv (fun n => As (v n)) ↑f
  refine ⟨fun n => ⟨As (v n), As_mem _⟩, fun n => As_CS (a n), ?_, ctH 0 c c, ctS c c⟩
  --> ⊢ Tendsto (fun n => (SF ↑((fun n => ⟨As (v n), ⋯⟩) n - f)) ↑((fun n => ⟨As (v n), ⋯⟩) n - f)) atTop (𝓝 0)
  have d := c.add (.const (-f.1))
  --> d : Conv (fun n => As (v n) + -↑f) (↑f + -↑f)
  simp only [← sub_eq_add_neg, sub_self] at d
  --> d : Conv (fun n => As (v n) - ↑f) 0
  have := ctS d d; rw [map_zero] at this; /-> this : Tendsto (fun n => (SF (As (v n) - ↑f)) (As (v n) - ↑f)) atTop (𝓝 0) -/ exact this

end FileMain
end Z
end
theorem main : Facts → Claim (0.06206) ∧ ¬Claim (0.12298001) :=
  fun hF => by
  --> ⊢ Claim 6206e-5 ∧ ¬Claim 0.12298001
  obtain ⟨a, b⟩ := Z.mainZ hF
  --> a : Numerics.bLo ≤ quantity;  b : quantity ≤ Numerics.bHi
  unfold Numerics.bLo at a; unfold Numerics.bHi at b; unfold Claim
  --> a : 6206e-5 ≤ quantity;  b : quantity ≤ 0.12298  ⊢ 6206e-5 ≤ quantity ∧ ¬0.12298001 ≤ quantity
  exact ⟨le_trans (by norm_num) a, not_le.2 (lt_of_le_of_lt b (by norm_num))⟩
```
